# Optimal reward of a restless bandit with ten hidden arms: bounds proved in Lean

## Problem

Each of ten arms, numbered i = 0 to 9, is good or bad, and all start bad. Each day a player picks one arm, sees its state and no other's, and earns 1 if it is good. Then every arm, picked or not, changes independently: a bad arm i becomes good with probability (i+3)/200, and a good one becomes bad with probability (i+7)/100. The number is the greatest long-run average reward per day, over all policies.

## Result

The exact value is between 0.6672588 and 0.66738600. The gap is 0.019% of its size. The lower bound is probabilistic: some of the numerical facts use random numbers, and the proof shows that the chance of a false bound passing is at most 10⁻⁹.

## The claim in Lean 4

```lean
import Mathlib

namespace Problem

noncomputable section

/-- The probability that arm `i` is good tomorrow, if it is good today with probability `p`. -/
def tomorrow (i : Fin 10) (p : ℝ) : ℝ :=
  (1 - p) * (((i.val : ℝ) + 3) / 200) + p * (1 - ((i.val : ℝ) + 7) / 100)

/-- Tomorrow's probabilities, after arm `i` is seen to be good (`seen = 1`) or bad (`seen = 0`). -/
def observe (p : Fin 10 → ℝ) (i : Fin 10) (seen : ℝ) (j : Fin 10) : ℝ :=
  tomorrow j (if j = i then seen else p j)

/-- The greatest expected reward of the next `T` days, if arm `i` is good with probability `p i`. -/
def best : (T : ℕ) → (p : Fin 10 → ℝ) → ℝ
  | 0, _ => 0
  | T + 1, p => ⨆ i, (p i * (1 + best T (observe p i 1)) + (1 - p i) * best T (observe p i 0))

end

end Problem

noncomputable def value : ℝ :=
  Filter.limsup (fun T : ℕ => Problem.best T 0 / (T : ℝ)) Filter.atTop

def Lower (b : ℝ) : Prop := b ≤ value

def Upper (b : ℝ) : Prop := value ≤ b
```

## Numerical facts for the lower bound

The proof assumes some finite numerical facts, as the proposition `Facts`, with their definitions in the namespace `Numerics`. They were checked in ball arithmetic by a generated program, which isn't shown.

Some assertions are random. `Passes d` says that those hold for a draw `d` of independent uniform numbers, whose law is `Chance.law`. Of them, `Facts` says only that they hold with probability above 10⁻⁹.

## Proof for the lower bound

Comments that start with `-->` or `/->` are Lean's own output: what is new in the first goal and its hypotheses before the next tactic, apart from very long entries. In them, … is a subterm that hasn't changed since that goal or hypothesis was last shown.

```lean
section -- L.Bridge

/-! Generated by ./up/lean.py. -/
noncomputable section
namespace Numerics
scoped notation "DAYS" => 4200000
scoped notation "DD" => 48
scoped notation "GAMES" => 28
scoped notation "HD" => 24
scoped notation "P10" => 1024
scoped notation "P11" => 2048
scoped notation "P12" => 4096
scoped notation "P13" => 8192
scoped notation "P14" => 16384
scoped notation "P15" => 32768
scoped notation "P16" => 65536
scoped notation "P17" => 131072
scoped notation "P18" => 262144
scoped notation "P19" => 524288
scoped notation "P20" => 1048576
scoped notation "P21" => 2097152
scoped notation "P22" => 4194304
scoped notation "P23" => 8388608
scoped notation "P24" => 16777216
scoped notation "P25" => 33554432
scoped notation "P26" => 67108864
scoped notation "P27" => 134217728
scoped notation "P28" => 268435456
scoped notation "P29" => 536870912
scoped notation "P30" => 1073741824
scoped notation "P31" => 2147483648
scoped notation "P32" => 4294967296
scoped notation "P33" => 8589934592
scoped notation "P34" => 17179869184
scoped notation "P35" => 34359738368
scoped notation "P36" => 68719476736
scoped notation "P37" => 137438953472
scoped notation "P38" => 274877906944
scoped notation "P39" => 549755813888
scoped notation "P40" => 1099511627776
scoped notation "P41" => 2199023255552
scoped notation "P42" => 4398046511104
scoped notation "P43" => 8796093022208
scoped notation "P44" => 17592186044416
scoped notation "P45" => 35184372088832
scoped notation "P46" => 70368744177664
scoped notation "P47" => 140737488355328
scoped notation "P48" => 281474976710656
scoped notation "P49" => 562949953421312
scoped notation "P50" => 1125899906842624
scoped notation "P51" => 2251799813685248
scoped notation "P52" => 4503599627370496
scoped notation "P53" => 9007199254740992
scoped notation "P54" => 18014398509481984
scoped notation "P55" => 36028797018963968
scoped notation "P56" => 72057594037927936
scoped notation "P57" => 144115188075855872
scoped notation "P58" => 288230376151711744
scoped notation "P59" => 576460752303423488
scoped notation "P60" => 1152921504606846976
scoped notation "P61" => 2305843009213693952
scoped notation "P62" => 4611686018427387904
scoped notation "P63" => 9223372036854775808
scoped notation "RENT" => 667258800
scoped notation "START" => 72000000009
scoped notation "W" => 4294967296
set_option allowUnsafeReducibility true in
attribute [irreducible] ID net older excess hedge settle episode
theorem no_junk (y a b : ℕ) (p : Prop) [Decidable (min y 3 = 5 ∧ p)] : (if min y 3 = 5 ∧ p then a else b) = b := if_neg fun h => by omega
open Classical in
def cite {α : Type} (p : Prop) (a b : α) : α := if p then a else b
theorem ite_cite {α : Type} (p : Prop) {i : Decidable p} (a b : α) : ite p a b = cite p a b := by unfold cite; congr
theorem no_guard (y s : ℕ) : y < s ∨ y < s / 2 ∨ y < s / 4 ∨ y < s / 8 ↔ y < s := by omega
theorem ite_one (p : Prop) [Decidable p] (x : ℕ) : (if p then x else 0) = 1 ↔ p ∧ x = 1 := by grind
open Lean Meta Elab Tactic in
/-- Shows where two large terms differ. -/
elab "differ" : tactic => withMainContext do
  let e ← getMainTarget
  let mut (a, b) := (e.appFn!.appArg!, e.appArg!)
  for _ in [0:200] do
    if a.getAppFn == b.getAppFn then (a, b) := ((a.getAppArgs.zip b.getAppArgs).find? fun (x, y) => x != y).getD (a, b)
  throwError "{a} differs from {b}"
open Lean.Parser.Tactic in
macro "bridge" "[" l:simpLemma,* "]" : tactic => `(tactic| classical simp (maxSteps := 10000000) -dsimp -implicitDefEqProofs only [↓reduceIte, Nat.reduceAdd, Nat.reduceSub, Nat.reduceMul, Nat.reduceDiv, Nat.reduceMod, Nat.reduceLT, Nat.reduceEqDiff, ↓no_junk, no_guard, and_true, Nat.add_zero, Nat.zero_add, Finset.sum_range_succ, Finset.sum_range_zero, *, $l,*] <;> (simp (maxSteps := 10000000) -dsimp -failIfUnchanged only [ite_cite, Nat.cast_ofNat] <;> differ))
open Lean Meta Elab Tactic in
/-- Unfolds the head of the left side, and nothing else. -/
elab "expand" : tactic => liftMetaTactic1 fun g => do
  let .app (.app e l) r := (← instantiateMVars (← g.getType)).consumeMData | failure
  g.replaceTargetDefEq (mkApp2 e (← instantiateLambda (← getConstInfo l.getAppFn.constName!).value! l.getAppArgs) r)
/-- An implication without a binder.  The program's terms then keep their de Bruijn indices, and so are exported with the same binder names. -/
def Given (p q : Prop) := p → q
theorem Given.use {q} (h : Given True q) : q := h trivial
theorem Given.step (p q r) (a : Given p q) (b : Given (p ∧ q) r) : Given p r := fun h => b ⟨h, a h⟩
theorem Given.ext {p} {f g : ℕ → ℕ} (a : ∀ s, Given p (f s = g s)) : Given p (f = g) := fun h => funext (a · h)
open Lean Meta Elab Tactic in
/-- `raw% f g h => r` says that the local function `h` of `g` of `f` is `r`, if the earlier local functions equal their global copies. -/
elab "raw%" path:ident+ " => " r:term : term => do
  let mut e := (← getConstInfo (`Numerics ++ path[0]!.getId)).value!
  let mut (ctx, p, ps, vs) := (← getLCtx, mkConst ``True, #[], #[])
  for _ in [0:1000] do
    let x ← mkFreshFVarId
    match e with
    | .mdata _ b => e := b
    | .lam n t b _ => (ctx, ps, vs, e) := (ctx.mkLocalDecl x n t, ps.push (.fvar x), vs.push (.fvar x), b)
    | .letE n t v b _ =>
      if n.toString.endsWith "_" then break
      if path.any (·.getId == n) then
        e := v
        if n == path.back!.getId then break else continue
      (ctx, p, vs, e) := (ctx.mkLocalDecl x n t, mkAnd p (mkApp3 (.const ``Eq [1]) t (.fvar x) (mkAppN (.const (`Numerics ++ n) []) ps)), vs.push (.fvar x), b)
    | _ => break
  let r := (← Term.elabTermAndSynthesize r none).beta ps
  withLCtx' ctx do mkForallFVars vs (mkApp2 (.const ``Given []) p (mkApp3 (.const ``Eq [1]) (← inferType r) (e.instantiateRev vs) r))
open Lean Meta Elab Tactic in
/-- Puts the statements made by `raw%` together. -/
elab (priority := high) "peel" ret:ident : tactic => liftMetaFinishingTactic fun g => do
  let t := (← instantiateMVars (← g.getType)).consumeMData
  let some (_, l, r) := t.appArg!.eq? | failure
  let hs ← getLocalHyps
  letTelescope l.headBeta.consumeMData (preserveNondepLet := false) fun xs _ => do
    let mut e := mkAppN (.const (`Numerics ++ ret.getId) []) (hs ++ xs)
    let .app (.app _ p) r ← inferType e | failure
    let mut p := p
    for (x, i) in xs.zipIdx.reverse do
      e := mkApp5 (.const ``Given.step []) p.appFn!.appArg! p.appArg! r (mkAppN (.const (`Numerics ++ (← x.fvarId!.getUserName).appendAfter "_raw") []) (hs ++ xs.take i)) e
      p := p.appFn!.appArg!
    g.assign (mkExpectedPropHint (← mkLetFVars xs e) t)
def ageof (code : ℕ) (i : ℕ) : ℕ := ((code / (POW i)) % (84 : ℕ))
theorem ageof_eq (code : ℕ) (i : ℕ) : ageof code i = (((code / (POW i)) % (84 : ℕ))) := by expand; /-> ⊢ code / POW i % 84 = code / POW i % 84 -/ with_reducible rfl
opaque unit_seal : {fn : ∀ (A : ℕ → ℕ) (e : ℕ) (n : ℕ), ℕ // ∀ (A : ℕ → ℕ) (e : ℕ) (n : ℕ), fn A e n = ((if (n = (1 : ℕ)) then ((A e) % (65536 : ℕ)) else (if ((e % (2 : ℕ)) = (0 : ℕ)) then ((A (e / (2 : ℕ))) % (65536 : ℕ)) else ((A (e / (2 : ℕ))) / (P48 : ℕ)))))} := ⟨_, fun A e n => rfl⟩
@[irreducible] def unit := unit_seal.1
theorem unit_eq (A : ℕ → ℕ) (e : ℕ) (n : ℕ) : unit A e n = ((if (n = (1 : ℕ)) then ((A e) % (65536 : ℕ)) else (if ((e % (2 : ℕ)) = (0 : ℕ)) then ((A (e / (2 : ℕ))) % (65536 : ℕ)) else ((A (e / (2 : ℕ))) / (P48 : ℕ))))) := by delta unit; exact unit_seal.2 A e n
opaque dot_seal : {fn : ∀ (A : ℕ → ℕ) (n : ℕ) (r : ℕ) (total : ℕ), ℕ // ∀ (A : ℕ → ℕ) (n : ℕ) (r : ℕ) (total : ℕ), fn A n r total = ((((∑ k ∈ Finset.range ((DD : ℕ) / (16 : ℕ)), (∑ e ∈ Finset.range (16 : ℕ), ((unit A ((k * (16 : ℕ)) + e) n) * ((WT (((r * (DD : ℕ)) + (k * (16 : ℕ))) + e)) / (P23 : ℕ))))) + (PAR ((r * (6 : ℕ)) + (0 : ℕ)))) - ((PAR ((r * (6 : ℕ)) + (1 : ℕ))) + (total * ((4096 : ℕ) + (P40 : ℕ))))))} := ⟨_, fun A n r total => rfl⟩
@[irreducible] def dot := dot_seal.1
theorem dot_eq (A : ℕ → ℕ) (n : ℕ) (r : ℕ) (total : ℕ) : dot A n r total = ((((∑ k ∈ Finset.range ((DD : ℕ) / (16 : ℕ)), (∑ e ∈ Finset.range (16 : ℕ), ((unit A ((k * (16 : ℕ)) + e) n) * ((WT (((r * (DD : ℕ)) + (k * (16 : ℕ))) + e)) / (P23 : ℕ))))) + (PAR ((r * (6 : ℕ)) + (0 : ℕ)))) - ((PAR ((r * (6 : ℕ)) + (1 : ℕ))) + (total * ((4096 : ℕ) + (P40 : ℕ)))))) := by delta dot; exact dot_seal.2 A n r total
opaque gated_seal : {fn : ∀ (r : ℕ) (u : ℕ), ℕ // ∀ (r : ℕ) (u : ℕ), fn r u = (let s := (min (65536 : ℕ) (((((u % (P28 : ℕ)) * (PAR ((r * (6 : ℕ)) + (2 : ℕ)))) + (P47 : ℕ)) - ((PAR ((r * (6 : ℕ)) + (2 : ℕ))) * (P27 : ℕ))) / (W : ℕ))); let g := (((s * s) * ((196608 : ℕ) - ((2 : ℕ) * s))) / (W : ℕ)); (min (65535 : ℕ) ((((g * ((((u / (P28 : ℕ)) % (P28 : ℕ)) * (PAR ((r * (6 : ℕ)) + (3 : ℕ)))) / (P16 : ℕ))) + ((P47 : ℕ) + (P31 : ℕ))) - ((g * (PAR ((r * (6 : ℕ)) + (3 : ℕ)))) * (P11 : ℕ))) / (W : ℕ))))} := ⟨_, fun r u => rfl⟩
@[irreducible] def gated := gated_seal.1
theorem gated_eq (r : ℕ) (u : ℕ) : gated r u = (let s := (min (65536 : ℕ) (((((u % (P28 : ℕ)) * (PAR ((r * (6 : ℕ)) + (2 : ℕ)))) + (P47 : ℕ)) - ((PAR ((r * (6 : ℕ)) + (2 : ℕ))) * (P27 : ℕ))) / (W : ℕ))); let g := (((s * s) * ((196608 : ℕ) - ((2 : ℕ) * s))) / (W : ℕ)); (min (65535 : ℕ) ((((g * ((((u / (P28 : ℕ)) % (P28 : ℕ)) * (PAR ((r * (6 : ℕ)) + (3 : ℕ)))) / (P16 : ℕ))) + ((P47 : ℕ) + (P31 : ℕ))) - ((g * (PAR ((r * (6 : ℕ)) + (3 : ℕ)))) * (P11 : ℕ))) / (W : ℕ)))) := by delta gated; exact gated_seal.2 r u
def added (h : ℕ) (u : ℕ) (m : ℕ) : ℕ := (min (65535 : ℕ) (((((h * (W : ℕ)) + (P31 : ℕ)) + ((u % (P28 : ℕ)) * m)) - (m * (P27 : ℕ))) / (W : ℕ)))
theorem added_eq (h : ℕ) (u : ℕ) (m : ℕ) : added h u m = ((min (65535 : ℕ) (((((h * (W : ℕ)) + (P31 : ℕ)) + ((u % (P28 : ℕ)) * m)) - (m * (P27 : ℕ))) / (W : ℕ)))) := by expand; /-> ⊢ … = min 65535 ((h * 4294967296 + 2147483648 + u % 268435456 * m - m * 134217728) / 4294967296) -/ with_reducible rfl
def updated (r : ℕ) (h : ℕ) (u : ℕ) : ℕ := ((added (h % (65536 : ℕ)) u (PAR ((r * (6 : ℕ)) + (2 : ℕ)))) + ((added (h / (P48 : ℕ)) (u / (P28 : ℕ)) (PAR ((r * (6 : ℕ)) + (3 : ℕ)))) * (P48 : ℕ)))
theorem updated_eq (r : ℕ) (h : ℕ) (u : ℕ) : updated r h u = (((added (h % (65536 : ℕ)) u (PAR ((r * (6 : ℕ)) + (2 : ℕ)))) + ((added (h / (P48 : ℕ)) (u / (P28 : ℕ)) (PAR ((r * (6 : ℕ)) + (3 : ℕ)))) * (P48 : ℕ)))) := by expand; /-> ⊢ … = added (h % 65536) u (PAR (r * 6 + 2)) + added (h / 281474976710656) (u / 268435456) (PAR (r * 6 + 3)) * 281474976710656 -/ with_reducible rfl
opaque halves_seal : {fn : ∀ (H : ℕ → ℕ), ℕ // ∀ (H : ℕ → ℕ), fn H = ((∑ e ∈ Finset.range (HD : ℕ), (((H (((HD : ℕ) - (1 : ℕ)) - e)) % (65536 : ℕ)) + ((H (((HD : ℕ) - (1 : ℕ)) - e)) / (P48 : ℕ)))))} := ⟨_, fun H => rfl⟩
@[irreducible] def halves := halves_seal.1
theorem halves_eq (H : ℕ → ℕ) : halves H = ((∑ e ∈ Finset.range (HD : ℕ), (((H (((HD : ℕ) - (1 : ℕ)) - e)) % (65536 : ℕ)) + ((H (((HD : ℕ) - (1 : ℕ)) - e)) / (P48 : ℕ))))) := by delta halves; /-> ⊢ ↑halves_seal H = ∑ e ∈ Finset.range 24, (H (24 - 1 - e) % 65536 + H (24 - 1 - e) / 281474976710656) -/ exact halves_seal.2 H
def bad (code : ℕ) (i : ℕ) : ℕ := (min (100000000 : ℕ) (((i + (3 : ℕ)) * (500000 : ℕ)) + (excess code i)))
theorem bad_eq (code : ℕ) (i : ℕ) : bad code i = ((min (100000000 : ℕ) (((i + (3 : ℕ)) * (500000 : ℕ)) + (excess code i)))) := by expand; /-> ⊢ min 100000000 ((i + 3) * 500000 + excess code i) = min 100000000 ((i + 3) * 500000 + excess code i) -/ with_reducible rfl
def belief (code : ℕ) (purse : ℕ) (i : ℕ) : ℕ := (if ((purse % (20 : ℕ)) = ((10 : ℕ) + i)) then (((93 : ℕ) - i) * (1000000 : ℕ)) else (bad code i))
theorem belief_eq (code : ℕ) (purse : ℕ) (i : ℕ) : belief code purse i = ((if ((purse % (20 : ℕ)) = ((10 : ℕ) + i)) then (((93 : ℕ) - i) * (1000000 : ℕ)) else (bad code i))) := by expand; /-> ⊢ (if purse % 20 = 10 + i then (93 - i) * 1000000 else bad code i) = … -/ with_reducible rfl
abbrev sound (code : ℕ) (purse : ℕ) (new : ℕ) : Prop := (∀ i : ℕ, i < (10 : ℕ) → (((200 : ℕ) * (bad new i)) ≤ (((i + (3 : ℕ)) * (100000000 : ℕ)) + (((183 : ℕ) - ((3 : ℕ) * i)) * (if (i = (purse % (10 : ℕ))) then (0 : ℕ) else (bad code i))))))
theorem sound_eq (code : ℕ) (purse : ℕ) (new : ℕ) : sound code purse new = ((∀ i : ℕ, i < (10 : ℕ) → (((200 : ℕ) * (bad new i)) ≤ (((i + (3 : ℕ)) * (100000000 : ℕ)) + (((183 : ℕ) - ((3 : ℕ) * i)) * (if (i = (purse % (10 : ℕ))) then (0 : ℕ) else (bad code i))))))) := by expand; /-> ⊢ (∀ i < 10, …) = ∀ i < 10, 200 * bad new i ≤ (i + 3) * 100000000 + (183 - 3 * i) * if i = purse % 10 then 0 else bad code i -/ with_reducible rfl
def owed (purse : ℕ) : ℕ := ((RENT : ℕ) + (if ((purse % (20 : ℕ)) < (10 : ℕ)) then (0 : ℕ) else (WORTH (purse % (10 : ℕ)))))
theorem owed_eq (purse : ℕ) : owed purse = (((RENT : ℕ) + (if ((purse % (20 : ℕ)) < (10 : ℕ)) then (0 : ℕ) else (WORTH (purse % (10 : ℕ)))))) := by expand; /-> ⊢ (667258800 + …) = 667258800 + if purse % 20 < 10 then 0 else WORTH (purse % 10) -/ with_reducible rfl
abbrev fair (purse : ℕ) (p : ℕ) (x1 : ℕ) (x0 : ℕ) : Prop := ((((p * x1) + (((100000000 : ℕ) - p) * x0)) + ((100000000 : ℕ) * (owed purse))) ≤ (((100000000 : ℕ) * (purse / (20 : ℕ))) + (p * ((1000000000 : ℕ) + (WORTH (purse % (10 : ℕ)))))))
theorem fair_eq (purse : ℕ) (p : ℕ) (x1 : ℕ) (x0 : ℕ) : fair purse p x1 x0 = (((((p * x1) + (((100000000 : ℕ) - p) * x0)) + ((100000000 : ℕ) * (owed purse))) ≤ (((100000000 : ℕ) * (purse / (20 : ℕ))) + (p * ((1000000000 : ℕ) + (WORTH (purse % (10 : ℕ)))))))) := by expand; /-> ⊢ … = (p * x1 + (100000000 - p) * x0 + 100000000 * owed purse ≤ 100000000 * (purse / 20) + p * (1000000000 + WORTH (purse % 10))) -/ with_reducible rfl
theorem settle_eq (code : ℕ) (purse : ℕ) (new : ℕ) (advice : ℕ) (r : ℕ) : settle code purse new advice r = (let p := (belief code purse (purse % (10 : ℕ))); let x1 := (hedge purse p advice (1 : ℕ)); let x0 := (hedge purse p advice (0 : ℕ)); (if ((purse ≠ (0 : ℕ)) ∧ (sound code purse new) ∧ (fair purse p x1 x0)) then (if (r < p) then (((x1 * (20 : ℕ)) + (10 : ℕ)) + (purse % (10 : ℕ))) else ((x0 * (20 : ℕ)) + (advice % (10 : ℕ)))) else (0 : ℕ))) := by expand; bridge [ageof_eq, unit_eq, dot_eq, gated_eq, added_eq, updated_eq, halves_eq, bad_eq, belief_eq, sound_eq, owed_eq, fair_eq]
@[mk_iff] structure Pass (draw : Chance.Draw) : Prop where
  wins : ((1000000000 : ℝ) ≤ ( (∏ i ∈ Finset.range (GAMES : ℕ), ( ((Nat.cast (episode (Chance.part draw i) (DAYS : ℕ)) : ℝ) / (Nat.cast ((START : ℕ) / (20 : ℕ)) : ℝ))))))
theorem pass_eq (d) : Passes d ↔ Pass d := by delta Passes; /-> ⊢ 1000000000 ≤ ∏ v2352_ ∈ Finset.range 28, ↑(episode (Chance.part d v2352_) 4200000) / 3600000000 ∧ True ↔ Pass d -/ bridge [pass_iff, ageof_eq, unit_eq, dot_eq, gated_eq, added_eq, updated_eq, halves_eq, bad_eq, belief_eq, sound_eq, owed_eq, fair_eq]
@[mk_iff] class Ok : Prop where
  arms : (∀ i : ℕ, i < (10 : ℕ) → (((excess (0 : ℕ) i) = (0 : ℕ)) ∧ ((((i + (7 : ℕ)) * (WORTH i)) + ((100 : ℕ) * (RENT : ℕ))) ≤ (((93 : ℕ) - i) * (1000000000 : ℕ)))))
  chance : (1 : ℝ) / 10 ^ 9 < Chance.law.real {d | Pass d}
theorem facts_eq : Facts ↔ Ok := by delta Facts; /-> ⊢ (∀ v2349_ < 10, excess 0 v2349_ = 0 ∧ (v2349_ + 7) * WORTH v2349_ + 66725880000 ≤ (93 - v2349_) * 1000000000) ∧ 1 / 10 ^ 9 < Chance.law.real {d | Passes d} ∧ True ↔ Ok -/ bridge [ok_iff, ageof_eq, unit_eq, dot_eq, gated_eq, added_eq, updated_eq, halves_eq, bad_eq, belief_eq, sound_eq, owed_eq, fair_eq, pass_eq]

end Numerics
end
end

section -- L.Potential

/-! If the value is below `L`, some monotone function is superharmonic for the rewards less `L`. -/
noncomputable section
namespace Numerics
open Problem Finset
variable {y z : Fin 10 → ℝ} {a : Fin 10} {s s' L : ℝ}

def Cube (y : Fin 10 → ℝ) : Prop := ∀ i, 0 ≤ y i ∧ y i ≤ 1

theorem arm_mem (i : Fin 10) : (0 : ℝ) ≤ i.val ∧ (i.val : ℝ) ≤ 9 := ⟨by positivity, by norm_cast; /-> ⊢ ↑i ≤ 9 -/ omega⟩

theorem tomorrow_mono (i) (h : s ≤ s') : tomorrow i s ≤ tomorrow i s' ∧ tomorrow i s' - tomorrow i s ≤ 183 / 200 * (s' - s) := by
  obtain ⟨_, _⟩ := arm_mem i
  --> left✝ : 0 ≤ ↑↑i;  right✝ : ↑↑i ≤ 9
  unfold tomorrow; /-> ⊢ (1 - s) * ((↑↑i + 3) / 200) + s * (1 - (↑↑i + 7) / 100) ≤ (1 - s') * ((↑↑i + 3) / 200) + s' * (1 - (↑↑i + 7) / 100) ∧ (1 - s') * ((↑↑i + 3) / 200) + s' * (1 - (↑↑i + 7) / 100) - ((1 - s) * ((↑↑i + 3) / 200) + s * (1 - (↑↑i + 7) / 100)) ≤ 183 / 200 * (s' - s) -/ constructor <;> nlinarith

theorem tomorrow_mem (i) (h : 0 ≤ s ∧ s ≤ 1) : 0 ≤ tomorrow i s ∧ tomorrow i s ≤ 1 := by
  obtain ⟨_, _⟩ := arm_mem i; obtain ⟨_, _⟩ := h
  --> left✝¹ : 0 ≤ ↑↑i;  right✝¹ : ↑↑i ≤ 9;  left✝ : 0 ≤ s;  right✝ : s ≤ 1
  unfold tomorrow; /-> ⊢ 0 ≤ (1 - s) * ((↑↑i + 3) / 200) + s * (1 - (↑↑i + 7) / 100) ∧ (1 - s) * ((↑↑i + 3) / 200) + s * (1 - (↑↑i + 7) / 100) ≤ 1 -/ constructor <;> nlinarith

theorem Cube.obs (h : Cube y) (a s) (hs : 0 ≤ s ∧ s ≤ 1 := by simp) : Cube (observe y a s) :=
  fun i => tomorrow_mem i (by split; /-> h✝ : i = a  ⊢ 0 ≤ s ∧ s ≤ 1 -/ exacts [hs, h i])

theorem observe_mono (a) (h : y ≤ z) (hs : s ≤ s') : observe y a s ≤ observe z a s' ∧
    ∑ i, (observe z a s' i - observe y a s i) ≤ 183 / 200 * (∑ i, (z i - y i) + (s' - s - (z a - y a))) := by
  have this (i) := tomorrow_mono (s := if i = a then s else y i) (s' := if i = a then s' else z i) i (by split; /-> i : Fin 10;  h✝ : i = a  ⊢ s ≤ s' -/ exacts [hs, h i])
  --> this : ∀ (i : Fin 10), tomorrow i (if i = a then s else y i) ≤ tomorrow i (if i = a then s' else z i) ∧ tomorrow i (if i = a then s' else z i) - tomorrow i (if i = a then s else y i) ≤ 183 / 200 * ((if i = a then s' else z i) - if i = a then s else y i)
  refine ⟨fun i => (this i).1, ?_⟩
  --> ⊢ ∑ i, (observe z a s' i - observe y a s i) ≤ 183 / 200 * (∑ i, (z i - y i) + (s' - s - (z a - y a)))
  rw [← Fintype.sum_ite_eq' a fun _ => s' - s - _, ← sum_add_distrib, mul_sum]
  --> ⊢ … ≤ ∑ i, 183 / 200 * (z i - y i + if i = a then s' - s - (z a - y a) else 0)
  exact sum_le_sum fun i _ => (this i).2.trans (by split <;> simp [*])

def pull (H : (Fin 10 → ℝ) → ℝ) (y : Fin 10 → ℝ) (a : Fin 10) : ℝ :=
  y a * (1 + H (observe y a 1)) + (1 - y a) * H (observe y a 0)

theorem pull_le (T y a) : pull (best T) y a ≤ best (T + 1) y := le_ciSup (f := pull (best T) y) (Finite.bddAbove_range _) a

theorem best_mono (T) (hy : Cube y) (hz : Cube z) (h : y ≤ z) :
    best T y ≤ best T z ∧ best T z ≤ best T y + 12 * ∑ i, (z i - y i) := by
  induction T generalizing y z with
  --> ⊢ best 0 y ≤ best 0 z ∧ best 0 z ≤ best 0 y + 12 * ∑ i, (z i - y i)
  | zero => simpa [best] using sum_le_sum fun i _ => h i
  | succ T ih =>
    --> ih : ∀ {y z : Fin 10 → ℝ}, Cube y → Cube z → y ≤ z → best T y ≤ best T z ∧ best T z ≤ best T y + 12 * ∑ i, (z i - y i)
    --> ⊢ best (T + 1) y ≤ best (T + 1) z ∧ best (T + 1) z ≤ best (T + 1) y + 12 * ∑ i, (z i - y i)
    constructor <;> refine ciSup_le fun a => ?_
    --> a : Fin 10
    --> ⊢ y a * (1 + best T (observe y a 1)) + (1 - y a) * best T (observe y a 0) ≤ best (T + 1) z
    all_goals
      obtain ⟨_, _⟩ := hy a
      have ⟨l0, _⟩ := observe_mono a h (le_refl 0)
      have ⟨l1, _⟩ := observe_mono a h (le_refl 1)
      have ⟨l2, e⟩ := observe_mono a (le_refl z) zero_le_one
      have ⟨a0, b0⟩ := ih (hy.obs a 0) (hz.obs a 0) l0
      have ⟨a1, b1⟩ := ih (hy.obs a 1) (hz.obs a 1) l1
      have ⟨a2, b2⟩ := ih (hz.obs a 0) (hz.obs a 1) l2
      have := pull_le T y a; have := pull_le T z a; have := h a
      simp only [sub_self, sum_const_zero] at e; unfold pull at *
      nlinarith

theorem best_mem (T) (hy : Cube y) : 0 ≤ best T y ∧ best T y ≤ T := by
  induction T generalizing y with
  --> ⊢ 0 ≤ best 0 y ∧ best 0 y ≤ ↑0
  | zero => simp [best]
  | succ T ih =>
    --> ih : ∀ {y : Fin 10 → ℝ}, Cube y → 0 ≤ best T y ∧ best T y ≤ ↑T
    --> ⊢ 0 ≤ best (T + 1) y ∧ best (T + 1) y ≤ ↑(T + 1)
    have this (a) : 0 ≤ pull (best T) y a ∧ pull (best T) y a ≤ (T + 1 : ℕ) := by
      obtain ⟨_, _⟩ := hy a; obtain ⟨_, _⟩ := ih (hy.obs a 0); obtain ⟨_, _⟩ := ih (hy.obs a 1)
      --> left✝² : 0 ≤ y a;  right✝² : y a ≤ 1;  left✝¹ : 0 ≤ best T (observe y a 0)
      --> right✝¹ : best T (observe y a 0) ≤ ↑T;  left✝ : 0 ≤ best T (observe y a 1)
      --> right✝ : best T (observe y a 1) ≤ ↑T
      unfold pull; push_cast; /-> ⊢ 0 ≤ y a * (1 + best T (observe y a 1)) + (1 - y a) * best T (observe y a 0) ∧ y a * (1 + best T (observe y a 1)) + (1 - y a) * best T (observe y a 0) ≤ ↑T + 1 -/ constructor <;> nlinarith
    exact ⟨(this 0).1.trans (pull_le ..), ciSup_le fun a => (this a).2⟩

structure Potential (L : ℝ) (H : (Fin 10 → ℝ) → ℝ) : Prop where
  mono : ∀ {y z}, Cube y → Cube z → y ≤ z → H y ≤ H z
  step : ∀ {y}, Cube y → ∀ a, pull H y a ≤ H y + L

theorem exists_potential (h : value < L) : ∃ H, Potential L H := by
  have c0 : Cube 0 := by simp [Cube]
  obtain ⟨l, h1, h2⟩ := exists_between h
  --> l : ℝ;  h1 : value < l;  h2 : l < L
  have e1 := Filter.eventually_lt_of_limsup_lt h1
    (Filter.isBoundedUnder_of ⟨1, fun T => div_le_one_of_le₀ (best_mem T c0).2 T.cast_nonneg⟩)
  --> e1 : ∀ᶠ (a : ℕ) in Filter.atTop, best a 0 / ↑a < l
  have e2 := (tendsto_const_div_atTop_nhds_zero_nat (120 : ℝ)).eventually_lt_const (sub_pos.2 h2)
  --> e2 : ∀ᶠ (a : ℕ) in Filter.atTop, 120 / ↑a < L - l
  obtain ⟨K, e1, e2, k0⟩ := (e1.and (e2.and (Filter.eventually_gt_atTop 0))).exists
  --> K : ℕ;  e1 : best K 0 / ↑K < l;  e2 : 120 / ↑K < L - l;  k0 : 0 < K
  rify at k0; rw [div_lt_iff₀ k0] at e1 e2
  --> e1 : best K 0 < l * ↑K;  e2 : 120 < (L - l) * ↑K;  k0 : 0 < ↑K
  refine ⟨fun y => (∑ T ∈ range K, best T y) / K, fun hy hz h => ?_, fun {y} hy a => ?_⟩
  --> y✝ z✝ : Fin 10 → ℝ;  hy : Cube y✝;  hz : Cube z✝;  h : y✝ ≤ z✝
  --> ⊢ (∑ T ∈ range K, best T y✝) / ↑K ≤ (∑ T ∈ range K, best T z✝) / ↑K
  · gcongr; /-> T : ℕ;  a✝ : T ∈ range K  ⊢ best T y✝ ≤ best T z✝ -/ exact (best_mono _ hy hz h).1
  --> y : Fin 10 → ℝ;  hy : Cube y;  a : Fin 10
  --> ⊢ pull (fun y => (∑ T ∈ range K, best T y) / ↑K) y a ≤ (∑ T ∈ range K, best T y) / ↑K + L
  have h1 := sum_le_sum (s := range K) fun T _ => pull_le T y a
  --> h1 : ∑ i ∈ range K, pull (best i) y a ≤ ∑ i ∈ range K, best (i + 1) y
  have h2 := sum_range_succ' (best · y) K
  --> h2 : ∑ k ∈ range (K + 1), best k y = ∑ k ∈ range K, best (k + 1) y + best 0 y
  have h3 := (best_mono K c0 hy fun i => (hy i).1).2
  --> h3 : best K y ≤ best K 0 + 12 * ∑ i, (y i - 0 i)
  have h4 := sum_le_sum (s := univ) fun i _ => (hy i).2
  --> h4 : ∑ i, y i ≤ ∑ i, 1
  rw [sum_range_succ, best] at h2
  --> h2 : ∑ x ∈ range K, best x y + best K y = ∑ k ∈ range K, best (k + 1) y + 0
  simp [pull, sum_add_distrib, ← mul_sum] at h1 h3 h4
  --> h1 : y a * (↑K + ∑ x ∈ range K, best x (observe y a 1)) + (1 - y a) * ∑ i ∈ range K, best i (observe y a 0) ≤ ∑ i ∈ range K, best (i + 1) y
  --> h3 : best K y ≤ best K 0 + 12 * ∑ x, y x;  h4 : ∑ i, y i ≤ 10
  unfold pull; field_simp; /-> ⊢ y a * (↑K + ∑ T ∈ range K, best T (observe y a 1)) + (1 - y a) * ∑ T ∈ range K, best T (observe y a 0) ≤ ∑ T ∈ range K, best T y + ↑K * L -/ linarith

theorem Potential.le {H y1 y0} (h : Potential L H) (hy : Cube y) (h1 : Cube y1) (h0 : Cube y0) (a)
    (l1 : y1 ≤ observe y a 1) (l0 : y0 ≤ observe y a 0) : y a * (1 + H y1) + (1 - y a) * H y0 ≤ H y + L := by
  obtain ⟨_, _⟩ := hy a
  --> left✝ : 0 ≤ y a;  right✝ : y a ≤ 1
  refine le_trans ?_ (h.step hy a)
  --> ⊢ y a * (1 + H y1) + (1 - y a) * H y0 ≤ pull H y a
  unfold pull; /-> ⊢ y a * (1 + H y1) + (1 - y a) * H y0 ≤ y a * (1 + H (observe y a 1)) + (1 - y a) * H (observe y a 0) -/ nlinarith [h.mono h1 (hy.obs a 1) l1, h.mono h0 (hy.obs a 0) l0]

end Numerics
end
end

section -- L.Markov

/-! Supermartingales of Markov chains that a draw drives, and Markov's inequality for products. -/
namespace Numerics
open MeasureTheory ProbabilityTheory Chance ENNReal

theorem coin (t) {p n : ℕ} (h : p ≤ n) (h0 : 0 < n) {u v : ℝ} (hu : 0 ≤ u) (hv : 0 ≤ v) :
    ∫⁻ d, .ofReal (if randint d t n < p then u else v) ∂law = .ofReal ((p * u + (n - p) * v) / n) := by
  rw [← lintegral_map (f := fun r => .ofReal (if r < p then u else v)) .of_discrete (measurable_randint t n), lintegral_countable',
    tsum_eq_sum (s := .range n), Finset.sum_congr rfl (g := fun r => .ofReal ((if r < p then u else v) * (1 / n))),
    ← ofReal_sum_of_nonneg fun _ _ => by positivity, ← Finset.sum_mul]
  --> ⊢ ENNReal.ofReal ((∑ i ∈ Finset.range n, if i < p then u else v) * (1 / ↑n)) = …
  · obtain ⟨q, rfl⟩ := Nat.exists_eq_add_of_le h
    --> q : ℕ;  h : p ≤ p + q;  h0 : 0 < p + q
    --> ⊢ ENNReal.ofReal ((∑ i ∈ Finset.range (p + q), if i < p then u else v) * (1 / ↑(p + q))) = ENNReal.ofReal ((↑p * u + (↑(p + q) - ↑p) * v) / ↑(p + q))
    rw [Finset.sum_range_add, Finset.sum_ite_of_true (by simp)]; /-> ⊢ ENNReal.ofReal ((∑ x ∈ Finset.range p, u + ∑ x ∈ Finset.range q, if p + x < p then u else v) * (1 / ↑(p + q))) = … -/ simp [div_eq_mul_inv]
  --> ⊢ ∀ x ∈ Finset.range n, ENNReal.ofReal (if x < p then u else v) * (Measure.map (fun x => randint x t n) law) {x} = ENNReal.ofReal ((if x < p then u else v) * (1 / ↑n))
  all_goals intro r hr; rw [Measure.map_apply (measurable_randint t n) trivial]; rw [Finset.mem_range] at hr
  --> r : ℕ;  hr : r < n
  --> ⊢ ENNReal.ofReal (if r < p then u else v) * law ((fun x => randint x t n) ⁻¹' {r}) = ENNReal.ofReal ((if r < p then u else v) * (1 / ↑n))
  · rw [ofReal_mul (by positivity), ← law_randint t hr, ofReal_measureReal]; /-> ⊢ … = ENNReal.ofReal (if r < p then u else v) * law {d | randint d t n = r} -/ rfl
  --> r : ℕ;  hr : ¬r < n
  --> ⊢ ENNReal.ofReal (if r < p then u else v) * law ((fun x => randint x t n) ⁻¹' {r}) = 0
  · rw [Set.preimage_singleton_eq_empty.2 fun ⟨d, e⟩ => hr (e ▸ randint_lt d t h0)]; /-> ⊢ ENNReal.ofReal (if r < p then u else v) * law ∅ = 0 -/ simp

theorem chain_le {S : Type} [Countable S] [MeasurableSpace S] [MeasurableSingletonClass S] (X : ℕ → Draw → S) (s : S)
    (next : S → ℕ → S) (n : ℕ) (V : S → ℝ≥0∞) (h0 : ∀ d, X 0 d = s) (h1 : ∀ t d, X (t + 1) d = next (X t d) (randint d t n))
    (hV : ∀ s t, ∫⁻ d, V (next s (randint d t n)) ∂law ≤ V s) (t) : Measurable (X t) ∧ ∫⁻ d, V (X t d) ∂law ≤ V s := by
  let m (i) := MeasurableSpace.comap (uniform · i) inferInstance
  have le (i) : m i ≤ MeasurableSpace.pi := (measurable_uniform i).comap_le
  have mr (t) : Measurable[m t] (randint · t n) :=
    ((measurable_from_nat (f := … (left out)
  have mx (t k) (h : t ≤ k) : Measurable[⨆ i ∈ Set.Iio k, m i] (X t) := by
    induction t with
    --> h : 0 ≤ k  ⊢ Measurable (X 0)
    | zero => rw [funext h0]; /-> ⊢ Measurable fun x => s -/ exact measurable_const
    | succ t ih =>
      --> ih : t ≤ k → Measurable (X t);  h : t + 1 ≤ k  ⊢ Measurable (X (t + 1))
      rw [funext (h1 t)]
      --> ⊢ Measurable fun x => next (X t x) (randint x t n)
      exact (measurable_of_countable next.uncurry).comp ((ih (by omega)).prodMk ((mr t).mono (le_biSup m h) le_rfl))
  have mx' (t) : Measurable (X t) := (mx t t le_rfl).mono (iSup₂_le fun i _ => le i) le_rfl
  refine ⟨mx' t, ?_⟩
  --> ⊢ ∫⁻ (d : Draw), V (X t d) ∂law ≤ V s
  induction t with
  --> ⊢ ∫⁻ (d : Draw), V (X 0 d) ∂law ≤ V s
  | zero => simp [h0]
  | succ t ih =>
    --> ih : ∫⁻ (d : Draw), V (X t d) ∂law ≤ V s  ⊢ ∫⁻ (d : Draw), V (X (t + 1) d) ∂law ≤ V s
    have i : IndepFun (X t) (randint · t n) law := indep_of_indep_of_le_right (indep_of_indep_of_le_left
      (indep_iSup_of_disjoint le indep_uniform (S := .Iio t) (T := {t}) (by simp)) (mx t t le_rfl).comap_le)
      ((mr t).comap_le.trans (le_biSup m rfl))
    have e := lintegral_map (μ := law) (measurable_of_countable fun p : S × ℕ => V (next p.1 p.2)) ((mx' t).prodMk (measurable_randint t n))
    --> e : ∫⁻ (a : S × ℕ), V (next a.1 a.2) ∂Measure.map (fun a => (X t a, randint a t n)) law = ∫⁻ (a : Draw), V (next (X t a, randint a t n).1 (X t a, randint a t n).2) ∂law
    simp only [h1, ← e]
    --> ⊢ ∫⁻ (a : S × ℕ), V (next a.1 a.2) ∂Measure.map (fun a => (X t a, randint a t n)) law ≤ V s
    rw [(indepFun_iff_map_prod_eq_prod_map_map (mx' t).aemeasurable (measurable_randint t n).aemeasurable).1 i,
      lintegral_prod _ (measurable_of_countable _).aemeasurable, lintegral_map .of_discrete (mx' t)]
    --> ⊢ ∫⁻ (a : Draw), ∫⁻ (y : ℕ), V (next (X t a, y).1 (X t a, y).2) ∂Measure.map (fun x => randint x t n) law ∂law ≤ V s
    refine (lintegral_mono fun d => ?_).trans ih
    --> d : Draw
    --> ⊢ ∫⁻ (y : ℕ), V (next (X t d, y).1 (X t d, y).2) ∂Measure.map (fun x => randint x t n) law ≤ V (X t d)
    rw [lintegral_map .of_discrete (measurable_randint t n)]; /-> ⊢ ∫⁻ (a : Draw), V (next (X t d, randint a t n).1 (X t d, randint a t n).2) ∂law ≤ V (X t d) -/ exact hV ..

theorem prod_markov {f : Draw → ℝ} (hm : Measurable f) (h0 : ∀ d, 0 ≤ f d) (h : ∫⁻ d, .ofReal (f d) ∂law ≤ 1) (n) {c : ℝ} (hc : 0 ≤ c) :
    c * law.real {d | c ≤ ∏ i ∈ .range n, f (part d i)} ≤ 1 := by
  have := mul_meas_ge_le_lintegral (μ := law) (f := fun d => ∏ i ∈ .range n, .ofReal (f (part d i))) (by fun_prop) (.ofReal c)
  --> this : ENNReal.ofReal c * law {x | ENNReal.ofReal c ≤ ∏ i ∈ Finset.range n, ENNReal.ofReal (f (part x i))} ≤ ∫⁻ (a : Draw), ∏ i ∈ Finset.range n, ENNReal.ofReal (f (part a i)) ∂law
  rw [lintegral_prod_eq_prod_lintegral_of_indepFun _ (fun i d => .ofReal (f (part d i)))
    (indep_part.comp _ fun _ => hm.ennreal_ofReal) (by fun_prop)] at this
  --> this : … ≤ ∏ i ∈ Finset.range n, ∫⁻ (ω : Draw), ENNReal.ofReal (f (part ω i)) ∂law
  rw [← ofReal_le_one, ofReal_mul hc, ofReal_measureReal]
  --> ⊢ ENNReal.ofReal c * law {d | c ≤ ∏ i ∈ Finset.range n, f (part d i)} ≤ 1
  refine le_trans ?_ (this.trans (Finset.prod_le_one' fun i _ => ((law_part i).lintegral_comp hm.ennreal_ofReal).trans_le h))
  --> ⊢ … ≤ ENNReal.ofReal c * law {x | ENNReal.ofReal c ≤ ∏ i ∈ Finset.range n, ENNReal.ofReal (f (part x i))}
  gcongr 3 with d
  --> d : Draw  ⊢ … → ENNReal.ofReal c ≤ ∏ i ∈ Finset.range n, ENNReal.ofReal (f (part d i))
  rw [← ofReal_prod_of_nonneg fun _ _ => h0 _]; /-> ⊢ … → ENNReal.ofReal c ≤ ENNReal.ofReal (∏ i ∈ Finset.range n, f (part d i)) -/ exact ofReal_le_ofReal

end Numerics
end

section -- L.Again



/-! A gambler who pays more than the value each day can't win again and again. -/
noncomputable section
namespace Numerics
open Problem MeasureTheory Chance
variable {H : (Fin 10 → ℝ) → ℝ} {c w n : ℕ}

def beliefs (c w : ℕ) (i : Fin 10) : ℝ := belief c w i / 100000000

theorem belief_le (c w i) : belief c w i ≤ 100000000 := by rw [belief_eq, bad_eq]; /-> ⊢ (if w % 20 = 10 + i then (93 - i) * 1000000 else min 100000000 ((i + 3) * 500000 + excess c i)) ≤ 100000000 -/ lia

theorem cube_beliefs {c w} : Cube (beliefs c w) := fun i =>
  ⟨by unfold beliefs; positivity, div_le_one_of_le₀ (mod_cast belief_le c w i) (by simp)⟩

theorem le_observe {w'} (a : Fin 10) (s : ℕ)
    (h : ∀ i < 10, 200 * belief n w' i ≤ (i + 3) * 100000000 + (183 - 3 * i) * if i = a then s * 100000000 else belief c w i) :
    beliefs n w' ≤ observe (beliefs c w) a s := fun i => by
  --> ⊢ beliefs n w' i ≤ observe (beliefs c w) a (↑s) i
  have := h i i.2; rify [show 3 * i.val ≤ 183 by omega] at this
  --> this : 200 * ↑(belief n w' ↑i) ≤ (↑↑i + 3) * 100000000 + (183 - 3 * ↑↑i) * ↑(if ↑↑i = ↑↑a then ↑s * 100000000 else ↑(belief c w ↑i))
  simp only [observe, tomorrow, beliefs]; /-> ⊢ ↑(belief n w' ↑i) / 100000000 ≤ (1 - if i = a then ↑s else ↑(belief c w ↑i) / 100000000) * ((↑↑i + 3) / 200) + (if i = a then ↑s else ↑(belief c w ↑i) / 100000000) * (1 - (↑↑i + 7) / 100) -/ by_cases e : i = a <;> simp [e, Fin.val_inj] at this ⊢ <;> linarith

def margin (H : (Fin 10 → ℝ) → ℝ) (c w : ℕ) : ℝ := 1000000000 * (H (beliefs c w) - H (beliefs 0 0)) + RENT - owed w

def worth (H : (Fin 10 → ℝ) → ℝ) (s : ℕ × ℕ) : ℝ := if s.2 = 0 then 0 else (s.2 / 20 : ℕ) + margin H s.1 s.2

def nextState (s : ℕ × ℕ) (r : ℕ) : ℕ × ℕ :=
  (older s.1 (s.2 % 10), settle s.1 s.2 (older s.1 (s.2 % 10)) (net (older s.1 (s.2 % 10)) (s.2 % 10)) r)

def state (t : ℕ) (d : Draw) : ℕ × ℕ := (episode.E d (t * 3), episode.E d (t * 3 + 2))

theorem state_succ (t d) : state (t + 1) d = nextState (state t d) (randint d t 100000000) := by
  have e0 := episode.E.eq_def d (t * 3 + 3); have e1 := episode.E.eq_def d (t * 3 + 4); have e2 := episode.E.eq_def d (t * 3 + 5)
  rw [if_neg (by omega)] at e0 e1 e2
  --> e0 : episode.E d (t * 3 + 3) = if (t * 3 + 3) % 3 = 0 then older (episode.E d (t * 3 + 3 - 3)) (episode.E d (t * 3 + 3 - 1) % 10) else if (t * 3 + 3) % 3 = 1 then net (episode.E d (t * 3 + 3 - 1)) (episode.E d (t * 3 + 3 - 2) % 10) else settle (episode.E d (t * 3 + 3 - 5)) (episode.E d (t * 3 + 3 - 3)) (episode.E d (t * 3 + 3 - 2)) (episode.E d (t * 3 + 3 - 1)) (randint d ((t * 3 + 3) / 3 - 1) 100000000)
  --> e1 : episode.E d (t * 3 + 4) = if (t * 3 + 4) % 3 = 0 then older (episode.E d (t * 3 + 4 - 3)) (episode.E d (t * 3 + 4 - 1) % 10) else if (t * 3 + 4) % 3 = 1 then net (episode.E d (t * 3 + 4 - 1)) (episode.E d (t * 3 + 4 - 2) % 10) else settle (episode.E d (t * 3 + 4 - 5)) (episode.E d (t * 3 + 4 - 3)) (episode.E d (t * 3 + 4 - 2)) (episode.E d (t * 3 + 4 - 1)) (randint d ((t * 3 + 4) / 3 - 1) 100000000)
  --> e2 : episode.E d (t * 3 + 5) = if (t * 3 + 5) % 3 = 0 then older (episode.E d (t * 3 + 5 - 3)) (episode.E d (t * 3 + 5 - 1) % 10) else if (t * 3 + 5) % 3 = 1 then net (episode.E d (t * 3 + 5 - 1)) (episode.E d (t * 3 + 5 - 2) % 10) else settle (episode.E d (t * 3 + 5 - 5)) (episode.E d (t * 3 + 5 - 3)) (episode.E d (t * 3 + 5 - 2)) (episode.E d (t * 3 + 5 - 1)) (randint d ((t * 3 + 5) / 3 - 1) 100000000)
  simp [show (t * 3 + 5) / 3 - 1 = t by omega] at e0 e1 e2
  --> e0 : episode.E d (t * 3 + 3) = older (episode.E d (t * 3)) (episode.E d (t * 3 + 2) % 10)
  --> e1 : episode.E d (t * 3 + 4) = net (episode.E d (t * 3 + 3)) (episode.E d (t * 3 + 2) % 10)
  --> e2 : episode.E d (t * 3 + 5) = settle (episode.E d (t * 3)) (episode.E d (t * 3 + 2)) (episode.E d (t * 3 + 3)) (episode.E d (t * 3 + 4)) (randint d t 100000000)
  simp [state, nextState, add_mul, e0, e1, e2]

variable [Ok]

theorem margin_nonneg (h : Potential (RENT / 1000000000) H) (c w) : 0 ≤ margin H c w := by
  have z (i hi) := (Ok.arms i hi).1
  --> z : ∀ i < 10, excess 0 i = 0
  have m (w') (e : ∀ i, w' % 20 = 10 + i ↔ w % 20 = 10 + i) : H (beliefs 0 w') ≤ H (beliefs c w) :=
    h.mono cube_beliefs cube_beliefs fun i => by unfold beliefs; gcongr; simp only [belief_eq, bad_eq, e, z i i.2]; /-> w' : ℕ;  e : ∀ (i : ℕ), w' % 20 = 10 + i ↔ w % 20 = 10 + i;  i : Fin 10  ⊢ (if w % 20 = 10 + ↑i then (93 - ↑i) * 1000000 else min 100000000 ((↑i + 3) * 500000 + 0)) ≤ if w % 20 = 10 + ↑i then (93 - ↑i) * 1000000 else min 100000000 ((↑i + 3) * 500000 + excess c ↑i) -/ lia
  rw [margin, owed_eq]; split
  --> h✝ : w % 20 < 10
  --> ⊢ 0 ≤ 1000000000 * (H (beliefs c w) - H (beliefs 0 0)) + 667258800 - ↑(667258800 + 0)
  · push_cast; /-> ⊢ 0 ≤ 1000000000 * (H (beliefs c w) - H (beliefs 0 0)) + 667258800 - 667258800 -/ linarith [m 0 (by omega)]
  --> h✝ : ¬w % 20 < 10
  --> ⊢ 0 ≤ 1000000000 * (H (beliefs c w) - H (beliefs 0 0)) + 667258800 - ↑(667258800 + WORTH (w % 10))
  have l : w % 10 < 10 := by omega
  have key := h.le (y := beliefs 0 w) (y1 := beliefs 0 w) (y0 := beliefs 0 0) cube_beliefs cube_beliefs cube_beliefs ⟨_, l⟩
    (Nat.cast_one (R := ℝ) ▸ le_observe _ 1 ?_) (Nat.cast_zero (R := ℝ) ▸ le_observe _ 0 ?_)
  --> key : beliefs 0 w ⟨w % 10, l⟩ * (1 + H (beliefs 0 w)) + (1 - beliefs 0 w ⟨w % 10, l⟩) * H (beliefs 0 0) ≤ H (beliefs 0 w) + 667258800 / 1000000000
  · have a := (Ok.arms _ l).2
    --> a : (w % 10 + 7) * WORTH (w % 10) + 100 * 667258800 ≤ (93 - w % 10) * 1000000000
    simp only [beliefs, belief_eq, if_pos (show w % 20 = 10 + w % 10 by omega)] at key
    --> key : ↑((93 - w % 10) * 1000000) / 100000000 * (1 + H (beliefs 0 w)) + (1 - ↑((93 - w % 10) * 1000000) / 100000000) * H (beliefs 0 0) ≤ …
    generalize w % 10 = i at *
    --> i : ℕ;  l : i < 10;  a : (i + 7) * WORTH i + 100 * 667258800 ≤ (93 - i) * 1000000000
    --> key : ↑((93 - i) * 1000000) / 100000000 * (1 + H (beliefs 0 w)) + (1 - ↑((93 - i) * 1000000) / 100000000) * H (beliefs 0 0) ≤ …
    --> ⊢ 0 ≤ 1000000000 * (H (beliefs c w) - H (beliefs 0 0)) + 667258800 - ↑(667258800 + WORTH i)
    rify [show i ≤ 93 by omega] at a key ⊢; /-> a : (↑i + 7) * ↑(WORTH i) + 100 * 667258800 ≤ (93 - ↑i) * 1000000000;  key : (93 - ↑i) * 1000000 / 100000000 * (1 + H (beliefs 0 w)) + (1 - (93 - ↑i) * 1000000 / 100000000) * H (beliefs 0 0) ≤ …  ⊢ 0 ≤ 1000000000 * (H (beliefs c w) - H (beliefs 0 0)) + 667258800 - (667258800 + ↑(WORTH i)) -/ nlinarith [m w (by simp), i.cast_nonneg (α := ℝ)]
  --> ⊢ ∀ i < 10, 200 * belief 0 w i ≤ (i + 3) * 100000000 + (183 - 3 * i) * if i = ↑⟨w % 10, l⟩ then 1 * 100000000 else belief 0 w i
  all_goals intro i hi; simp only [belief_eq, bad_eq, z i hi]; clear z m h; interval_cases i <;> lia

theorem worth_step (h : Potential (RENT / 1000000000) H) (s t) :
    ∫⁻ d, .ofReal (worth H (nextState s (randint d t 100000000))) ∂law ≤ .ofReal (worth H s) := by
  obtain ⟨c, w⟩ := s
  --> c w : ℕ
  --> ⊢ ∫⁻ (d : Draw), ENNReal.ofReal (worth H (nextState (c, w) (randint d t 100000000))) ∂law ≤ ENNReal.ofReal (worth H (c, w))
  have pos (c w) : 0 ≤ (w / 20 : ℕ) + margin H c w := add_nonneg (by simp) (margin_nonneg h c w)
  have le (c w) : 0 ≤ worth H (c, w) ∧ worth H (c, w) ≤ (w / 20 : ℕ) + margin H c w := by unfold worth; /-> ⊢ (0 ≤ if (c, w).2 = 0 then 0 else ↑((c, w).2 / 20) + margin H (c, w).1 (c, w).2) ∧ (if (c, w).2 = 0 then 0 else ↑((c, w).2 / 20) + margin H (c, w).1 (c, w).2) ≤ ↑(w / 20) + margin H c w -/ split <;> simp [pos]
  simp only [nextState, settle_eq]
  generalize older .. = n; generalize net .. = v; generalize hedge _ _ v 1 = x1, hedge _ _ v 0 = x0
  --> n v x1 x0 : ℕ
  --> ⊢ ∫⁻ (d : Draw), ENNReal.ofReal (worth H (n, if w ≠ 0 ∧ sound c w n ∧ fair w (belief c w (w % 10)) x1 x0 then if randint d t 100000000 < belief c w (w % 10) then x1 * 20 + 10 + w % 10 else x0 * 20 + v % 10 else 0)) ∂law ≤ ENNReal.ofReal (worth H (c, w))
  by_cases e : w ≠ 0 ∧ sound c w n ∧ fair w (belief c w (w % 10)) x1 x0
  swap; simp only [if_neg e]; /-> e : ¬(w ≠ 0 ∧ sound c w n ∧ fair w (belief c w (w % 10)) x1 x0)  ⊢ ∫⁻ (d : Draw), ENNReal.ofReal (worth H (n, 0)) ∂law ≤ ENNReal.ofReal (worth H (c, w)) -/ simp [worth]
  --> e : w ≠ 0 ∧ sound c w n ∧ fair w (belief c w (w % 10)) x1 x0
  have hp := belief_le c w (w % 10)
  --> hp : belief c w (w % 10) ≤ 100000000
  simp only [if_pos e, apply_ite fun w => worth H (n, w)]
  --> ⊢ ∫⁻ (d : Draw), ENNReal.ofReal (if … then worth H (n, x1 * 20 + 10 + w % 10) else worth H (n, x0 * 20 + v % 10)) ∂law ≤ ENNReal.ofReal (worth H (c, w))
  rw [coin t hp (by simp) (le ..).1 (le ..).1]; apply ENNReal.ofReal_le_ofReal
  --> ⊢ (↑(belief c w (w % 10)) * worth H (n, x1 * 20 + 10 + w % 10) + (↑100000000 - ↑(belief c w (w % 10))) * worth H (n, x0 * 20 + v % 10)) / ↑100000000 ≤ worth H (c, w)
  obtain ⟨w0, so, fa⟩ := e
  --> w0 : w ≠ 0;  so : sound c w n;  fa : fair w (belief c w (w % 10)) x1 x0
  have l : w % 10 < 10 := by omega
  have key := h.le (y := beliefs c w) (y1 := beliefs n (x1 * 20 + 10 + w % 10)) (y0 := beliefs n (x0 * 20 + v % 10))
    cube_beliefs cube_beliefs cube_beliefs ⟨_, l⟩ (Nat.cast_one (R := ℝ) ▸ le_observe _ 1 ?_) (Nat.cast_zero (R := ℝ) ▸ le_observe _ 0 ?_)
  --> key : beliefs c w ⟨w % 10, l⟩ * (1 + H (beliefs n (x1 * 20 + 10 + w % 10))) + (1 - beliefs c w ⟨w % 10, l⟩) * H (beliefs n (x0 * 20 + v % 10)) ≤ H (beliefs c w) + 667258800 / 1000000000
  · have h1 := (le n (x1 * 20 + 10 + w % 10)).2; have h0 := (le n (x0 * 20 + v % 10)).2
    --> h1 : worth H (n, x1 * 20 + 10 + w % 10) ≤ ↑((x1 * 20 + 10 + w % 10) / 20) + margin H n (x1 * 20 + 10 + w % 10)
    --> h0 : worth H (n, x0 * 20 + v % 10) ≤ ↑((x0 * 20 + v % 10) / 20) + margin H n (x0 * 20 + v % 10)
    rw [margin, owed_eq] at h1 h0
    --> h1 : worth H (n, x1 * 20 + 10 + w % 10) ≤ ↑((x1 * 20 + 10 + w % 10) / 20) + (1000000000 * (H (beliefs n (x1 * 20 + 10 + w % 10)) - H (beliefs 0 0)) + 667258800 - ↑(667258800 + if (x1 * 20 + 10 + w % 10) % 20 < 10 then 0 else WORTH ((x1 * 20 + 10 + w % 10) % 10)))
    --> h0 : worth H (n, x0 * 20 + v % 10) ≤ ↑((x0 * 20 + v % 10) / 20) + (1000000000 * (H (beliefs n (x0 * 20 + v % 10)) - H (beliefs 0 0)) + 667258800 - ↑(667258800 + if (x0 * 20 + v % 10) % 20 < 10 then 0 else WORTH ((x0 * 20 + v % 10) % 10)))
    rw [if_neg (by lia), show (x1 * 20 + 10 + w % 10) / 20 = x1 by lia, show (x1 * 20 + 10 + w % 10) % 10 = w % 10 by lia] at h1
    --> h1 : worth H (n, x1 * 20 + 10 + w % 10) ≤ ↑x1 + (… - ↑(667258800 + WORTH (w % 10)))
    rw [if_pos (by lia), show (x0 * 20 + v % 10) / 20 = x0 by lia] at h0
    --> h0 : worth H (n, x0 * 20 + v % 10) ≤ ↑x0 + (… - ↑(667258800 + 0))
    rw [worth.eq_def H (c, w), if_neg w0, margin]
    --> ⊢ … ≤ ↑((c, w).2 / 20) + (1000000000 * (H (beliefs (c, w).1 (c, w).2) - H (beliefs 0 0)) + 667258800 - ↑(owed (c, w).2))
    simp only [beliefs] at key; rw [fair_eq] at fa
    --> fa : belief c w (w % 10) * x1 + (100000000 - belief c w (w % 10)) * x0 + 100000000 * owed w ≤ 100000000 * (w / 20) + belief c w (w % 10) * (1000000000 + WORTH (w % 10))
    --> key : ↑(belief c w (w % 10)) / 100000000 * … + (1 - ↑(belief c w (w % 10)) / 100000000) * H (beliefs n (x0 * 20 + v % 10)) ≤ …
    generalize belief .. = p, w / 20 = x at *
    --> p x : ℕ;  hp : p ≤ 100000000
    --> fa : p * x1 + (100000000 - p) * x0 + 100000000 * owed w ≤ 100000000 * x + p * (1000000000 + WORTH (w % 10))
    --> key : ↑p / 100000000 * … + (1 - ↑p / 100000000) * H (beliefs n (x0 * 20 + v % 10)) ≤ …
    --> ⊢ (↑p * worth H (n, x1 * 20 + 10 + w % 10) + (↑100000000 - ↑p) * worth H (n, x0 * 20 + v % 10)) / ↑100000000 ≤ ↑x + …
    rify [hp] at fa h1 h0; rify at hp; /-> fa : ↑p * ↑x1 + (100000000 - ↑p) * ↑x0 + 100000000 * ↑(owed w) ≤ 100000000 * ↑x + ↑p * (1000000000 + ↑(WORTH (w % 10)));  h1 : worth H (n, x1 * 20 + 10 + w % 10) ≤ ↑x1 + (… - (667258800 + ↑(WORTH (w % 10))));  h0 : worth H (n, x0 * 20 + v % 10) ≤ ↑x0 + (… - (667258800 + 0));  hp : ↑p ≤ 100000000 -/ nlinarith only [fa, h1, h0, hp, key, p.cast_nonneg (α := ℝ)]
  --> ⊢ ∀ i < 10, 200 * belief n (x1 * 20 + 10 + w % 10) i ≤ (i + 3) * 100000000 + (183 - 3 * i) * if i = ↑⟨w % 10, l⟩ then 1 * 100000000 else belief c w i
  all_goals intro i hi; have := so i hi; simp only [belief_eq]; clear * - this hi; interval_cases i <;> lia

theorem value_le : RENT / 1000000000 ≤ value := by
  by_contra! h
  --> h : value < 667258800 / 1000000000  ⊢ False
  obtain ⟨H, h⟩ := exists_potential h
  --> H : (Fin 10 → ℝ) → ℝ;  h : Potential (667258800 / 1000000000) H
  have key (T) := chain_le state (0, START) nextState _ (fun s => .ofReal (worth H s))
    (fun d => by rw [state, episode.E.eq_def, episode.E.eq_def d (_ + 2)]; simp) state_succ (worth_step h) T
  --> key : ∀ (T : ℕ), Measurable (state T) ∧ ∫⁻ (d : Draw), ENNReal.ofReal (worth H (state T d)) ∂law ≤ ENNReal.ofReal (worth H (0, 72000000009))
  have e (d T) : episode d T = (state T d).2 / 20 := by rw [episode, state]
  have this (T) := prod_markov (f := fun d => episode d T / (START / 20 : ℕ)) (c := 1000000000)
    (by simp only [e]; /-> T : ℕ  ⊢ Measurable fun d => ↑((state T d).2 / 20) / ↑(72000000009 / 20) -/ exact (measurable_of_countable fun s : ℕ × ℕ => ((s.2 / 20 : ℕ) / (START / 20 : ℕ) : ℝ)).comp (key T).1)
    (fun _ => by positivity) (by
      --> T : ℕ  ⊢ ∫⁻ (d : Draw), ENNReal.ofReal (↑(episode d T) / ↑(72000000009 / 20)) ∂law ≤ 1
      have b : beliefs 0 START = beliefs 0 0 := by ext i; simp only [beliefs, belief_eq]; /-> i : Fin 10  ⊢ ↑(if 72000000009 % 20 = 10 + ↑i then (93 - ↑i) * 1000000 else bad 0 ↑i) / 100000000 = ↑(if 0 % 20 = 10 + ↑i then (93 - ↑i) * 1000000 else bad 0 ↑i) / 100000000 -/ rw [if_neg (by omega), if_neg (by omega)]
      simp only [div_eq_mul_inv, ENNReal.ofReal_mul (Nat.cast_nonneg _)]
      --> ⊢ ∫⁻ (d : Draw), ENNReal.ofReal ↑(episode d T) * ENNReal.ofReal (↑(72000000009 / 20))⁻¹ ∂law ≤ 1
      rw [lintegral_mul_const' _ _ ENNReal.ofReal_ne_top]
      --> ⊢ (∫⁻ (a : Draw), ENNReal.ofReal ↑(episode a T) ∂law) * ENNReal.ofReal (↑(72000000009 / 20))⁻¹ ≤ 1
      refine (mul_le_mul' ((lintegral_mono fun d => ENNReal.ofReal_le_ofReal ?_).trans (key T).2) le_rfl).trans ?_
      --> d : Draw  ⊢ ↑(episode d T) ≤ worth H (state T d)
      · rw [e, worth]; /-> ⊢ ↑((state T d).2 / 20) ≤ if (state T d).2 = 0 then 0 else ↑((state T d).2 / 20) + margin H (state T d).1 (state T d).2 -/ split <;> simp [margin_nonneg h, *]
      --> ⊢ ENNReal.ofReal (worth H (0, 72000000009)) * ENNReal.ofReal (↑(72000000009 / 20))⁻¹ ≤ 1
      · rw [← ENNReal.ofReal_mul' (by positivity)]; norm_num [worth, margin, b, owed_eq]) GAMES (by simp)
  --> this : ∀ (T : ℕ), 1000000000 * law.real {d | 1000000000 ≤ ∏ i ∈ Finset.range 28, ↑(episode (part d i) T) / ↑(72000000009 / 20)} ≤ 1
  have c := Ok.chance; simp only [pass_iff] at c
  --> c : 1 / 10 ^ 9 < law.real {d | 1000000000 ≤ ∏ i ∈ Finset.range 28, ↑(episode (part d i) 4200000) / ↑(72000000009 / 20)}
  linarith only [c, this DAYS]

end Numerics
end
end

section -- L.Main

theorem main : Facts → Lower (0.6672588) := fun h =>
  have := Numerics.facts_eq.1 h
  by unfold Lower; /-> ⊢ 0.6672588 ≤ value -/ linarith [Numerics.value_le]

end
```

## Numerical facts for the upper bound

The proof assumes some finite numerical facts, as the proposition `Facts`, with their definitions in the namespace `Numerics`. They were checked in ball arithmetic by a generated program, which isn't shown.

## Proof for the upper bound

What is the same as in the lower bound's proof, or nearly so, is left out.

```lean
-- Left out here: 14 repetitive declarations (no_junk, cite, ite_cite, …, _aux_Proof___elabRules_Numerics_tacticPeel__1).
section
noncomputable section
namespace Numerics
def lane (b : ℕ) (v : ℕ) : ℕ := (if (b = (0 : ℕ)) then (v % (W : ℕ)) else (v / (W : ℕ)))
theorem lane_eq (b : ℕ) (v : ℕ) : lane b v = ((if (b = (0 : ℕ)) then (v % (W : ℕ)) else (v / (W : ℕ)))) := by expand; /-> ⊢ (if b = 0 then v % 4294967296 else v / 4294967296) = if b = 0 then v % 4294967296 else v / 4294967296 -/ with_reducible rfl
def both (v : ℕ) (n : ℕ) : ℕ := ((v % n) + (((v / (W : ℕ)) % n) * (W : ℕ)))
theorem both_eq (v : ℕ) (n : ℕ) : both v n = (((v % n) + (((v / (W : ℕ)) % n) * (W : ℕ)))) := by expand; /-> ⊢ v % n + v / 4294967296 % n * 4294967296 = v % n + v / 4294967296 % n * 4294967296 -/ with_reducible rfl
theorem norm_eq (v : ℕ) : norm v = ((((((v % (W : ℕ)) / (8192 : ℕ)) * (8192 : ℕ)) + ((v / (P45 : ℕ)) * (P45 : ℕ))) / (8192 : ℕ))) := by expand; /-> ⊢ … = (v % 4294967296 / 8192 * 8192 + v / 35184372088832 * 35184372088832) / 8192 -/ bridge [lane_eq, both_eq]
def blend (a : ℕ) (b : ℕ) (f : ℕ) : ℕ := ((a * ((8192 : ℕ) - (f % (8192 : ℕ)))) + (b * (f % (8192 : ℕ))))
theorem blend_eq (a : ℕ) (b : ℕ) (f : ℕ) : blend a b f = (((a * ((8192 : ℕ) - (f % (8192 : ℕ)))) + (b * (f % (8192 : ℕ))))) := by expand; /-> ⊢ a * (8192 - f % 8192) + b * (f % 8192) = a * (8192 - f % 8192) + b * (f % 8192) -/ with_reducible rfl
opaque lazy_seal : {fn : ∀ (N : ℕ → ℕ) (f : ℕ) (s : ℕ) (p : ℕ), ℕ // ∀ (N : ℕ → ℕ) (f : ℕ) (s : ℕ) (p : ℕ), fn N f s p = ((((N p) * ((8192 : ℕ) - (f % (8192 : ℕ)))) + (if ((f % (8192 : ℕ)) = (0 : ℕ)) then (0 : ℕ) else ((N (p + s)) * (f % (8192 : ℕ))))))} := ⟨_, fun N f s p => rfl⟩
@[irreducible] def lazy := lazy_seal.1
theorem lazy_eq (N : ℕ → ℕ) (f : ℕ) (s : ℕ) (p : ℕ) : lazy N f s p = ((((N p) * ((8192 : ℕ) - (f % (8192 : ℕ)))) + (if ((f % (8192 : ℕ)) = (0 : ℕ)) then (0 : ℕ) else ((N (p + s)) * (f % (8192 : ℕ)))))) := by delta lazy; /-> ⊢ ↑lazy_seal N f s p = N p * (8192 - f % 8192) + if f % 8192 = 0 then 0 else N (p + s) * (f % 8192) -/ exact lazy_seal.2 N f s p
opaque lerp1_seal : {fn : ∀ (N : ℕ → ℕ) (f : ℕ) (s : ℕ) (p : ℕ), ℕ // ∀ (N : ℕ → ℕ) (f : ℕ) (s : ℕ) (p : ℕ), fn N f s p = (((lazy N f s p) / (8192 : ℕ)))} := ⟨_, fun N f s p => rfl⟩
@[irreducible] def lerp1 := lerp1_seal.1
theorem lerp1_eq (N : ℕ → ℕ) (f : ℕ) (s : ℕ) (p : ℕ) : lerp1 N f s p = (((lazy N f s p) / (8192 : ℕ))) := by delta lerp1; /-> ⊢ ↑lerp1_seal N f s p = lazy N f s p / 8192 -/ exact lerp1_seal.2 N f s p
opaque lerp_seal : {fn : ∀ (N : ℕ → ℕ) (f : ℕ) (s : ℕ) (p : ℕ), ℕ // ∀ (N : ℕ → ℕ) (f : ℕ) (s : ℕ) (p : ℕ), fn N f s p = ((norm (lazy N f s p)))} := ⟨_, fun N f s p => rfl⟩
@[irreducible] def lerp := lerp_seal.1
theorem lerp_eq (N : ℕ → ℕ) (f : ℕ) (s : ℕ) (p : ℕ) : lerp N f s p = ((norm (lazy N f s p))) := by delta lerp; /-> ⊢ ↑lerp_seal N f s p = norm (lazy N f s p) -/ exact lerp_seal.2 N f s p
def high (a : ℕ) : ℕ := (((((a % (W : ℕ)) / (16384 : ℕ)) * (16384 : ℕ)) + ((a / (P46 : ℕ)) * (P46 : ℕ))) / (16384 : ℕ))
theorem high_eq (a : ℕ) : high a = ((((((a % (W : ℕ)) / (16384 : ℕ)) * (16384 : ℕ)) + ((a / (P46 : ℕ)) * (P46 : ℕ))) / (16384 : ℕ))) := by expand; /-> ⊢ … = (a % 4294967296 / 16384 * 16384 + a / 70368744177664 * 70368744177664) / 16384 -/ with_reducible rfl
theorem mix4_eq (a : ℕ) (b : ℕ) (f : ℕ) : mix4 a b f = (let h := (blend (high a) (high b) f); let l := (blend (both a (16384 : ℕ)) (both b (16384 : ℕ)) f); (((((h % (P31 : ℕ)) / (8192 : ℕ)) * (16384 : ℕ)) + ((l % (P27 : ℕ)) / (8192 : ℕ))) + (((((h / (P45 : ℕ)) * (16384 : ℕ)) + (l / (P45 : ℕ))) % (W : ℕ)) * (W : ℕ)))) := by expand; bridge [lane_eq, both_eq, norm_eq, blend_eq, lazy_eq, lerp1_eq, lerp_eq, high_eq]
theorem maybe4_eq (a : ℕ) (b : ℕ) (f : ℕ) : maybe4 a b f = ((if (f = (0 : ℕ)) then a else (mix4 (a / (1 : ℕ)) (b / (1 : ℕ)) (f / (1 : ℕ))))) := by expand; /-> ⊢ (if f = 0 then a else mix4 (a / 1) (b / 1) (f / 1)) = if f = 0 then a else mix4 (a / 1) (b / 1) (f / 1) -/ bridge [lane_eq, both_eq, norm_eq, blend_eq, lazy_eq, lerp1_eq, lerp_eq, high_eq]
opaque lerp4_seal : {fn : ∀ (N : ℕ → ℕ) (f : ℕ) (s : ℕ) (p : ℕ), ℕ // ∀ (N : ℕ → ℕ) (f : ℕ) (s : ℕ) (p : ℕ), fn N f s p = ((maybe4 (N p) (if (f = (0 : ℕ)) then (0 : ℕ) else (N (p + s))) f))} := ⟨_, fun N f s p => rfl⟩
@[irreducible] def lerp4 := lerp4_seal.1
theorem lerp4_eq (N : ℕ → ℕ) (f : ℕ) (s : ℕ) (p : ℕ) : lerp4 N f s p = ((maybe4 (N p) (if (f = (0 : ℕ)) then (0 : ℕ) else (N (p + s))) f)) := by delta lerp4; /-> ⊢ ↑lerp4_seal N f s p = maybe4 (N p) (if f = 0 then 0 else N (p + s)) f -/ exact lerp4_seal.2 N f s p
def nest (op : (ℕ → ℕ) → ℕ → ℕ → ℕ → ℕ) (R : ℕ → ℕ) (wt : ℕ → ℕ) (sd : ℕ → ℕ) (n : ℕ) (p : ℕ) : ℕ := (if (n = (0 : ℕ)) then (R p) else (op (fun y : ℕ => (nest op R wt sd (n - (1 : ℕ)) y)) (wt (n - (1 : ℕ))) (sd (n - (1 : ℕ))) p))
theorem nest_eq (op : (ℕ → ℕ) → ℕ → ℕ → ℕ → ℕ) (R : ℕ → ℕ) (wt : ℕ → ℕ) (sd : ℕ → ℕ) (n : ℕ) (p : ℕ) : nest op R wt sd n p = ((if (n = (0 : ℕ)) then (R p) else (op (fun y : ℕ => (nest op R wt sd (n - (1 : ℕ)) y)) (wt (n - (1 : ℕ))) (sd (n - (1 : ℕ))) p))) := by exact nest.eq_def ..
theorem up_eq (i : ℕ) : up i = ((((12 : ℝ) - ( (Nat.cast i : ℝ))) / (200 : ℝ))) := by expand; /-> ⊢ (12 - ↑i) / 200 = (12 - ↑i) / 200 -/ bridge [lane_eq, both_eq, norm_eq, blend_eq, lazy_eq, lerp1_eq, lerp_eq, high_eq, maybe4_eq, lerp4_eq, nest_eq]
theorem stay_eq (i : ℕ) : stay i = ((((84 : ℝ) + ( (Nat.cast i : ℝ))) / (100 : ℝ))) := by expand; /-> ⊢ (84 + ↑i) / 100 = (84 + ↑i) / 100 -/ bridge [lane_eq, both_eq, norm_eq, blend_eq, lazy_eq, lerp1_eq, lerp_eq, high_eq, maybe4_eq, lerp4_eq, nest_eq]
theorem lam_eq (i : ℕ) : lam i = (((stay i) - (up i))) := by expand; /-> ⊢ (have v8_ := stay i; have v9_ := up i; v8_ - v9_) = stay i - up i -/ bridge [lane_eq, both_eq, norm_eq, blend_eq, lazy_eq, lerp1_eq, lerp_eq, high_eq, maybe4_eq, lerp4_eq, nest_eq]
theorem xr_eq (i : ℕ) (t : ℕ) : xr i t = ((if (t < (255 : ℕ)) then ((lam i) ^ t) else (0 : ℝ))) := by expand; /-> ⊢ (if t < 255 then lam i ^ t else 0) = if t < 255 then lam i ^ t else 0 -/ bridge [lane_eq, both_eq, norm_eq, blend_eq, lazy_eq, lerp1_eq, lerp_eq, high_eq, maybe4_eq, lerp4_eq, nest_eq]
theorem bel_eq (i : ℕ) (t : ℕ) : bel i t = ((((up i) / ((1 : ℝ) - (lam i))) * ((1 : ℝ) - (xr i t)))) := by expand; /-> ⊢ (have v11_ := up i; have v12_ := lam i; have v13_ := xr i t; v11_ / (1 - v12_) * (1 - v13_)) = up i / (1 - lam i) * (1 - xr i t) -/ bridge [lane_eq, both_eq, norm_eq, blend_eq, lazy_eq, lerp1_eq, lerp_eq, high_eq, maybe4_eq, lerp4_eq, nest_eq]
def age (V : ℕ) (c : ℕ) : ℕ := ((AGE (((V / (64 : ℕ)) * (32 : ℕ)) + (c % (32 : ℕ)))) + (V % (64 : ℕ)))
theorem age_eq (V : ℕ) (c : ℕ) : age V c = (((AGE (((V / (64 : ℕ)) * (32 : ℕ)) + (c % (32 : ℕ)))) + (V % (64 : ℕ)))) := by expand; /-> ⊢ AGE (V / 64 * 32 + c % 32) + V % 64 = AGE (V / 64 * 32 + c % 32) + V % 64 -/ with_reducible rfl
def nn (V : ℕ) : ℕ := (NN (V / (64 : ℕ)))
theorem nn_eq (V : ℕ) : nn V = ((NN (V / (64 : ℕ)))) := by expand; /-> ⊢ NN (V / 64) = NN (V / 64) -/ with_reducible rfl
def cell (V : ℕ) (t : ℕ) : ℕ := (CELL (((V / (64 : ℕ)) * (128 : ℕ)) + (min (t - (V % (64 : ℕ))) (127 : ℕ))))
theorem cell_eq (V : ℕ) (t : ℕ) : cell V t = ((CELL (((V / (64 : ℕ)) * (128 : ℕ)) + (min (t - (V % (64 : ℕ))) (127 : ℕ))))) := by expand; /-> ⊢ CELL (V / 64 * 128 + min (t - V % 64) 127) = CELL (V / 64 * 128 + min (t - V % 64) 127) -/ with_reducible rfl
def twin (V : ℕ) (t : ℕ) : ℕ := (TWIN (((V / (64 : ℕ)) * (128 : ℕ)) + (min (t - (V % (64 : ℕ))) (127 : ℕ))))
theorem twin_eq (V : ℕ) (t : ℕ) : twin V t = ((TWIN (((V / (64 : ℕ)) * (128 : ℕ)) + (min (t - (V % (64 : ℕ))) (127 : ℕ))))) := by expand; /-> ⊢ TWIN (V / 64 * 128 + min (t - V % 64) 127) = TWIN (V / 64 * 128 + min (t - V % 64) 127) -/ with_reducible rfl
def reach (w : ℕ) : ℕ := (((w % (32 : ℕ)) + (min (w / (32 : ℕ)) (1 : ℕ))) + (1 : ℕ))
theorem reach_eq (w : ℕ) : reach w = ((((w % (32 : ℕ)) + (min (w / (32 : ℕ)) (1 : ℕ))) + (1 : ℕ))) := by expand; /-> ⊢ w % 32 + min (w / 32) 1 + 1 = w % 32 + min (w / 32) 1 + 1 -/ with_reducible rfl
@[mk_iff] structure mixok (i : ℕ) (t : ℕ) (u : ℕ) (v : ℕ) (f : ℕ) : Prop where
  lt : (f < (8192 : ℕ))
  mix : ((f = (0 : ℕ)) ∨ (((((8192 : ℝ) - ( (Nat.cast f : ℝ))) * (xr i u)) + ((Nat.cast f : ℝ) * (xr i v))) < ((8192 : ℝ) * (xr i t))))
theorem mixok_eq (i : ℕ) (t : ℕ) (u : ℕ) (v : ℕ) (f : ℕ) : mixok_ i t u v f = 1 ↔ mixok i t u v f := by delta mixok_; /-> ⊢ (if f < 8192 then if f = 0 ∨ (8192 - ↑f) * xr i u + ↑f * xr i v < 8192 * xr i t then 1 else 0 else 0) = 1 ↔ mixok i t u v f -/ bridge [mixok_iff, ↓ite_one, lane_eq, both_eq, norm_eq, blend_eq, lazy_eq, lerp1_eq, lerp_eq, high_eq, maybe4_eq, lerp4_eq, nest_eq, age_eq, nn_eq, cell_eq, twin_eq, reach_eq]
@[mk_iff] structure cellok (L : ℕ) (t : ℕ) (w : ℕ) (f : ℕ) : Prop where
  le : ((reach w) ≤ (NN L))
  pos : ((0 : ℕ) < (AGE ((L * (32 : ℕ)) + (t % (32 : ℕ)))))
  old : (((t < (127 : ℕ)) ∧ (t ≤ (AGE ((L * (32 : ℕ)) + (w % (32 : ℕ)))))) ∨ (((255 : ℕ) ≤ (AGE ((L * (32 : ℕ)) + (w % (32 : ℕ))))) ∧ (w = (0 : ℕ)) ∧ (f = (0 : ℕ))))
  on : (((NN L) ≤ t) ∨ (((CELL ((L * (128 : ℕ)) + (min (AGE ((L * (32 : ℕ)) + (t % (32 : ℕ)))) (127 : ℕ)))) % (32 : ℕ)) = t))
  mix : (mixok (LARM L) t (AGE ((L * (32 : ℕ)) + (w % (32 : ℕ)))) (AGE ((L * (32 : ℕ)) + (((w % (32 : ℕ)) + (1 : ℕ)) % (32 : ℕ)))) (w / (32 : ℕ)))
  twin : (mixok (LARM L) (t - (1 : ℕ)) (AGE ((L * (32 : ℕ)) + (w % (32 : ℕ)))) (AGE ((L * (32 : ℕ)) + (((w % (32 : ℕ)) + (1 : ℕ)) % (32 : ℕ)))) f)
theorem cellok_eq (L : ℕ) (t : ℕ) (w : ℕ) (f : ℕ) : cellok_ L t w f = 1 ↔ cellok L t w f := by delta cellok_; bridge [cellok_iff, ↓ite_one, lane_eq, both_eq, norm_eq, blend_eq, lazy_eq, lerp1_eq, lerp_eq, high_eq, maybe4_eq, lerp4_eq, nest_eq, age_eq, nn_eq, cell_eq, twin_eq, reach_eq, ↓mixok_eq]
def xx (i : ℕ) (t : ℕ) : ℕ := (XX ((i * (256 : ℕ)) + (min t (255 : ℕ))))
theorem xx_eq (i : ℕ) (t : ℕ) : xx i t = ((XX ((i * (256 : ℕ)) + (min t (255 : ℕ))))) := by expand; /-> ⊢ XX (i * 256 + min t 255) = XX (i * 256 + min t 255) -/ with_reducible rfl
@[mk_iff] structure armok (i : ℕ) : Prop where
  ph : (((P47 : ℝ) * (bel i (255 : ℕ))) < (Nat.cast ((XMAX : ℕ) * (PH i)) : ℝ))
  lq : ((Nat.cast (LQ i) : ℝ) < ((P30 : ℝ) * (lam i)))
  bt : (((PH i) < (P29 : ℕ)) ∧ ((LQ i) < (P30 : ℕ)) ∧ (((((PH i) * ((BT i) + (DE i))) / (P30 : ℕ)) + (2 : ℕ)) ≤ ((BT i) + (GG : ℕ))))
  run : ((((RK (i * (4 : ℕ))) * (100 : ℕ)) ≤ (((84 : ℕ) + i) * (P30 : ℕ))) ∧ (((RK ((i * (4 : ℕ)) + (1 : ℕ))) * (100 : ℕ)) ≤ (((16 : ℕ) - i) * (P30 : ℕ))) ∧ (((100 : ℕ) * ((ONE : ℕ) - (GG : ℕ))) ≤ (((100 : ℕ) * (RK ((i * (4 : ℕ)) + (2 : ℕ)))) + (((16 : ℕ) - i) * (DE i)))) ∧ ((RK ((i * (4 : ℕ)) + (3 : ℕ))) < (P31 : ℕ)))
theorem armok_eq (i : ℕ) : armok_ i = 1 ↔ armok i := by delta armok_; bridge [armok_iff, ↓ite_one, lane_eq, both_eq, norm_eq, blend_eq, lazy_eq, lerp1_eq, lerp_eq, high_eq, maybe4_eq, lerp4_eq, nest_eq, age_eq, nn_eq, cell_eq, twin_eq, reach_eq, ↓mixok_eq, ↓cellok_eq, xx_eq]
abbrev bit (S : ℕ) (i : ℕ) : Prop := (((S / ((2 : ℕ) ^ i)) % (2 : ℕ)) = (1 : ℕ))
theorem bit_eq (S : ℕ) (i : ℕ) : bit S i = ((((S / ((2 : ℕ) ^ i)) % (2 : ℕ)) = (1 : ℕ))) := by expand; /-> ⊢ (S / 2 ^ i % 2 = 1) = (S / 2 ^ i % 2 = 1) -/ with_reducible rfl
theorem mexp_eq (S : ℕ) (a : ℕ) (n : ℕ) (T : ℕ) : mexp S a n T = ((if (n = (0 : ℕ)) then (if (T = (0 : ℕ)) then (-( (Nat.cast (BT a) : ℝ))) else (MM T)) else (if ((bit S (n - (1 : ℕ))) ∧ ((n - (1 : ℕ)) ≠ a)) then (((lam (n - (1 : ℕ))) * (mexp S a (n - (1 : ℕ)) (SET T (n - (1 : ℕ))))) + (((1 : ℝ) - (lam (n - (1 : ℕ)))) * (mexp S a (n - (1 : ℕ)) T))) else (mexp S a (n - (1 : ℕ)) T)))) := by refine (mexp.eq_def ..).trans ?_; /-> ⊢ (if n = 0 then if T = 0 then -↑(BT a) else MM T else if S / 2 ^ (n - 1) % 2 = 1 ∧ n - 1 ≠ a then … else mexp S a (n - 1) T) = if n = 0 then if T = 0 then -↑(BT a) else MM T else if bit S (n - 1) ∧ n - 1 ≠ a then lam (n - 1) * mexp S a (n - 1) (SET T (n - 1)) + (1 - lam (n - 1)) * mexp S a (n - 1) T else mexp S a (n - 1) T -/ bridge [lane_eq, both_eq, norm_eq, blend_eq, lazy_eq, lerp1_eq, lerp_eq, high_eq, maybe4_eq, lerp4_eq, nest_eq, age_eq, nn_eq, cell_eq, twin_eq, reach_eq, ↓mixok_eq, ↓cellok_eq, xx_eq, ↓armok_eq, bit_eq]
def mq (S : ℕ) (a : ℕ) (p : ℝ) : ℝ := ((p * ((ONE : ℝ) + (mexp S a (10 : ℕ) (SET (0 : ℕ) a)))) + (((1 : ℝ) - p) * (mexp S a (10 : ℕ) (0 : ℕ))))
theorem mq_eq (S : ℕ) (a : ℕ) (p : ℝ) : mq S a p = (((p * ((ONE : ℝ) + (mexp S a (10 : ℕ) (SET (0 : ℕ) a)))) + (((1 : ℝ) - p) * (mexp S a (10 : ℕ) (0 : ℕ))))) := by expand; /-> ⊢ … = p * (1700000000 + mexp S a 10 (SET 0 a)) + (1 - p) * mexp S a 10 0 -/ with_reducible rfl
def slot (f : ℕ) (i : ℕ) : ℕ := (SLOT ((f * (10 : ℕ)) + i))
theorem slot_eq (f : ℕ) (i : ℕ) : slot f i = ((SLOT ((f * (10 : ℕ)) + i))) := by expand; /-> ⊢ SLOT (f * 10 + i) = SLOT (f * 10 + i) -/ with_reducible rfl
def arm (f : ℕ) (m : ℕ) : ℕ := (ARM ((f * (10 : ℕ)) + m))
theorem arm_eq (f : ℕ) (m : ℕ) : arm f m = ((ARM ((f * (10 : ℕ)) + m))) := by expand; /-> ⊢ ARM (f * 10 + m) = ARM (f * 10 + m) -/ with_reducible rfl
def sarm (s : ℕ) (m : ℕ) : ℕ := (SA ((s * (10 : ℕ)) + m))
theorem sarm_eq (s : ℕ) (m : ℕ) : sarm s m = ((SA ((s * (10 : ℕ)) + m))) := by expand; /-> ⊢ SA (s * 10 + m) = SA (s * 10 + m) -/ with_reducible rfl
def nxt (f : ℕ) (m : ℕ) : ℕ := (NEXT ((f * (10 : ℕ)) + m))
theorem nxt_eq (f : ℕ) (m : ℕ) : nxt f m = ((NEXT ((f * (10 : ℕ)) + m))) := by expand; /-> ⊢ NEXT (f * 10 + m) = NEXT (f * 10 + m) -/ with_reducible rfl
def yy (i : ℕ) (t : ℕ) : ℕ := (YY ((i * (128 : ℕ)) + (min t (127 : ℕ))))
theorem yy_eq (i : ℕ) (t : ℕ) : yy i t = ((YY ((i * (128 : ℕ)) + (min t (127 : ℕ))))) := by expand; /-> ⊢ YY (i * 128 + min t 127) = YY (i * 128 + min t 127) -/ with_reducible rfl
theorem yfront_eq (f : ℕ) (d : ℕ) (z : ℕ) : yfront f d z = ((∑ k ∈ Finset.range (d + (1 : ℕ)), (yy (arm f (((9 : ℕ) - d) + k)) (if (k < (d + z)) then ((d - k) + z) else (d + (1 : ℕ)))))) := by expand; /-> ⊢ ∑ v118_ ∈ Finset.range (d + 1), YY (ARM (f * 10 + (9 - d + v118_)) * 128 + min (if v118_ < d + z then d - v118_ + z else d + 1) 127) = … -/ bridge [lane_eq, both_eq, norm_eq, blend_eq, lazy_eq, lerp1_eq, lerp_eq, high_eq, maybe4_eq, lerp4_eq, nest_eq, age_eq, nn_eq, cell_eq, twin_eq, reach_eq, ↓mixok_eq, ↓cellok_eq, xx_eq, ↓armok_eq, bit_eq, mq_eq, slot_eq, arm_eq, sarm_eq, nxt_eq, yy_eq]
theorem Y0_eq (f : ℕ) : Y0 f = ((yfront f (SD (FS f)) (0 : ℕ))) := …  -- left out, as it's much like another proof
theorem Y1_eq (f : ℕ) : Y1 f = ((yfront f (SD (FS f)) (1 : ℕ))) := …  -- left out, as it's much like another proof
def skip (m : ℕ) (k : ℕ) : ℕ := (if (k < m) then k else (k + (1 : ℕ)))
theorem skip_eq (m : ℕ) (k : ℕ) : skip m k = ((if (k < m) then k else (k + (1 : ℕ)))) := by expand; /-> ⊢ (if k < m then k else k + 1) = if k < m then k else k + 1 -/ with_reducible rfl
@[mk_iff] structure moveok (f : ℕ) (d : ℕ) (m : ℕ) (e : ℕ) (n : ℕ) (k : ℕ) : Prop where
  same : ((((k + n) < (9 : ℕ)) ∧ ((d = (6 : ℕ)) ∨ ((8 : ℕ) < (m + d)))) ∨ ((arm e k) = (arm f (skip m k))))
  old : (((8 : ℕ) < (k + n)) ∨ (((slot f (arm e k)) + n) < (10 : ℕ)))
theorem moveok_eq (f : ℕ) (d : ℕ) (m : ℕ) (e : ℕ) (n : ℕ) (k : ℕ) : moveok_ f d m e n k = 1 ↔ moveok f d m e n k := by delta moveok_; /-> ⊢ (if k + n < 9 ∧ (d = 6 ∨ 8 < m + d) ∨ ARM (e * 10 + k) = ARM (f * 10 + if k < m then k else k + 1) then if 8 < k + n ∨ SLOT (f * 10 + ARM (e * 10 + k)) + n < 10 then 1 else 0 else 0) = 1 ↔ moveok f d m e n k -/ bridge [moveok_iff, ↓ite_one, lane_eq, both_eq, norm_eq, blend_eq, lazy_eq, lerp1_eq, lerp_eq, high_eq, maybe4_eq, lerp4_eq, nest_eq, age_eq, nn_eq, cell_eq, twin_eq, reach_eq, ↓mixok_eq, ↓cellok_eq, xx_eq, ↓armok_eq, bit_eq, mq_eq, slot_eq, arm_eq, sarm_eq, nxt_eq, yy_eq, skip_eq]
@[mk_iff] structure nextok (f : ℕ) (s : ℕ) (m : ℕ) (e : ℕ) : Prop where
  arm_lt : ((arm f m) < (10 : ℕ))
  slot_lt : ((slot f m) < (10 : ℕ))
  slot_arm : ((slot f (arm f m)) = m)
  arm_slot : ((arm f (slot f m)) = m)
  same : ((((8 : ℕ) < (m + (SD s))) ∧ (m < (9 : ℕ))) ∨ ((arm f m) = (sarm s m)))
  lt : (e < (NF : ℕ))
  last : ((arm e (9 : ℕ)) = (arm f m))
  depth : ((SD (FS e)) = (min ((9 : ℕ) - m) (min ((SD s) + (1 : ℕ)) (6 : ℕ))))
  shape : (((SD s) = (6 : ℕ)) ∨ ((8 : ℕ) < (m + (SD s))) ∨ (((FS e) = (FS (nxt (FB s) m))) ∧ ((SJ (FS e)) = (SJ s)) ∧ ((SZ (FS e)) = (if (m = ((8 : ℕ) - (SD s))) then (0 : ℕ) else (SZ s)))))
  y : ((m < (4 : ℕ)) ∨ ((m + (SD s)) < (9 : ℕ)) ∨ ((((YF f) + (P24 : ℕ)) + ((SIG (SD s)) * (Y0 e))) < (((YC ((e * (7 : ℕ)) + (SD s))) * (8192 : ℕ)) + ((SIG (SD s)) * (Y1 f)))))
  move : (∀ k : ℕ, k < (9 : ℕ) → (moveok f (SD s) m e (SD (FS e)) k))
theorem nextok_eq (f : ℕ) (s : ℕ) (m : ℕ) (e : ℕ) : nextok_ f s m e = 1 ↔ nextok f s m e := by delta nextok_; bridge [nextok_iff, ↓ite_one, lane_eq, both_eq, norm_eq, blend_eq, lazy_eq, lerp1_eq, lerp_eq, high_eq, maybe4_eq, lerp4_eq, nest_eq, age_eq, nn_eq, cell_eq, twin_eq, reach_eq, ↓mixok_eq, ↓cellok_eq, xx_eq, ↓armok_eq, bit_eq, mq_eq, slot_eq, arm_eq, sarm_eq, nxt_eq, yy_eq, skip_eq, ↓moveok_eq]
@[mk_iff] structure frontok (f : ℕ) (s : ℕ) : Prop where
  lt : (s < (NS : ℕ))
  mem : (((FB s) ≤ f) ∧ (f < ((FB s) + (NO (SD s)))))
  next : (∀ m : ℕ, m < (10 : ℕ) → (nextok f s m (nxt f m)))
theorem frontok_eq (f : ℕ) (s : ℕ) : frontok_ f s = 1 ↔ frontok f s := by delta frontok_; /-> ⊢ (if s < 19720 then if FB s ≤ f ∧ f < FB s + NO (SD s) then if ∀ v169_ < 10, nextok_ f s v169_ (NEXT (f * 10 + v169_)) = 1 then 1 else 0 else 0 else 0) = 1 ↔ frontok f s -/ bridge [frontok_iff, ↓ite_one, lane_eq, both_eq, norm_eq, blend_eq, lazy_eq, lerp1_eq, lerp_eq, high_eq, maybe4_eq, lerp4_eq, nest_eq, age_eq, nn_eq, cell_eq, twin_eq, reach_eq, ↓mixok_eq, ↓cellok_eq, xx_eq, ↓armok_eq, bit_eq, mq_eq, slot_eq, arm_eq, sarm_eq, nxt_eq, yy_eq, skip_eq, ↓moveok_eq, ↓nextok_eq]
theorem NH_eq (s : ℕ) : NH s = ((((9 : ℕ) - (SD s)) - (SZ s))) := by expand; /-> ⊢ (have v173_ := SD s; have v174_ := SZ s; 9 - v173_ - v174_) = 9 - SD s - SZ s -/ bridge [lane_eq, both_eq, norm_eq, blend_eq, lazy_eq, lerp1_eq, lerp_eq, high_eq, maybe4_eq, lerp4_eq, nest_eq, age_eq, nn_eq, cell_eq, twin_eq, reach_eq, ↓mixok_eq, ↓cellok_eq, xx_eq, ↓armok_eq, bit_eq, mq_eq, slot_eq, arm_eq, sarm_eq, nxt_eq, yy_eq, skip_eq, ↓moveok_eq, ↓nextok_eq, ↓frontok_eq]
@[mk_iff] structure shapeok (s : ℕ) (d : ℕ) : Prop where
  j : ((SJ s) = (s / (1972 : ℕ)))
  d_lt : (d < (7 : ℕ))
  z : ((SZ s) < (2 : ℕ))
  root : ((d ≠ (0 : ℕ)) ∨ (s = (S0 (SJ s))))
  pos : (((0 : ℕ) < (NO d)) ∧ ((0 : ℕ) < (NZ (SJ s))))
  fronts : (∀ o : ℕ, o < (NO d) → ((((FB s) + o) < (NF : ℕ)) ∧ ((FS ((FB s) + o)) = s)))
theorem shapeok_eq (s : ℕ) (d : ℕ) : shapeok_ s d = 1 ↔ shapeok s d := by delta shapeok_; /-> ⊢ (have v175_ := SJ s; if v175_ = s / 1972 then if d < 7 then if SZ s < 2 then if d ≠ 0 ∨ s = S0 v175_ then if 0 < NO d ∧ 0 < NZ v175_ then if ∀ v180_ < NO d, FB s + v180_ < 792100 ∧ FS (FB s + v180_) = s then 1 else 0 else 0 else 0 else 0 else 0 else 0) = 1 ↔ shapeok s d -/ bridge [shapeok_iff, ↓ite_one, lane_eq, both_eq, norm_eq, blend_eq, lazy_eq, lerp1_eq, lerp_eq, high_eq, maybe4_eq, lerp4_eq, nest_eq, age_eq, nn_eq, cell_eq, twin_eq, reach_eq, ↓mixok_eq, ↓cellok_eq, xx_eq, ↓armok_eq, bit_eq, mq_eq, slot_eq, arm_eq, sarm_eq, nxt_eq, yy_eq, skip_eq, ↓moveok_eq, ↓nextok_eq, ↓frontok_eq]
def dep (B : ℕ) : ℕ := (SD (SH B))
theorem dep_eq (B : ℕ) : dep B = ((SD (SH B))) := by expand; /-> ⊢ SD (SH B) = SD (SH B) -/ with_reducible rfl
def nh (B : ℕ) : ℕ := (NH (SH B))
theorem nh_eq (B : ℕ) : nh B = ((NH (SH B))) := by expand; /-> ⊢ NH (SH B) = NH (SH B) -/ with_reducible rfl
def root (a : ℕ) : ℕ := ((S0 a) * (16 : ℕ))
theorem root_eq (a : ℕ) : root a = (((S0 a) * (16 : ℕ))) := by expand; /-> ⊢ S0 a * 16 = S0 a * 16 -/ with_reducible rfl
def li (B : ℕ) (m : ℕ) : ℕ := (LI ((B * (10 : ℕ)) + m))
theorem li_eq (B : ℕ) (m : ℕ) : li B m = ((LI ((B * (10 : ℕ)) + m))) := by expand; /-> ⊢ LI (B * 10 + m) = LI (B * 10 + m) -/ with_reducible rfl
def rad (B : ℕ) (m : ℕ) : ℕ := (RAD ((B * (10 : ℕ)) + m))
theorem rad_eq (B : ℕ) (m : ℕ) : rad B m = ((RAD ((B * (10 : ℕ)) + m))) := by expand; /-> ⊢ RAD (B * 10 + m) = RAD (B * 10 + m) -/ with_reducible rfl
def st (B : ℕ) (m : ℕ) : ℕ := (ST ((B * (11 : ℕ)) + m))
theorem st_eq (B : ℕ) (m : ℕ) : st B m = ((ST ((B * (11 : ℕ)) + m))) := by expand; /-> ⊢ ST (B * 11 + m) = ST (B * 11 + m) -/ with_reducible rfl
def dig (B : ℕ) (x : ℕ) (m : ℕ) : ℕ := ((x / (st B m)) % (rad B m))
theorem dig_eq (B : ℕ) (x : ℕ) (m : ℕ) : dig B x m = (((x / (st B m)) % (rad B m))) := by expand; /-> ⊢ x / st B m % rad B m = x / st B m % rad B m -/ with_reducible rfl
def front (B : ℕ) (x : ℕ) : ℕ := ((FB (SH B)) + (x / (st B (9 : ℕ))))
theorem front_eq (B : ℕ) (x : ℕ) : front B x = (((FB (SH B)) + (x / (st B (9 : ℕ))))) := by expand; /-> ⊢ FB (SH B) + x / st B 9 = FB (SH B) + x / st B 9 -/ with_reducible rfl
def nage (B : ℕ) (s : ℕ) (x : ℕ) (m : ℕ) : ℕ := (age (li B m) (if (m < (nh B)) then (dig B x m) else s))
theorem nage_eq (B : ℕ) (s : ℕ) (x : ℕ) (m : ℕ) : nage B s x m = ((age (li B m) (if (m < (nh B)) then (dig B x m) else s))) := by expand; /-> ⊢ age (li B m) (if m < nh B then dig B x m else s) = age (li B m) (if m < nh B then dig B x m else s) -/ with_reducible rfl
theorem cst_eq (s : ℕ) (m : ℕ) : cst s m = ((if ((2 : ℕ) < m) then (0 : ℕ) else (if ((sarm s m) = (9 : ℕ)) then (LAYER : ℕ) else (st ((BC : ℕ) + s) m)))) := by expand; /-> ⊢ (if 2 < m then 0 else if SA (s * 10 + m) = 9 then 12515328 else ST ((1932560 + s) * 11 + m)) = … -/ bridge [lane_eq, both_eq, norm_eq, blend_eq, lazy_eq, lerp1_eq, lerp_eq, high_eq, maybe4_eq, lerp4_eq, nest_eq, age_eq, nn_eq, cell_eq, twin_eq, reach_eq, ↓mixok_eq, ↓cellok_eq, xx_eq, ↓armok_eq, bit_eq, mq_eq, slot_eq, arm_eq, sarm_eq, nxt_eq, yy_eq, skip_eq, ↓moveok_eq, ↓nextok_eq, ↓frontok_eq, ↓shapeok_eq, dep_eq, nh_eq, root_eq, li_eq, rad_eq, st_eq, dig_eq, front_eq, nage_eq]
theorem tst_eq (B : ℕ) (m : ℕ) : tst B m = ((if ((BC : ℕ) ≤ (TG B)) then (cst (SH B) m) else (st (TG B) m))) := by expand; /-> ⊢ (have v283_ := TG B; if 1932560 ≤ v283_ then cst (SH B) m else ST (v283_ * 11 + m)) = … -/ bridge [lane_eq, both_eq, norm_eq, blend_eq, lazy_eq, lerp1_eq, lerp_eq, high_eq, maybe4_eq, lerp4_eq, nest_eq, age_eq, nn_eq, cell_eq, twin_eq, reach_eq, ↓mixok_eq, ↓cellok_eq, xx_eq, ↓armok_eq, bit_eq, mq_eq, slot_eq, arm_eq, sarm_eq, nxt_eq, yy_eq, skip_eq, ↓moveok_eq, ↓nextok_eq, ↓frontok_eq, ↓shapeok_eq, dep_eq, nh_eq, root_eq, li_eq, rad_eq, st_eq, dig_eq, front_eq, nage_eq]
def slices (s : ℕ) : ℕ := (((SZ s) * ((NZ (SJ s)) - (1 : ℕ))) + (1 : ℕ))
theorem slices_eq (s : ℕ) : slices s = ((((SZ s) * ((NZ (SJ s)) - (1 : ℕ))) + (1 : ℕ))) := by expand; /-> ⊢ SZ s * (NZ (SJ s) - 1) + 1 = SZ s * (NZ (SJ s) - 1) + 1 -/ with_reducible rfl
def span (k : ℕ) (n : ℕ) (m : ℕ) : ℕ := ((CO k (n + m)) - (CO k n))
theorem span_eq (k : ℕ) (n : ℕ) (m : ℕ) : span k n m = (((CO k (n + m)) - (CO k n))) := by expand; /-> ⊢ CO k (n + m) - CO k n = CO k (n + m) - CO k n -/ with_reducible rfl
def fp (P : ℕ) (e : ℕ) : ℕ := ((BR (P + e)) % (W : ℕ))
theorem fp_eq (P : ℕ) (e : ℕ) : fp P e = (((BR (P + e)) % (W : ℕ))) := by expand; /-> ⊢ BR (P + e) % 4294967296 = BR (P + e) % 4294967296 -/ with_reducible rfl
def fld (B : ℕ) (e : ℕ) : ℕ := (fp (B * (22 : ℕ)) e)
theorem fld_eq (B : ℕ) (e : ℕ) : fld B e = ((fp (B * (22 : ℕ)) e)) := by expand; /-> ⊢ fp (B * 22) e = fp (B * 22) e -/ with_reducible rfl
theorem gw_eq (B : ℕ) (e : ℕ) : gw B e = ((if (e = (0 : ℕ)) then ((fld B (0 : ℕ)) + ((B * (22 : ℕ)) * (W : ℕ))) else ((fld B (1 : ℕ)) + ((BR ((B * (22 : ℕ)) + (2 : ℕ))) * (P26 : ℕ))))) := by expand; bridge [lane_eq, both_eq, norm_eq, blend_eq, lazy_eq, lerp1_eq, lerp_eq, high_eq, maybe4_eq, lerp4_eq, nest_eq, age_eq, nn_eq, cell_eq, twin_eq, reach_eq, ↓mixok_eq, ↓cellok_eq, xx_eq, ↓armok_eq, bit_eq, mq_eq, slot_eq, arm_eq, sarm_eq, nxt_eq, yy_eq, skip_eq, ↓moveok_eq, ↓nextok_eq, ↓frontok_eq, ↓shapeok_eq, dep_eq, nh_eq, root_eq, li_eq, rad_eq, st_eq, dig_eq, front_eq, nage_eq, slices_eq, span_eq, fp_eq, fld_eq]
opaque grid_seal : {fn : ∀ (u : ℕ) (v : ℕ) (i : ℕ) (f : ℕ → ℕ → ℕ → ℕ), ℕ // ∀ (u : ℕ) (v : ℕ) (i : ℕ) (f : ℕ → ℕ → ℕ → ℕ), fn u v i f = (let x := ((min (i - (u % (W : ℕ))) (v % (P26 : ℕ))) * (v / (P26 : ℕ))); (f (u / (W : ℕ)) (x / (P37 : ℕ)) (((x % (P37 : ℕ)) * ((fp (u / (W : ℕ)) (3 : ℕ)) % (65536 : ℕ))) / (P37 : ℕ))))} := ⟨_, fun u v i f => rfl⟩
@[irreducible] def grid := grid_seal.1
theorem grid_eq (u : ℕ) (v : ℕ) (i : ℕ) (f : ℕ → ℕ → ℕ → ℕ) : grid u v i f = (let x := ((min (i - (u % (W : ℕ))) (v % (P26 : ℕ))) * (v / (P26 : ℕ))); (f (u / (W : ℕ)) (x / (P37 : ℕ)) (((x % (P37 : ℕ)) * ((fp (u / (W : ℕ)) (3 : ℕ)) % (65536 : ℕ))) / (P37 : ℕ)))) := by delta grid; exact grid_seal.2 u v i f
opaque tiled_seal : {fn : ∀ (T : ℕ → ℕ) (i : ℕ) (f : ℕ → ℕ → ℕ → ℕ), ℕ // ∀ (T : ℕ → ℕ) (i : ℕ) (f : ℕ → ℕ → ℕ → ℕ), fn T i f = ((grid (T ((i / (64 : ℕ)) * (2 : ℕ))) (T (((i / (64 : ℕ)) * (2 : ℕ)) + (1 : ℕ))) i f))} := ⟨_, fun T i f => rfl⟩
@[irreducible] def tiled := tiled_seal.1
theorem tiled_eq (T : ℕ → ℕ) (i : ℕ) (f : ℕ → ℕ → ℕ → ℕ) : tiled T i f = ((grid (T ((i / (64 : ℕ)) * (2 : ℕ))) (T (((i / (64 : ℕ)) * (2 : ℕ)) + (1 : ℕ))) i f)) := by delta tiled; /-> ⊢ ↑tiled_seal T i f = grid (T (i / 64 * 2)) (T (i / 64 * 2 + 1)) i f -/ exact tiled_seal.2 T i f
opaque record_seal : {fn : ∀ (B : ℕ) (y : ℕ) (n : ℕ) (m : ℕ) (lo : ℕ → ℕ → ℕ → ℕ) (z : ℕ → ℕ → ℕ → ℕ) (hi : ℕ → ℕ → ℕ → ℕ), ℕ // ∀ (B : ℕ) (y : ℕ) (n : ℕ) (m : ℕ) (lo : ℕ → ℕ → ℕ → ℕ) (z : ℕ → ℕ → ℕ → ℕ) (hi : ℕ → ℕ → ℕ → ℕ), fn B y n m lo z hi = (let u := (y - (fld B (4 : ℕ))); let v := (y - (fld B (5 : ℕ))); let w := (y - (fld B (6 : ℕ))); (if (y < (fld B (5 : ℕ))) then (lo B (u / n) (u % n)) else (if (y < (fld B (6 : ℕ))) then (z B (v / (4 : ℕ)) (v % (4 : ℕ))) else (if (((w / m) * (st B (3 : ℕ))) < (st B (10 : ℕ))) then (hi B ((w / m) * (st B (3 : ℕ))) (w % m)) else (0 : ℕ)))))} := ⟨_, fun B y n m lo z hi => rfl⟩
@[irreducible] def record := record_seal.1
theorem record_eq (B : ℕ) (y : ℕ) (n : ℕ) (m : ℕ) (lo : ℕ → ℕ → ℕ → ℕ) (z : ℕ → ℕ → ℕ → ℕ) (hi : ℕ → ℕ → ℕ → ℕ) : record B y n m lo z hi = (let u := (y - (fld B (4 : ℕ))); let v := (y - (fld B (5 : ℕ))); let w := (y - (fld B (6 : ℕ))); (if (y < (fld B (5 : ℕ))) then (lo B (u / n) (u % n)) else (if (y < (fld B (6 : ℕ))) then (z B (v / (4 : ℕ)) (v % (4 : ℕ))) else (if (((w / m) * (st B (3 : ℕ))) < (st B (10 : ℕ))) then (hi B ((w / m) * (st B (3 : ℕ))) (w % m)) else (0 : ℕ))))) := by delta record; exact record_seal.2 B y n m lo z hi
opaque lo_seal : {fn : ∀ (R : ℕ → ℕ) (P : ℕ) (n : ℕ) (c : ℕ) (e : ℕ), ℕ // ∀ (R : ℕ → ℕ) (P : ℕ) (n : ℕ) (c : ℕ) (e : ℕ), fn R P n c e = ((R (((fp P (4 : ℕ)) + (c * n)) + e)))} := ⟨_, fun R P n c e => rfl⟩
@[irreducible] def lo := lo_seal.1
theorem lo_eq (R : ℕ → ℕ) (P : ℕ) (n : ℕ) (c : ℕ) (e : ℕ) : lo R P n c e = ((R (((fp P (4 : ℕ)) + (c * n)) + e))) := by delta lo; /-> ⊢ ↑lo_seal R P n c e = R (fp P 4 + c * n + e) -/ exact lo_seal.2 R P n c e
opaque zs_seal : {fn : ∀ (R : ℕ → ℕ) (P : ℕ) (s : ℕ) (e : ℕ), ℕ // ∀ (R : ℕ → ℕ) (P : ℕ) (s : ℕ) (e : ℕ), fn R P s e = ((R (((fp P (5 : ℕ)) + ((s % (256 : ℕ)) * (4 : ℕ))) + e)))} := ⟨_, fun R P s e => rfl⟩
@[irreducible] def zs := zs_seal.1
theorem zs_eq (R : ℕ → ℕ) (P : ℕ) (s : ℕ) (e : ℕ) : zs R P s e = ((R (((fp P (5 : ℕ)) + ((s % (256 : ℕ)) * (4 : ℕ))) + e))) := by delta zs; /-> ⊢ ↑zs_seal R P s e = R (fp P 5 + s % 256 * 4 + e) -/ exact zs_seal.2 R P s e
opaque hi_seal : {fn : ∀ (R : ℕ → ℕ) (P : ℕ) (n : ℕ) (q : ℕ) (e : ℕ), ℕ // ∀ (R : ℕ → ℕ) (P : ℕ) (n : ℕ) (q : ℕ) (e : ℕ), fn R P n q e = ((R (((fp P (6 : ℕ)) + (q * n)) + e)))} := ⟨_, fun R P n q e => rfl⟩
@[irreducible] def hi := hi_seal.1
theorem hi_eq (R : ℕ → ℕ) (P : ℕ) (n : ℕ) (q : ℕ) (e : ℕ) : hi R P n q e = ((R (((fp P (6 : ℕ)) + (q * n)) + e))) := by delta hi; /-> ⊢ ↑hi_seal R P n q e = R (fp P 6 + q * n + e) -/ exact hi_seal.2 R P n q e
@[mk_iff] structure owns (B : ℕ) (o : ℕ) (p : ℕ) (n : ℕ) : Prop where
  fits : (((p % (64 : ℕ)) = (0 : ℕ)) ∧ ((p + n) < (P30 : ℕ)))
  chunks : (∀ e : ℕ, e < ((n + (63 : ℕ)) / (64 : ℕ)) → ((chunk ((o + (p / (64 : ℕ))) + e)) = B))
theorem owns_eq (B : ℕ) (o : ℕ) (p : ℕ) (n : ℕ) : owns_ B o p n = 1 ↔ owns B o p n := by delta owns_; /-> ⊢ (if p % 64 = 0 ∧ p + n < 1073741824 then if ∀ v372_ < (n + 63) / 64, chunk (o + p / 64 + v372_) = B then 1 else 0 else 0) = 1 ↔ owns B o p n -/ bridge [owns_iff, ↓ite_one, lane_eq, both_eq, norm_eq, blend_eq, lazy_eq, lerp1_eq, lerp_eq, high_eq, maybe4_eq, lerp4_eq, nest_eq, age_eq, nn_eq, cell_eq, twin_eq, reach_eq, ↓mixok_eq, ↓cellok_eq, xx_eq, ↓armok_eq, bit_eq, mq_eq, slot_eq, arm_eq, sarm_eq, nxt_eq, yy_eq, skip_eq, ↓moveok_eq, ↓nextok_eq, ↓frontok_eq, ↓shapeok_eq, dep_eq, nh_eq, root_eq, li_eq, rad_eq, st_eq, dig_eq, front_eq, nage_eq, slices_eq, span_eq, fp_eq, fld_eq, grid_eq, tiled_eq, record_eq, lo_eq, zs_eq, hi_eq]
@[mk_iff] structure boxok (B : ℕ) (s : ℕ) (w : ℕ) : Prop where
  strides : (((st B (0 : ℕ)) = (1 : ℕ)) ∧ (∀ m : ℕ, m < (10 : ℕ) → (((0 : ℕ) < (rad B m)) ∧ ((st B (m + (1 : ℕ))) = ((st B m) * (rad B m))))))
  orders : ((rad B (9 : ℕ)) = (NO (SD s)))
  data : (owns B (origin B (0 : ℕ)) (fld B (0 : ℕ)) (st B (10 : ℕ)))
  recs : (owns B (origin B (1 : ℕ)) (fld B (4 : ℕ)) (((w * (LW B)) + ((slices s) * (4 : ℕ))) + (((st B (10 : ℕ)) / w) * (HW B))))
  grid : ((((fld B (1 : ℕ)) + (1 : ℕ)) = (st B (10 : ℕ))) ∧ ((fld B (1 : ℕ)) < (P26 : ℕ)) ∧ (((fld B (3 : ℕ)) % (65536 : ℕ)) = w) ∧ ((P37 : ℕ) ≤ ((BR ((B * (22 : ℕ)) + (2 : ℕ))) * w)) ∧ (((((BR ((B * (22 : ℕ)) + (2 : ℕ))) * w) - (P37 : ℕ)) * (st B (10 : ℕ))) < (P37 : ℕ)))
  starts : (((fld B (5 : ℕ)) = ((fld B (4 : ℕ)) + (w * (LW B)))) ∧ ((fld B (6 : ℕ)) = ((fld B (5 : ℕ)) + ((slices s) * (4 : ℕ)))) ∧ ((slices s) < (33 : ℕ)))
  links : (∀ m : ℕ, m < (8 : ℕ) → ((fld B (m + (8 : ℕ))) = (tst B m)))
  z : ((fld B (16 : ℕ)) = (tst B (NH s)))
  small : (((∑ m ∈ Finset.range (8 : ℕ), ((32 : ℕ) * (tst B m))) < (P30 : ℕ)) ∧ (((fld (TG B) (0 : ℕ)) + ((NO (SD s)) * (st (TG B) (9 : ℕ)))) < (P30 : ℕ)))
  arm : (((fld B (19 : ℕ)) = (PH (sarm s (9 : ℕ)))) ∧ (((fld B (20 : ℕ)) % (P30 : ℕ)) = (LQ (sarm s (9 : ℕ)))) ∧ ((BR ((B * (22 : ℕ)) + (21 : ℕ))) = (DE (sarm s (9 : ℕ)))))
  shifts : (∀ m : ℕ, m < (10 : ℕ) → (((li B m) % (64 : ℕ)) < (60 : ℕ)))
theorem boxok_eq (B : ℕ) (s : ℕ) (w : ℕ) : boxok_ B s w = 1 ↔ boxok B s w := …  -- left out, as it's much like another proof
@[mk_iff] structure kind (B : ℕ) (s : ℕ) (l : ℕ) (h : ℕ) (o : ℕ) (r : ℕ) : Prop where
  live : ((B < (NB : ℕ)) ∧ ((LIVE B) ≠ (0 : ℕ)) ∧ ((SH B) = s))
  lw : ((LW B) = l)
  hw : ((HW B) = h)
  data : ((origin B (0 : ℕ)) = o)
  recs : ((origin B (1 : ℕ)) = r)
theorem kind_eq (B : ℕ) (s : ℕ) (l : ℕ) (h : ℕ) (o : ℕ) (r : ℕ) : kind_ B s l h o r = 1 ↔ kind B s l h o r := by delta kind_; /-> ⊢ (if B < 1952280 ∧ LIVE B ≠ 0 ∧ SH B = s then if LW B = l then if HW B = h then if origin B 0 = o then if origin B 1 = r then 1 else 0 else 0 else 0 else 0 else 0) = 1 ↔ kind B s l h o r -/ bridge [kind_iff, ↓ite_one, lane_eq, both_eq, norm_eq, blend_eq, lazy_eq, lerp1_eq, lerp_eq, high_eq, maybe4_eq, lerp4_eq, nest_eq, age_eq, nn_eq, cell_eq, twin_eq, reach_eq, ↓mixok_eq, ↓cellok_eq, xx_eq, ↓armok_eq, bit_eq, mq_eq, slot_eq, arm_eq, sarm_eq, nxt_eq, yy_eq, skip_eq, ↓moveok_eq, ↓nextok_eq, ↓frontok_eq, ↓shapeok_eq, dep_eq, nh_eq, root_eq, li_eq, rad_eq, st_eq, dig_eq, front_eq, nage_eq, slices_eq, span_eq, fp_eq, fld_eq, grid_eq, tiled_eq, record_eq, lo_eq, zs_eq, hi_eq, ↓owns_eq, ↓boxok_eq]
abbrev listok (V : ℕ) (i : ℕ) : Prop := (((V / (64 : ℕ)) < (NL : ℕ)) ∧ ((LARM (V / (64 : ℕ))) = i) ∧ (i < (10 : ℕ)))
theorem listok_eq (V : ℕ) (i : ℕ) : listok V i = ((((V / (64 : ℕ)) < (NL : ℕ)) ∧ ((LARM (V / (64 : ℕ))) = i) ∧ (i < (10 : ℕ)))) := by expand; /-> ⊢ (V / 64 < 6690 ∧ LARM (V / 64) = i ∧ i < 10) = (V / 64 < 6690 ∧ LARM (V / 64) = i ∧ i < 10) -/ with_reducible rfl
@[mk_iff] structure lists (B : ℕ) (s : ℕ) : Prop where
  ok : (∀ m : ℕ, m < ((9 : ℕ) - (SD s)) → (listok (li B m) (sarm s m)))
theorem lists_eq (B : ℕ) (s : ℕ) : lists_ B s = 1 ↔ lists B s := by delta lists_; /-> ⊢ (have v444_ := SD s; if ∀ v445_ < 9 - v444_, LI (B * 10 + v445_) / 64 < 6690 ∧ LARM (LI (B * 10 + v445_) / 64) = SA (s * 10 + v445_) ∧ SA (s * 10 + v445_) < 10 then 1 else 0) = 1 ↔ lists B s -/ bridge [lists_iff, ↓ite_one, lane_eq, both_eq, norm_eq, blend_eq, lazy_eq, lerp1_eq, lerp_eq, high_eq, maybe4_eq, lerp4_eq, nest_eq, age_eq, nn_eq, cell_eq, twin_eq, reach_eq, ↓mixok_eq, ↓cellok_eq, xx_eq, ↓armok_eq, bit_eq, mq_eq, slot_eq, arm_eq, sarm_eq, nxt_eq, yy_eq, skip_eq, ↓moveok_eq, ↓nextok_eq, ↓frontok_eq, ↓shapeok_eq, dep_eq, nh_eq, root_eq, li_eq, rad_eq, st_eq, dig_eq, front_eq, nage_eq, slices_eq, span_eq, fp_eq, fld_eq, grid_eq, tiled_eq, record_eq, lo_eq, zs_eq, hi_eq, ↓owns_eq, ↓boxok_eq, ↓kind_eq, listok_eq]
@[mk_iff] structure cubeok (B : ℕ) (M : ℕ) (t : ℕ) : Prop where
  tg : ((TG B) = M)
  strides : (((st M (1 : ℕ)) = ((fld B (17 : ℕ)) + (1 : ℕ))) ∧ ((st M (2 : ℕ)) = (((fld B (17 : ℕ)) + (fld B (18 : ℕ))) + (2 : ℕ))))
  cells : (∀ m : ℕ, m < (3 : ℕ) → (∀ c : ℕ, c < (32 : ℕ) → ((((cell (li M m) ((age (li B m) c) + t)) % (32 : ℕ)) + (2 : ℕ)) ≤ (min (nn (li M m)) ((rad M m) * (if (m = (0 : ℕ)) then (2 : ℕ) else (1 : ℕ)))))))
theorem cubeok_eq (B : ℕ) (M : ℕ) (t : ℕ) : cubeok_ B M t = 1 ↔ cubeok B M t := by delta cubeok_; bridge [cubeok_iff, ↓ite_one, lane_eq, both_eq, norm_eq, blend_eq, lazy_eq, lerp1_eq, lerp_eq, high_eq, maybe4_eq, lerp4_eq, nest_eq, age_eq, nn_eq, cell_eq, twin_eq, reach_eq, ↓mixok_eq, ↓cellok_eq, xx_eq, ↓armok_eq, bit_eq, mq_eq, slot_eq, arm_eq, sarm_eq, nxt_eq, yy_eq, skip_eq, ↓moveok_eq, ↓nextok_eq, ↓frontok_eq, ↓shapeok_eq, dep_eq, nh_eq, root_eq, li_eq, rad_eq, st_eq, dig_eq, front_eq, nage_eq, slices_eq, span_eq, fp_eq, fld_eq, grid_eq, tiled_eq, record_eq, lo_eq, zs_eq, hi_eq, ↓owns_eq, ↓boxok_eq, ↓kind_eq, listok_eq, ↓lists_eq]
@[mk_iff] structure rowok (B : ℕ) (R : ℕ) (M : ℕ) (m : ℕ) : Prop where
  low : (((2 : ℕ) < m) ∨ (((li R m) = (li M m)) ∧ ((rad R m) ≤ (rad M m))))
  same : ((m < (3 : ℕ)) ∨ (((li R m) = (li B m)) ∧ ((rad R m) = (rad B m))))
  cells : ((m < (3 : ℕ)) ∨ ((8 : ℕ) < (m + (dep B))) ∨ (∀ b : ℕ, b < (2 : ℕ) → (∀ c : ℕ, c < (32 : ℕ) → ((reach (cell (li M m) ((age (li B m) c) + (b + (1 : ℕ))))) ≤ (rad M m)))))
theorem rowok_eq (B : ℕ) (R : ℕ) (M : ℕ) (m : ℕ) : rowok_ B R M m = 1 ↔ rowok B R M m := by delta rowok_; bridge [rowok_iff, ↓ite_one, lane_eq, both_eq, norm_eq, blend_eq, lazy_eq, lerp1_eq, lerp_eq, high_eq, maybe4_eq, lerp4_eq, nest_eq, age_eq, nn_eq, cell_eq, twin_eq, reach_eq, ↓mixok_eq, ↓cellok_eq, xx_eq, ↓armok_eq, bit_eq, mq_eq, slot_eq, arm_eq, sarm_eq, nxt_eq, yy_eq, skip_eq, ↓moveok_eq, ↓nextok_eq, ↓frontok_eq, ↓shapeok_eq, dep_eq, nh_eq, root_eq, li_eq, rad_eq, st_eq, dig_eq, front_eq, nage_eq, slices_eq, span_eq, fp_eq, fld_eq, grid_eq, tiled_eq, record_eq, lo_eq, zs_eq, hi_eq, ↓owns_eq, ↓boxok_eq, ↓kind_eq, listok_eq, ↓lists_eq, ↓cubeok_eq]
@[mk_iff] structure midok (B : ℕ) (s : ℕ) (R : ℕ) (M : ℕ) : Prop where
  row : (kind R s (1 : ℕ) (12 : ℕ) (CO (2 : ℕ) (((SJ s) * (14 : ℕ)) + ((SZ s) * (7 : ℕ)))) (CO (3 : ℕ) ((SJ s) * (14 : ℕ))))
  src : (kind M s (1 : ℕ) (1 : ℕ) (CO (6 : ℕ) ((SJ s) * (14 : ℕ))) (CO (7 : ℕ) ((SJ s) * (14 : ℕ))))
  tg : (((TG R) = M) ∧ (M < (BC : ℕ)))
  cube : (cubeok B R (2 : ℕ))
  slots : (∀ m : ℕ, m < (10 : ℕ) → (rowok B R M m))
theorem midok_eq (B : ℕ) (s : ℕ) (R : ℕ) (M : ℕ) : midok_ B s R M = 1 ↔ midok B s R M := by delta midok_; /-> ⊢ (have v487_ := SJ s; have v488_ := SZ s; have v489_ := CO 2 (v487_ * 14 + v488_ * 7); have v490_ := CO 3 (v487_ * 14); if kind_ R s 1 12 v489_ v490_ = 1 then if kind_ M s 1 1 (CO 6 (v487_ * 14)) (CO 7 (v487_ * 14)) = 1 then if TG R = M ∧ M < 1932560 then if cubeok_ B R 2 = 1 then if ∀ v494_ < 10, rowok_ B R M v494_ = 1 then 1 else 0 else 0 else 0 else 0 else 0) = 1 ↔ midok B s R M -/ bridge [midok_iff, ↓ite_one, lane_eq, both_eq, norm_eq, blend_eq, lazy_eq, lerp1_eq, lerp_eq, high_eq, maybe4_eq, lerp4_eq, nest_eq, age_eq, nn_eq, cell_eq, twin_eq, reach_eq, ↓mixok_eq, ↓cellok_eq, xx_eq, ↓armok_eq, bit_eq, mq_eq, slot_eq, arm_eq, sarm_eq, nxt_eq, yy_eq, skip_eq, ↓moveok_eq, ↓nextok_eq, ↓frontok_eq, ↓shapeok_eq, dep_eq, nh_eq, root_eq, li_eq, rad_eq, st_eq, dig_eq, front_eq, nage_eq, slices_eq, span_eq, fp_eq, fld_eq, grid_eq, tiled_eq, record_eq, lo_eq, zs_eq, hi_eq, ↓owns_eq, ↓boxok_eq, ↓kind_eq, listok_eq, ↓lists_eq, ↓cubeok_eq, ↓rowok_eq]
def cand (h : ℕ) (n : ℕ) : ℕ := (if (n = (4 : ℕ)) then h else (((BE : ℕ) + (h * (4 : ℕ))) + ((3 : ℕ) - n)))
theorem cand_eq (h : ℕ) (n : ℕ) : cand h n = ((if (n = (4 : ℕ)) then h else (((BE : ℕ) + (h * (4 : ℕ))) + ((3 : ℕ) - n)))) := by expand; /-> ⊢ (if n = 4 then h else 631040 + h * 4 + (3 - n)) = if n = 4 then h else 631040 + h * 4 + (3 - n) -/ with_reducible rfl
def nlo (m : ℕ) : ℕ := (if (m < (3 : ℕ)) then (2 : ℕ) else (3 : ℕ))
theorem nlo_eq (m : ℕ) : nlo m = ((if (m < (3 : ℕ)) then (2 : ℕ) else (3 : ℕ))) := by expand; /-> ⊢ (if m < 3 then 2 else 3) = if m < 3 then 2 else 3 -/ with_reducible rfl
def stage (s : ℕ) : ℕ := (((SJ s) * (14 : ℕ)) + (((SZ s) * (7 : ℕ)) + (SD s)))
theorem stage_eq (s : ℕ) : stage s = ((((SJ s) * (14 : ℕ)) + (((SZ s) * (7 : ℕ)) + (SD s)))) := by expand; /-> ⊢ SJ s * 14 + (SZ s * 7 + SD s) = SJ s * 14 + (SZ s * 7 + SD s) -/ with_reducible rfl
@[mk_iff] structure candok (B : ℕ) (m : ℕ) (C : ℕ) : Prop where
  low : (∀ k : ℕ, k < (nlo m) → (((li C k) = ((li B (skip m k)) + (1 : ℕ))) ∧ ((rad C k) = (rad B (skip m k)))))
  z : (((SZ (SH C)) = (0 : ℕ)) ∨ ((li C (nh C)) = ((li B (nh B)) + (1 : ℕ))))
theorem candok_eq (B : ℕ) (m : ℕ) (C : ℕ) : candok_ B m C = 1 ↔ candok B m C := by delta candok_; /-> ⊢ (have v495_ := if m < 3 then 2 else 3; if ∀ v496_ < v495_, LI (C * 10 + v496_) = LI (B * 10 + if v496_ < m then v496_ else v496_ + 1) + 1 ∧ RAD (C * 10 + v496_) = RAD (B * 10 + if v496_ < m then v496_ else v496_ + 1) then if SZ (SH C) = 0 ∨ LI (C * 10 + NH (SH C)) = LI (B * 10 + NH (SH B)) + 1 then 1 else 0 else 0) = 1 ↔ candok B m C -/ bridge [candok_iff, ↓ite_one, lane_eq, both_eq, norm_eq, blend_eq, lazy_eq, lerp1_eq, lerp_eq, high_eq, maybe4_eq, lerp4_eq, nest_eq, age_eq, nn_eq, cell_eq, twin_eq, reach_eq, ↓mixok_eq, ↓cellok_eq, xx_eq, ↓armok_eq, bit_eq, mq_eq, slot_eq, arm_eq, sarm_eq, nxt_eq, yy_eq, skip_eq, ↓moveok_eq, ↓nextok_eq, ↓frontok_eq, ↓shapeok_eq, dep_eq, nh_eq, root_eq, li_eq, rad_eq, st_eq, dig_eq, front_eq, nage_eq, slices_eq, span_eq, fp_eq, fld_eq, grid_eq, tiled_eq, record_eq, lo_eq, zs_eq, hi_eq, ↓owns_eq, ↓boxok_eq, ↓kind_eq, listok_eq, ↓lists_eq, ↓cubeok_eq, ↓rowok_eq, ↓midok_eq, cand_eq, nlo_eq, stage_eq]
@[mk_iff] structure addedok (B : ℕ) (s : ℕ) (C : ℕ) : Prop where
  box : (kind C s (4 : ℕ) ((NH s) - (2 : ℕ)) (CO (4 : ℕ) (stage s)) (CO (5 : ℕ) ((SJ s) * (14 : ℕ))))
  tg : (((TG C) = B) ∧ ((SD s) < (6 : ℕ)) ∧ ((fld C (7 : ℕ)) = ((fld C (0 : ℕ)) + (P30 : ℕ))))
  z : ((li C (NH s)) = (li B (NH s)))
theorem addedok_eq (B : ℕ) (s : ℕ) (C : ℕ) : addedok_ B s C = 1 ↔ addedok B s C := by delta addedok_; bridge [addedok_iff, ↓ite_one, lane_eq, both_eq, norm_eq, blend_eq, lazy_eq, lerp1_eq, lerp_eq, high_eq, maybe4_eq, lerp4_eq, nest_eq, age_eq, nn_eq, cell_eq, twin_eq, reach_eq, ↓mixok_eq, ↓cellok_eq, xx_eq, ↓armok_eq, bit_eq, mq_eq, slot_eq, arm_eq, sarm_eq, nxt_eq, yy_eq, skip_eq, ↓moveok_eq, ↓nextok_eq, ↓frontok_eq, ↓shapeok_eq, dep_eq, nh_eq, root_eq, li_eq, rad_eq, st_eq, dig_eq, front_eq, nage_eq, slices_eq, span_eq, fp_eq, fld_eq, grid_eq, tiled_eq, record_eq, lo_eq, zs_eq, hi_eq, ↓owns_eq, ↓boxok_eq, ↓kind_eq, listok_eq, ↓lists_eq, ↓cubeok_eq, ↓rowok_eq, ↓midok_eq, cand_eq, nlo_eq, stage_eq, ↓candok_eq]
@[mk_iff] structure groupok (B : ℕ) (s : ℕ) (d : ℕ) : Prop where
  box : (kind B s (if ((d % (6 : ℕ)) = (0 : ℕ)) then (8 : ℕ) else (16 : ℕ)) (if (d = (0 : ℕ)) then (16 : ℕ) else (if (d = (6 : ℕ)) then (1 : ℕ) else ((11 : ℕ) - d))) (if (d = (0 : ℕ)) then (PT B) else (CO (0 : ℕ) (stage s))) (CO (1 : ℕ) ((SJ s) * (14 : ℕ))))
  ls : (lists B s)
  old : (∀ m : ℕ, m < ((9 : ℕ) - d) → (d ≤ ((li B m) % (64 : ℕ))))
  full : (∀ m : ℕ, m < (NH s) → ((nn (li B m)) ≤ (rad B m)))
  z : (((SZ s) = (0 : ℕ)) ∨ ((nn (li B (NH s))) ≤ (slices s)))
  tops : (((span (0 : ℕ) (stage s) (1 : ℕ)) ≤ (P24 : ℕ)) ∧ (((fld B (6 : ℕ)) + (((st B (10 : ℕ)) / (st B (3 : ℕ))) * (HW B))) ≤ (NRU : ℕ)))
  main : (((P31 : ℕ) ≤ (fld B (7 : ℕ))) ∨ (((fld B (7 : ℕ)) = (fld B (0 : ℕ))) ∧ ((d = (0 : ℕ)) ∨ (((fld B (0 : ℕ)) + (st B (10 : ℕ))) < ((span (0 : ℕ) (stage s) (1 : ℕ)) * (64 : ℕ))))))
  mid : (((d % (6 : ℕ)) = (0 : ℕ)) ∨ (midok B s ((NG : ℕ) + B) ((BF : ℕ) + s)))
  tg : (((d ≠ (0 : ℕ)) ∨ ((TG B) = (B + (1 : ℕ)))) ∧ ((d ≠ (6 : ℕ)) ∨ ((TG B) = ((BC : ℕ) + s))))
  more : (∀ n : ℕ, n < (4 : ℕ) → (((P31 : ℕ) ≤ (fld (cand B n) (7 : ℕ))) ∨ (addedok B s (cand B n))))
  kids : ((d = (6 : ℕ)) ∨ (∀ m : ℕ, m < ((9 : ℕ) - d) → (∀ n : ℕ, n < (5 : ℕ) → (((P31 : ℕ) ≤ (fld (cand (((FS (nxt (FB s) m)) * (16 : ℕ)) + (B % (16 : ℕ))) n) (7 : ℕ))) ∨ (candok B m (cand (((FS (nxt (FB s) m)) * (16 : ℕ)) + (B % (16 : ℕ))) n))))))
theorem groupok_eq (B : ℕ) (s : ℕ) (d : ℕ) : groupok_ B s d = 1 ↔ groupok B s d := …  -- left out, as it's much like another proof
@[mk_iff] structure rootok (j : ℕ) (f : ℕ) : Prop where
  lt : (f < (NF : ℕ))
  fs : ((FS f) = (S0 j))
  d : ((SD (FS f)) = (0 : ℕ))
  sj : ((SJ (FS f)) = j)
  z : ((SZ (FS f)) = (1 : ℕ))
  last : ((arm f (9 : ℕ)) = j)
  sizes : (((NH (FS f)) = (8 : ℕ)) ∧ ((slices (FS f)) = (NZ j)) ∧ ((NO (0 : ℕ)) = (1 : ℕ)))
  base : (∀ p : ℕ, p < (16 : ℕ) → ((fld ((root j) + p) (0 : ℕ)) = (0 : ℕ)))
  lanes : (∀ p : ℕ, p < (14 : ℕ) → ((li ((root j) + (p + (1 : ℕ))) (8 : ℕ)) = ((li ((root j) + p) (8 : ℕ)) + (2 : ℕ))))
theorem rootok_eq (j : ℕ) (f : ℕ) : rootok_ j f = 1 ↔ rootok j f := by delta rootok_; bridge [rootok_iff, ↓ite_one, lane_eq, both_eq, norm_eq, blend_eq, lazy_eq, lerp1_eq, lerp_eq, high_eq, maybe4_eq, lerp4_eq, nest_eq, age_eq, nn_eq, cell_eq, twin_eq, reach_eq, ↓mixok_eq, ↓cellok_eq, xx_eq, ↓armok_eq, bit_eq, mq_eq, slot_eq, arm_eq, sarm_eq, nxt_eq, yy_eq, skip_eq, ↓moveok_eq, ↓nextok_eq, ↓frontok_eq, ↓shapeok_eq, dep_eq, nh_eq, root_eq, li_eq, rad_eq, st_eq, dig_eq, front_eq, nage_eq, slices_eq, span_eq, fp_eq, fld_eq, grid_eq, tiled_eq, record_eq, lo_eq, zs_eq, hi_eq, ↓owns_eq, ↓boxok_eq, ↓kind_eq, listok_eq, ↓lists_eq, ↓cubeok_eq, ↓rowok_eq, ↓midok_eq, cand_eq, nlo_eq, stage_eq, ↓candok_eq, ↓addedok_eq, ↓groupok_eq]
def dot (u : ℕ) (v : ℕ) : ℕ := (((FT (u + (8 : ℕ))) + (FT (v + (4 : ℕ)))) + (∑ r ∈ Finset.range (8 : ℕ), ((FT (u + r)) * (lane (r % (2 : ℕ)) (FT (v + (r / (2 : ℕ))))))))
theorem dot_eq (u : ℕ) (v : ℕ) : dot u v = ((((FT (u + (8 : ℕ))) + (FT (v + (4 : ℕ)))) + (∑ r ∈ Finset.range (8 : ℕ), ((FT (u + r)) * (lane (r % (2 : ℕ)) (FT (v + (r / (2 : ℕ))))))))) := by expand; with_reducible rfl
opaque lowrank_seal : {fn : ∀ (x : ℕ) (z : ℕ) (y : ℕ), ℕ // ∀ (x : ℕ) (z : ℕ) (y : ℕ), fn x z y = (let n := (min (x % (256 : ℕ)) (y % (256 : ℕ))); let u := (((x % (W : ℕ)) / (256 : ℕ)) * (5 : ℕ)); let v := (((y % (W : ℕ)) / (256 : ℕ)) * (5 : ℕ)); let f := (fun k : ℕ => (dot ((u % (W : ℕ)) + ((k % (W : ℕ)) * (10 : ℕ))) ((v % (W : ℕ)) + ((k % (W : ℕ)) * (10 : ℕ))))); let c := ((FT ((u + (n * (10 : ℕ))) - (1 : ℕ))) - (y / (W : ℕ))); let t := (∑ k ∈ Finset.range n, (f k)); (((((t % (W : ℕ)) + (x / (W : ℕ))) - c) / (1024 : ℕ)) + (((((t / (W : ℕ)) + (z / (W : ℕ))) - c) / (1024 : ℕ)) * (W : ℕ))))} := ⟨_, fun x z y => rfl⟩
@[irreducible] def lowrank := lowrank_seal.1
theorem lowrank_eq (x : ℕ) (z : ℕ) (y : ℕ) : lowrank x z y = (let n := (min (x % (256 : ℕ)) (y % (256 : ℕ))); let u := (((x % (W : ℕ)) / (256 : ℕ)) * (5 : ℕ)); let v := (((y % (W : ℕ)) / (256 : ℕ)) * (5 : ℕ)); let f := (fun k : ℕ => (dot ((u % (W : ℕ)) + ((k % (W : ℕ)) * (10 : ℕ))) ((v % (W : ℕ)) + ((k % (W : ℕ)) * (10 : ℕ))))); let c := ((FT ((u + (n * (10 : ℕ))) - (1 : ℕ))) - (y / (W : ℕ))); let t := (∑ k ∈ Finset.range n, (f k)); (((((t % (W : ℕ)) + (x / (W : ℕ))) - c) / (1024 : ℕ)) + (((((t / (W : ℕ)) + (z / (W : ℕ))) - c) / (1024 : ℕ)) * (W : ℕ)))) := by delta lowrank; exact lowrank_seal.2 x z y
def squeeze (v : ℕ) : ℕ := (((v % (W : ℕ)) / (8 : ℕ)) + ((v / (P35 : ℕ)) * (65536 : ℕ)))
theorem squeeze_eq (v : ℕ) : squeeze v = ((((v % (W : ℕ)) / (8 : ℕ)) + ((v / (P35 : ℕ)) * (65536 : ℕ)))) := by expand; /-> ⊢ v % 4294967296 / 8 + v / 34359738368 * 65536 = v % 4294967296 / 8 + v / 34359738368 * 65536 -/ with_reducible rfl
def four (a : ℕ) (b : ℕ) (c : ℕ) (d : ℕ) (y : ℕ) : ℕ := ((squeeze (lowrank a b y)) + ((squeeze (lowrank c d y)) * (W : ℕ)))
theorem four_eq (a : ℕ) (b : ℕ) (c : ℕ) (d : ℕ) (y : ℕ) : four a b c d y = (((squeeze (lowrank a b y)) + ((squeeze (lowrank c d y)) * (W : ℕ)))) := by expand; /-> ⊢ … = squeeze (lowrank a b y) + squeeze (lowrank c d y) * 4294967296 -/ with_reducible rfl
theorem quarter_eq (p : ℕ) (w : ℕ) : quarter p w = (let u := (if (((p / (2 : ℕ)) % (2 : ℕ)) = (0 : ℕ)) then w else (w / (W : ℕ))); (((if ((p % (2 : ℕ)) = (0 : ℕ)) then u else (u / (65536 : ℕ))) % (65536 : ℕ)) * (8 : ℕ))) := by expand; /-> ⊢ (have v818_ := …; (if p % 2 = 0 then v818_ else v818_ / 65536) % 65536 * 8) = let u := if p / 2 % 2 = 0 then w else w / 4294967296; … -/ bridge [lane_eq, both_eq, norm_eq, blend_eq, lazy_eq, lerp1_eq, lerp_eq, high_eq, maybe4_eq, lerp4_eq, nest_eq, age_eq, nn_eq, cell_eq, twin_eq, reach_eq, ↓mixok_eq, ↓cellok_eq, xx_eq, ↓armok_eq, bit_eq, mq_eq, slot_eq, arm_eq, sarm_eq, nxt_eq, yy_eq, skip_eq, ↓moveok_eq, ↓nextok_eq, ↓frontok_eq, ↓shapeok_eq, dep_eq, nh_eq, root_eq, li_eq, rad_eq, st_eq, dig_eq, front_eq, nage_eq, slices_eq, span_eq, fp_eq, fld_eq, grid_eq, tiled_eq, record_eq, lo_eq, zs_eq, hi_eq, ↓owns_eq, ↓boxok_eq, ↓kind_eq, listok_eq, ↓lists_eq, ↓cubeok_eq, ↓rowok_eq, ↓midok_eq, cand_eq, nlo_eq, stage_eq, ↓candok_eq, ↓addedok_eq, ↓groupok_eq, ↓rootok_eq, dot_eq, lowrank_eq, squeeze_eq, four_eq]
def src (p : ℕ) : ℕ := (quarter p (SRC (p / (4 : ℕ))))
theorem src_eq (p : ℕ) : src p = ((quarter p (SRC (p / (4 : ℕ))))) := by expand; /-> ⊢ quarter p (SRC (p / 4)) = quarter p (SRC (p / 4)) -/ with_reducible rfl
theorem sst_eq (a : ℕ) (m : ℕ) : sst a m = ((if (m = (9 : ℕ)) then (0 : ℕ) else (st (root a) m))) := …  -- left out, as it's much like another proof
theorem slist_eq (f : ℕ) (m : ℕ) : slist f m = ((li (root (arm f (9 : ℕ))) (slot (FB (S0 (arm f (9 : ℕ)))) (arm f m)))) := by expand; /-> ⊢ (have v822_ := ARM (f * 10 + 9); have v823_ := S0 v822_; have v824_ := v823_ * 16; have v825_ := FB v823_; have v826_ := ARM (f * 10 + m); have v827_ := SLOT (v825_ * 10 + v826_); have v828_ := LI (v824_ * 10 + v827_); v828_) = … -/ bridge [lane_eq, both_eq, norm_eq, blend_eq, lazy_eq, lerp1_eq, lerp_eq, high_eq, maybe4_eq, lerp4_eq, nest_eq, age_eq, nn_eq, cell_eq, twin_eq, reach_eq, ↓mixok_eq, ↓cellok_eq, xx_eq, ↓armok_eq, bit_eq, mq_eq, slot_eq, arm_eq, sarm_eq, nxt_eq, yy_eq, skip_eq, ↓moveok_eq, ↓nextok_eq, ↓frontok_eq, ↓shapeok_eq, dep_eq, nh_eq, root_eq, li_eq, rad_eq, st_eq, dig_eq, front_eq, nage_eq, slices_eq, span_eq, fp_eq, fld_eq, grid_eq, tiled_eq, record_eq, lo_eq, zs_eq, hi_eq, ↓owns_eq, ↓boxok_eq, ↓kind_eq, listok_eq, ↓lists_eq, ↓cubeok_eq, ↓rowok_eq, ↓midok_eq, cand_eq, nlo_eq, stage_eq, ↓candok_eq, ↓addedok_eq, ↓groupok_eq, ↓rootok_eq, dot_eq, lowrank_eq, squeeze_eq, four_eq, quarter_eq, src_eq]
theorem sview_eq (f : ℕ) (m : ℕ) : sview f m = ((sst (arm f (9 : ℕ)) (slot (FB (S0 (arm f (9 : ℕ)))) (arm f m)))) := …  -- left out, as it's much like another proof
theorem fxword_eq (f : ℕ) (e : ℕ) : fxword f e = (let d := (SD (FS f)); let m := (((9 : ℕ) - d) + (e % (6 : ℕ))); (if (e < (12 : ℕ)) then (if ((8 : ℕ) < m) then (0 : ℕ) else (if (e < (6 : ℕ)) then ((cell (slist f m) ((9 : ℕ) - m)) / (32 : ℕ)) else (sview f m))) else (if (e = (12 : ℕ)) then (sview f (0 : ℕ)) else ((SB (arm f (9 : ℕ))) + (∑ k ∈ Finset.range (d + (1 : ℕ)), (((cell (slist f (((9 : ℕ) - d) + k)) (d - k)) % (32 : ℕ)) * (sview f (((9 : ℕ) - d) + k)))))))) := by expand; bridge [lane_eq, both_eq, norm_eq, blend_eq, lazy_eq, lerp1_eq, lerp_eq, high_eq, maybe4_eq, lerp4_eq, nest_eq, age_eq, nn_eq, cell_eq, twin_eq, reach_eq, ↓mixok_eq, ↓cellok_eq, xx_eq, ↓armok_eq, bit_eq, mq_eq, slot_eq, arm_eq, sarm_eq, nxt_eq, yy_eq, skip_eq, ↓moveok_eq, ↓nextok_eq, ↓frontok_eq, ↓shapeok_eq, dep_eq, nh_eq, root_eq, li_eq, rad_eq, st_eq, dig_eq, front_eq, nage_eq, slices_eq, span_eq, fp_eq, fld_eq, grid_eq, tiled_eq, record_eq, lo_eq, zs_eq, hi_eq, ↓owns_eq, ↓boxok_eq, ↓kind_eq, listok_eq, ↓lists_eq, ↓cubeok_eq, ↓rowok_eq, ↓midok_eq, cand_eq, nlo_eq, stage_eq, ↓candok_eq, ↓addedok_eq, ↓groupok_eq, ↓rootok_eq, dot_eq, lowrank_eq, squeeze_eq, four_eq, quarter_eq, src_eq]
def fx (f : ℕ) (e : ℕ) : ℕ := ((FX ((f * (14 : ℕ)) + e)) % (W : ℕ))
theorem fx_eq (f : ℕ) (e : ℕ) : fx f e = (((FX ((f * (14 : ℕ)) + e)) % (W : ℕ))) := by expand; /-> ⊢ FX (f * 14 + e) % 4294967296 = FX (f * 14 + e) % 4294967296 -/ with_reducible rfl
def frbox (s : ℕ) : ℕ := ((if ((SD s) = (6 : ℕ)) then (BG : ℕ) else (BF : ℕ)) + s)
theorem frbox_eq (s : ℕ) : frbox s = (((if ((SD s) = (6 : ℕ)) then (BG : ℕ) else (BF : ℕ)) + s)) := by expand; /-> ⊢ (if SD s = 6 then 1912840 else 1893120) + s = (if SD s = 6 then 1912840 else 1893120) + s -/ with_reducible rfl
def fterm (B : ℕ) (x : ℕ) (m : ℕ) : ℕ := (((dig B x m) * (if (m = (0 : ℕ)) then (2 : ℕ) else (1 : ℕ))) * (SV (((SH B) * (10 : ℕ)) + m)))
theorem fterm_eq (B : ℕ) (x : ℕ) (m : ℕ) : fterm B x m = ((((dig B x m) * (if (m = (0 : ℕ)) then (2 : ℕ) else (1 : ℕ))) * (SV (((SH B) * (10 : ℕ)) + m)))) := by expand; /-> ⊢ … = (dig B x m * if m = 0 then 2 else 1) * SV (SH B * 10 + m) -/ with_reducible rfl
theorem flword_eq (B : ℕ) (x : ℕ) (e : ℕ) : flword B x e = ((∑ m ∈ Finset.range (3 : ℕ), (fterm B x m))) := by expand; /-> ⊢ ∑ v867_ ∈ Finset.range 3, (x / ST (B * 11 + v867_) % RAD (B * 10 + v867_) * if v867_ = 0 then 2 else 1) * SV (SH B * 10 + v867_) = ∑ m ∈ Finset.range 3, fterm B x m -/ bridge [lane_eq, both_eq, norm_eq, blend_eq, lazy_eq, lerp1_eq, lerp_eq, high_eq, maybe4_eq, lerp4_eq, nest_eq, age_eq, nn_eq, cell_eq, twin_eq, reach_eq, ↓mixok_eq, ↓cellok_eq, xx_eq, ↓armok_eq, bit_eq, mq_eq, slot_eq, arm_eq, sarm_eq, nxt_eq, yy_eq, skip_eq, ↓moveok_eq, ↓nextok_eq, ↓frontok_eq, ↓shapeok_eq, dep_eq, nh_eq, root_eq, li_eq, rad_eq, st_eq, dig_eq, front_eq, nage_eq, slices_eq, span_eq, fp_eq, fld_eq, grid_eq, tiled_eq, record_eq, lo_eq, zs_eq, hi_eq, ↓owns_eq, ↓boxok_eq, ↓kind_eq, listok_eq, ↓lists_eq, ↓cubeok_eq, ↓rowok_eq, ↓midok_eq, cand_eq, nlo_eq, stage_eq, ↓candok_eq, ↓addedok_eq, ↓groupok_eq, ↓rootok_eq, dot_eq, lowrank_eq, squeeze_eq, four_eq, quarter_eq, src_eq, fx_eq, frbox_eq, fterm_eq]
theorem fhword_eq (B : ℕ) (x : ℕ) (e : ℕ) : fhword B x e = ((((∑ k ∈ Finset.range ((6 : ℕ) - (dep B)), (fterm B x ((3 : ℕ) + k))) * (P20 : ℕ)) + (front B x))) := by expand; bridge [lane_eq, both_eq, norm_eq, blend_eq, lazy_eq, lerp1_eq, lerp_eq, high_eq, maybe4_eq, lerp4_eq, nest_eq, age_eq, nn_eq, cell_eq, twin_eq, reach_eq, ↓mixok_eq, ↓cellok_eq, xx_eq, ↓armok_eq, bit_eq, mq_eq, slot_eq, arm_eq, sarm_eq, nxt_eq, yy_eq, skip_eq, ↓moveok_eq, ↓nextok_eq, ↓frontok_eq, ↓shapeok_eq, dep_eq, nh_eq, root_eq, li_eq, rad_eq, st_eq, dig_eq, front_eq, nage_eq, slices_eq, span_eq, fp_eq, fld_eq, grid_eq, tiled_eq, record_eq, lo_eq, zs_eq, hi_eq, ↓owns_eq, ↓boxok_eq, ↓kind_eq, listok_eq, ↓lists_eq, ↓cubeok_eq, ↓rowok_eq, ↓midok_eq, cand_eq, nlo_eq, stage_eq, ↓candok_eq, ↓addedok_eq, ↓groupok_eq, ↓rootok_eq, dot_eq, lowrank_eq, squeeze_eq, four_eq, quarter_eq, src_eq, fx_eq, frbox_eq, fterm_eq]
theorem frec_eq (B : ℕ) (y : ℕ) : frec B y = ((record B y (LW B) (HW B) flword zero fhword)) := …  -- left out, as it's much like another proof
def fpair (f : ℕ) (p : ℕ) : ℕ := (nest lerp (fun y : ℕ => ((src y) + ((src (y + (fx f (12 : ℕ)))) * (W : ℕ)))) (fun e : ℕ => (fx f e)) (fun e : ℕ => (fx f (e + (6 : ℕ)))) (6 : ℕ) ((fx f (13 : ℕ)) + p))
theorem fpair_eq (f : ℕ) (p : ℕ) : fpair f p = ((nest lerp (fun y : ℕ => ((src y) + ((src (y + (fx f (12 : ℕ)))) * (W : ℕ)))) (fun e : ℕ => (fx f e)) (fun e : ℕ => (fx f (e + (6 : ℕ)))) (6 : ℕ) ((fx f (13 : ℕ)) + p))) := by expand; /-> ⊢ … = nest lerp (fun y => src y + src (y + fx f 12) * 4294967296) (fun e => fx f e) (fun e => fx f (e + 6)) 6 (fx f 13 + p) -/ with_reducible rfl
opaque frword_seal : {fn : ∀ (R : ℕ → ℕ) (B : ℕ) (q : ℕ) (c : ℕ), ℕ // ∀ (R : ℕ → ℕ) (B : ℕ) (q : ℕ) (c : ℕ), fn R B q c = ((fpair ((hi R B (1 : ℕ) q (0 : ℕ)) % (P20 : ℕ)) ((lo R B (1 : ℕ) c (0 : ℕ)) + ((hi R B (1 : ℕ) q (0 : ℕ)) / (P20 : ℕ)))))} := ⟨_, fun R B q c => rfl⟩
@[irreducible] def frword := frword_seal.1
theorem frword_eq (R : ℕ → ℕ) (B : ℕ) (q : ℕ) (c : ℕ) : frword R B q c = ((fpair ((hi R B (1 : ℕ) q (0 : ℕ)) % (P20 : ℕ)) ((lo R B (1 : ℕ) c (0 : ℕ)) + ((hi R B (1 : ℕ) q (0 : ℕ)) / (P20 : ℕ))))) := by delta frword; /-> ⊢ ↑frword_seal R B q c = fpair (hi R B 1 q 0 % 1048576) (lo R B 1 c 0 + hi R B 1 q 0 / 1048576) -/ exact frword_seal.2 R B q c
theorem RG_eq (x : ℕ) : RG x = ((frec (chunk ((PT ((NB : ℕ) + (BG : ℕ))) + (x / (64 : ℕ)))) x)) := by expand; /-> ⊢ (have v914_ := PT 3865120; have v915_ := chunk (v914_ + x / 64); have v916_ := frec v915_ x; v916_) = … -/ bridge [lane_eq, both_eq, norm_eq, blend_eq, lazy_eq, lerp1_eq, lerp_eq, high_eq, maybe4_eq, lerp4_eq, nest_eq, age_eq, nn_eq, cell_eq, twin_eq, reach_eq, ↓mixok_eq, ↓cellok_eq, xx_eq, ↓armok_eq, bit_eq, mq_eq, slot_eq, arm_eq, sarm_eq, nxt_eq, yy_eq, skip_eq, ↓moveok_eq, ↓nextok_eq, ↓frontok_eq, ↓shapeok_eq, dep_eq, nh_eq, root_eq, li_eq, rad_eq, st_eq, dig_eq, front_eq, nage_eq, slices_eq, span_eq, fp_eq, fld_eq, grid_eq, tiled_eq, record_eq, lo_eq, zs_eq, hi_eq, ↓owns_eq, ↓boxok_eq, ↓kind_eq, listok_eq, ↓lists_eq, ↓cubeok_eq, ↓rowok_eq, ↓midok_eq, cand_eq, nlo_eq, stage_eq, ↓candok_eq, ↓addedok_eq, ↓groupok_eq, ↓rootok_eq, dot_eq, lowrank_eq, squeeze_eq, four_eq, quarter_eq, src_eq, fx_eq, frbox_eq, fterm_eq, fpair_eq, frword_eq]
theorem CFC_eq (x : ℕ) : CFC x = ((gw (chunk ((PT (BG : ℕ)) + (x / (2 : ℕ)))) (x % (2 : ℕ)))) := …  -- left out, as it's much like another proof
theorem FC_eq (x : ℕ) : FC x = ((tiled CFC x (fun P q c : ℕ => (frword RG P q c)))) := …  -- left out, as it's much like another proof
theorem gcell_eq (B : ℕ) (x : ℕ) (t : ℕ) (m : ℕ) : gcell B x t m = ((cell (li (TG B) m) ((age (li B m) (dig B x m)) + t))) := …  -- left out, as it's much like another proof
theorem gfrac_eq (B : ℕ) (x : ℕ) (t : ℕ) (m : ℕ) (b : ℕ) : gfrac B x t m b = ((if (b = (0 : ℕ)) then (twin (li (TG B) m) ((age (li B m) (dig B x m)) + t)) else ((gcell B x t m) / (32 : ℕ)))) := by expand; bridge [lane_eq, both_eq, norm_eq, blend_eq, lazy_eq, lerp1_eq, lerp_eq, high_eq, maybe4_eq, lerp4_eq, nest_eq, age_eq, nn_eq, cell_eq, twin_eq, reach_eq, ↓mixok_eq, ↓cellok_eq, xx_eq, ↓armok_eq, bit_eq, mq_eq, slot_eq, arm_eq, sarm_eq, nxt_eq, yy_eq, skip_eq, ↓moveok_eq, ↓nextok_eq, ↓frontok_eq, ↓shapeok_eq, dep_eq, nh_eq, root_eq, li_eq, rad_eq, st_eq, dig_eq, front_eq, nage_eq, slices_eq, span_eq, fp_eq, fld_eq, grid_eq, tiled_eq, record_eq, lo_eq, zs_eq, hi_eq, ↓owns_eq, ↓boxok_eq, ↓kind_eq, listok_eq, ↓lists_eq, ↓cubeok_eq, ↓rowok_eq, ↓midok_eq, cand_eq, nlo_eq, stage_eq, ↓candok_eq, ↓addedok_eq, ↓groupok_eq, ↓rootok_eq, dot_eq, lowrank_eq, squeeze_eq, four_eq, quarter_eq, src_eq, fx_eq, frbox_eq, fterm_eq, fpair_eq, frword_eq]
def share2 (w : ℕ) (f : ℕ) (e : ℕ) : ℕ := (if (e = (0 : ℕ)) then (w - ((w * f) / (8192 : ℕ))) else ((w * f) / (8192 : ℕ)))
theorem share2_eq (w : ℕ) (f : ℕ) (e : ℕ) : share2 w f e = ((if (e = (0 : ℕ)) then (w - ((w * f) / (8192 : ℕ))) else ((w * f) / (8192 : ℕ)))) := by expand; /-> ⊢ (if e = 0 then w - w * f / 8192 else w * f / 8192) = if e = 0 then w - w * f / 8192 else w * f / 8192 -/ with_reducible rfl
theorem gword_eq (B : ℕ) (x : ℕ) (t : ℕ) (e : ℕ) : gword B x t e = (let b := ((e - (2 : ℕ)) / (5 : ℕ)); let k := ((e - (2 : ℕ)) % (5 : ℕ)); (if (e = (0 : ℕ)) then (((((gcell B x t (0 : ℕ)) % (32 : ℕ)) / (2 : ℕ)) + (((gcell B x t (1 : ℕ)) % (32 : ℕ)) * (st (TG B) (1 : ℕ)))) + (((gcell B x t (2 : ℕ)) % (32 : ℕ)) * (st (TG B) (2 : ℕ)))) else (if (e = (1 : ℕ)) then ((gcell B x t (0 : ℕ)) % (2 : ℕ)) else (if (k = (4 : ℕ)) then (gfrac B x t (0 : ℕ) b) else (share2 (share2 (8192 : ℕ) (gfrac B x t (2 : ℕ) b) (k / (2 : ℕ))) (gfrac B x t (1 : ℕ) b) (k % (2 : ℕ))))))) := by expand; bridge [lane_eq, both_eq, norm_eq, blend_eq, lazy_eq, lerp1_eq, lerp_eq, high_eq, maybe4_eq, lerp4_eq, nest_eq, age_eq, nn_eq, cell_eq, twin_eq, reach_eq, ↓mixok_eq, ↓cellok_eq, xx_eq, ↓armok_eq, bit_eq, mq_eq, slot_eq, arm_eq, sarm_eq, nxt_eq, yy_eq, skip_eq, ↓moveok_eq, ↓nextok_eq, ↓frontok_eq, ↓shapeok_eq, dep_eq, nh_eq, root_eq, li_eq, rad_eq, st_eq, dig_eq, front_eq, nage_eq, slices_eq, span_eq, fp_eq, fld_eq, grid_eq, tiled_eq, record_eq, lo_eq, zs_eq, hi_eq, ↓owns_eq, ↓boxok_eq, ↓kind_eq, listok_eq, ↓lists_eq, ↓cubeok_eq, ↓rowok_eq, ↓midok_eq, cand_eq, nlo_eq, stage_eq, ↓candok_eq, ↓addedok_eq, ↓groupok_eq, ↓rootok_eq, dot_eq, lowrank_eq, squeeze_eq, four_eq, quarter_eq, src_eq, fx_eq, frbox_eq, fterm_eq, fpair_eq, frword_eq, share2_eq]
opaque pair_seal : {fn : ∀ (T : ℕ → ℕ) (odd : ℕ) (p : ℕ), ℕ // ∀ (T : ℕ → ℕ) (odd : ℕ) (p : ℕ), fn T odd p = (let v := (T p); (if (odd = (0 : ℕ)) then v else (((v / (W : ℕ)) % (W : ℕ)) + (((T (p + (1 : ℕ))) % (W : ℕ)) * (W : ℕ)))))} := ⟨_, fun T odd p => rfl⟩
@[irreducible] def pair := pair_seal.1
theorem pair_eq (T : ℕ → ℕ) (odd : ℕ) (p : ℕ) : pair T odd p = (let v := (T p); (if (odd = (0 : ℕ)) then v else (((v / (W : ℕ)) % (W : ℕ)) + (((T (p + (1 : ℕ))) % (W : ℕ)) * (W : ℕ))))) := by delta pair; /-> ⊢ ↑pair_seal T odd p = … -/ exact pair_seal.2 T odd p
opaque cube_seal : {fn : ∀ (T : ℕ → ℕ) (get : ℕ → ℕ) (L : ℕ → ℕ) (P : ℕ) (row : ℕ) (b : ℕ), ℕ // ∀ (T : ℕ → ℕ) (get : ℕ → ℕ) (L : ℕ → ℕ) (P : ℕ) (row : ℕ) (b : ℕ), fn T get L P row b = (let p0 := ((row + (L (0 : ℕ))) % (W : ℕ)); let p1 := (p0 + ((fp P (17 : ℕ)) + (1 : ℕ))); let p2 := ((p1 % (1000000000000 : ℕ)) + ((fp P (18 : ℕ)) + (1 : ℕ))); let p3 := ((p2 % (1000000000000 : ℕ)) + ((fp P (17 : ℕ)) + (1 : ℕ))); let u := (((((get (pair T (L (1 : ℕ)) p3)) * ((L ((b * (5 : ℕ)) + (5 : ℕ))) % (65536 : ℕ))) + ((get (pair T (L (1 : ℕ)) p2)) * ((L ((b * (5 : ℕ)) + (4 : ℕ))) % (65536 : ℕ)))) + ((get (pair T (L (1 : ℕ)) p1)) * ((L ((b * (5 : ℕ)) + (3 : ℕ))) % (65536 : ℕ)))) + ((get (pair T (L (1 : ℕ)) p0)) * ((L ((b * (5 : ℕ)) + (2 : ℕ))) % (65536 : ℕ)))); (blend (u % (W : ℕ)) (u / (W : ℕ)) (L ((b * (5 : ℕ)) + (6 : ℕ)))))} := ⟨_, fun T get L P row b => rfl⟩
@[irreducible] def cube := cube_seal.1
theorem cube_eq (T : ℕ → ℕ) (get : ℕ → ℕ) (L : ℕ → ℕ) (P : ℕ) (row : ℕ) (b : ℕ) : cube T get L P row b = (let p0 := ((row + (L (0 : ℕ))) % (W : ℕ)); let p1 := (p0 + ((fp P (17 : ℕ)) + (1 : ℕ))); let p2 := ((p1 % (1000000000000 : ℕ)) + ((fp P (18 : ℕ)) + (1 : ℕ))); let p3 := ((p2 % (1000000000000 : ℕ)) + ((fp P (17 : ℕ)) + (1 : ℕ))); let u := (((((get (pair T (L (1 : ℕ)) p3)) * ((L ((b * (5 : ℕ)) + (5 : ℕ))) % (65536 : ℕ))) + ((get (pair T (L (1 : ℕ)) p2)) * ((L ((b * (5 : ℕ)) + (4 : ℕ))) % (65536 : ℕ)))) + ((get (pair T (L (1 : ℕ)) p1)) * ((L ((b * (5 : ℕ)) + (3 : ℕ))) % (65536 : ℕ)))) + ((get (pair T (L (1 : ℕ)) p0)) * ((L ((b * (5 : ℕ)) + (2 : ℕ))) % (65536 : ℕ)))); (blend (u % (W : ℕ)) (u / (W : ℕ)) (L ((b * (5 : ℕ)) + (6 : ℕ))))) := by delta cube; exact cube_seal.2 T get L P row b
def drop (P : ℕ) (b : ℕ) (y : ℕ) : ℕ := (((fp P (19 : ℕ)) * ((b + (BR (P + (21 : ℕ)))) - y)) / (P30 : ℕ))
theorem drop_eq (P : ℕ) (b : ℕ) (y : ℕ) : drop P b y = ((((fp P (19 : ℕ)) * ((b + (BR (P + (21 : ℕ)))) - y)) / (P30 : ℕ))) := by expand; /-> ⊢ fp P 19 * (b + BR (P + 21) - y) / 1073741824 = fp P 19 * (b + BR (P + 21) - y) / 1073741824 -/ with_reducible rfl
def fin (b : ℕ) (t : ℕ) (k : ℕ) : ℕ := (((((b + (GG1 : ℕ)) - t) / (16384 : ℕ)) * (16384 : ℕ)) + ((t * k) / (P47 : ℕ)))
theorem fin_eq (b : ℕ) (t : ℕ) (k : ℕ) : fin b t k = ((((((b + (GG1 : ℕ)) - t) / (16384 : ℕ)) * (16384 : ℕ)) + ((t * k) / (P47 : ℕ)))) := by expand; /-> ⊢ … = (b + 1134556198 - t) / 16384 * 16384 + t * k / 140737488355328 -/ with_reducible rfl
def cfin (b : ℕ) (t : ℕ) : ℕ := (((t / (4096 : ℕ)) % (P19 : ℕ)) + ((((b + (GG1 : ℕ)) - t) / (8192 : ℕ)) * (W : ℕ)))
theorem cfin_eq (b : ℕ) (t : ℕ) : cfin b t = ((((t / (4096 : ℕ)) % (P19 : ℕ)) + ((((b + (GG1 : ℕ)) - t) / (8192 : ℕ)) * (W : ℕ)))) := by expand; /-> ⊢ … = t / 4096 % 524288 + (b + 1134556198 - t) / 8192 * 4294967296 -/ with_reducible rfl
theorem cage_eq (B : ℕ) (x : ℕ) (m : ℕ) : cage B x m = ((if (m < (3 : ℕ)) then ((age (li B m) (dig B x m)) + (1 : ℕ)) else (7 : ℕ))) := …  -- left out, as it's much like another proof
theorem clist_eq (f : ℕ) (m : ℕ) (k : ℕ) : clist f m k = ((li ((BC : ℕ) + (FS (nxt f m))) (slot (nxt f m) (arm f k)))) := by expand; /-> ⊢ (have v1109_ := NEXT (f * 10 + m); have v1110_ := FS v1109_; have v1113_ := 1932560 + v1110_; have v1111_ := ARM (f * 10 + k); have v1112_ := SLOT (v1109_ * 10 + v1111_); have v1114_ := LI (v1113_ * 10 + v1112_); v1114_) = … -/ bridge [lane_eq, both_eq, norm_eq, blend_eq, lazy_eq, lerp1_eq, lerp_eq, high_eq, maybe4_eq, lerp4_eq, nest_eq, age_eq, nn_eq, cell_eq, twin_eq, reach_eq, ↓mixok_eq, ↓cellok_eq, xx_eq, ↓armok_eq, bit_eq, mq_eq, slot_eq, arm_eq, sarm_eq, nxt_eq, yy_eq, skip_eq, ↓moveok_eq, ↓nextok_eq, ↓frontok_eq, ↓shapeok_eq, dep_eq, nh_eq, root_eq, li_eq, rad_eq, st_eq, dig_eq, front_eq, nage_eq, slices_eq, span_eq, fp_eq, fld_eq, grid_eq, tiled_eq, record_eq, lo_eq, zs_eq, hi_eq, ↓owns_eq, ↓boxok_eq, ↓kind_eq, listok_eq, ↓lists_eq, ↓cubeok_eq, ↓rowok_eq, ↓midok_eq, cand_eq, nlo_eq, stage_eq, ↓candok_eq, ↓addedok_eq, ↓groupok_eq, ↓rootok_eq, dot_eq, lowrank_eq, squeeze_eq, four_eq, quarter_eq, src_eq, fx_eq, frbox_eq, fterm_eq, fpair_eq, frword_eq, share2_eq, pair_eq, cube_eq, drop_eq, fin_eq, cfin_eq]
theorem cview_eq (f : ℕ) (m : ℕ) (k : ℕ) : cview f m k = ((cst (FS (nxt f m)) (slot (nxt f m) (arm f k)))) := …  -- left out, as it's much like another proof
theorem ccell_eq (B : ℕ) (x : ℕ) (m : ℕ) (k : ℕ) : ccell B x m k = ((cell (CLI (SH B) m k) (cage B x k))) := …  -- left out, as it's much like another proof
theorem clink_eq (B : ℕ) (x : ℕ) (m : ℕ) (k : ℕ) : clink B x m k = (let w := ((ccell B x m k) / (32 : ℕ)); (if (k = (3 : ℕ)) then (∑ e ∈ Finset.range (4 : ℕ), (((ccell B x m e) % (32 : ℕ)) * (CST (SH B) m e))) else (if (k = m) then (xx (sarm (SH B) m) (cage B x m)) else (if (w = (0 : ℕ)) then (0 : ℕ) else (((CST (SH B) m k) * (W : ℕ)) + w))))) := by expand; /-> ⊢ (have v1128_ := ccell B x m k; have v1129_ := v1128_ / 32; if k = 3 then ∑ v1130_ ∈ Finset.range 4, ccell B x m v1130_ % 32 * CST (SH B) m v1130_ else if k = m then XX (SA (SH B * 10 + m) * 256 + min (cage B x m) 255) else if v1129_ = 0 then 0 else CST (SH B) m k * 4294967296 + v1129_) = … -/ bridge [lane_eq, both_eq, norm_eq, blend_eq, lazy_eq, lerp1_eq, lerp_eq, high_eq, maybe4_eq, lerp4_eq, nest_eq, age_eq, nn_eq, cell_eq, twin_eq, reach_eq, ↓mixok_eq, ↓cellok_eq, xx_eq, ↓armok_eq, bit_eq, mq_eq, slot_eq, arm_eq, sarm_eq, nxt_eq, yy_eq, skip_eq, ↓moveok_eq, ↓nextok_eq, ↓frontok_eq, ↓shapeok_eq, dep_eq, nh_eq, root_eq, li_eq, rad_eq, st_eq, dig_eq, front_eq, nage_eq, slices_eq, span_eq, fp_eq, fld_eq, grid_eq, tiled_eq, record_eq, lo_eq, zs_eq, hi_eq, ↓owns_eq, ↓boxok_eq, ↓kind_eq, listok_eq, ↓lists_eq, ↓cubeok_eq, ↓rowok_eq, ↓midok_eq, cand_eq, nlo_eq, stage_eq, ↓candok_eq, ↓addedok_eq, ↓groupok_eq, ↓rootok_eq, dot_eq, lowrank_eq, squeeze_eq, four_eq, quarter_eq, src_eq, fx_eq, frbox_eq, fterm_eq, fpair_eq, frword_eq, share2_eq, pair_eq, cube_eq, drop_eq, fin_eq, cfin_eq]
theorem cword_eq (B : ℕ) (x : ℕ) (e : ℕ) : cword B x e = ((if (e < (16 : ℕ)) then (clink B x (e / (4 : ℕ)) (e % (4 : ℕ))) else (if (e < (23 : ℕ)) then (gword B x (1 : ℕ) (e - (16 : ℕ))) else ((SIG (6 : ℕ)) * (∑ m ∈ Finset.range (3 : ℕ), (yy (sarm (SH B) m) (cage B x m))))))) := by expand; /-> ⊢ (if e < 16 then clink B x (e / 4) (e % 4) else if e < 23 then gword B x 1 (e - 16) else SIG 6 * ∑ v1143_ ∈ Finset.range 3, YY (SA (SH B * 10 + v1143_) * 128 + min (cage B x v1143_) 127)) = … -/ bridge [lane_eq, both_eq, norm_eq, blend_eq, lazy_eq, lerp1_eq, lerp_eq, high_eq, maybe4_eq, lerp4_eq, nest_eq, age_eq, nn_eq, cell_eq, twin_eq, reach_eq, ↓mixok_eq, ↓cellok_eq, xx_eq, ↓armok_eq, bit_eq, mq_eq, slot_eq, arm_eq, sarm_eq, nxt_eq, yy_eq, skip_eq, ↓moveok_eq, ↓nextok_eq, ↓frontok_eq, ↓shapeok_eq, dep_eq, nh_eq, root_eq, li_eq, rad_eq, st_eq, dig_eq, front_eq, nage_eq, slices_eq, span_eq, fp_eq, fld_eq, grid_eq, tiled_eq, record_eq, lo_eq, zs_eq, hi_eq, ↓owns_eq, ↓boxok_eq, ↓kind_eq, listok_eq, ↓lists_eq, ↓cubeok_eq, ↓rowok_eq, ↓midok_eq, cand_eq, nlo_eq, stage_eq, ↓candok_eq, ↓addedok_eq, ↓groupok_eq, ↓rootok_eq, dot_eq, lowrank_eq, squeeze_eq, four_eq, quarter_eq, src_eq, fx_eq, frbox_eq, fterm_eq, fpair_eq, frword_eq, share2_eq, pair_eq, cube_eq, drop_eq, fin_eq, cfin_eq]
theorem crec_eq (B : ℕ) (y : ℕ) : crec B y = ((record B y (LW B) (HW B) cword zero zero)) := …  -- left out, as it's much like another proof
theorem CRC_eq (x : ℕ) : CRC x = ((chunk ((PT ((NB : ℕ) + (BC : ℕ))) + x))) := …  -- left out, as it's much like another proof
theorem RC_eq (x : ℕ) : RC x = ((crec (CRC (x / (64 : ℕ))) x)) := …  -- left out, as it's much like another proof
def cf (f : ℕ) (e : ℕ) : ℕ := ((CF ((f * (7 : ℕ)) + e)) % (W : ℕ))
theorem cf_eq (f : ℕ) (e : ℕ) : cf f e = (((CF ((f * (7 : ℕ)) + e)) % (W : ℕ))) := by expand; /-> ⊢ CF (f * 7 + e) % 4294967296 = CF (f * 7 + e) % 4294967296 -/ with_reducible rfl
def seg (x : ℕ) (e : ℕ) : ℕ := ((SEG ((SEGOF (x / (128 : ℕ))) + e)) % (W : ℕ))
theorem seg_eq (x : ℕ) (e : ℕ) : seg x e = (((SEG ((SEGOF (x / (128 : ℕ))) + e)) % (W : ℕ))) := by expand; /-> ⊢ SEG (SEGOF (x / 128) + e) % 4294967296 = SEG (SEGOF (x / 128) + e) % 4294967296 -/ with_reducible rfl
def crow (x : ℕ) : ℕ := (((min (x - (seg x (0 : ℕ))) (seg x (1 : ℕ))) / ((seg x (2 : ℕ)) + (1 : ℕ))) + (seg x (3 : ℕ)))
theorem crow_eq (x : ℕ) : crow x = ((((min (x - (seg x (0 : ℕ))) (seg x (1 : ℕ))) / ((seg x (2 : ℕ)) + (1 : ℕ))) + (seg x (3 : ℕ)))) := by expand; with_reducible rfl
def ccol (x : ℕ) : ℕ := (((min (x - (seg x (0 : ℕ))) (seg x (1 : ℕ))) % ((seg x (2 : ℕ)) + (1 : ℕ))) + (seg x (4 : ℕ)))
theorem ccol_eq (x : ℕ) : ccol x = ((((min (x - (seg x (0 : ℕ))) (seg x (1 : ℕ))) % ((seg x (2 : ℕ)) + (1 : ℕ))) + (seg x (4 : ℕ)))) := by expand; /-> ⊢ min (x - seg x 0) (seg x 1) % (seg x 2 + 1) + seg x 4 = min (x - seg x 0) (seg x 1) % (seg x 2 + 1) + seg x 4 -/ with_reducible rfl
@[mk_iff] structure placed (f : ℕ) (l : ℕ) (p : ℕ) : Prop where
  r : ((crow p) = f)
  c : ((ccol p) = l)
theorem placed_eq (f : ℕ) (l : ℕ) (p : ℕ) : placed_ f l p = 1 ↔ placed f l p := by delta placed_; bridge [placed_iff, ↓ite_one, lane_eq, both_eq, norm_eq, blend_eq, lazy_eq, lerp1_eq, lerp_eq, high_eq, maybe4_eq, lerp4_eq, nest_eq, age_eq, nn_eq, cell_eq, twin_eq, reach_eq, ↓mixok_eq, ↓cellok_eq, xx_eq, ↓armok_eq, bit_eq, mq_eq, slot_eq, arm_eq, sarm_eq, nxt_eq, yy_eq, skip_eq, ↓moveok_eq, ↓nextok_eq, ↓frontok_eq, ↓shapeok_eq, dep_eq, nh_eq, root_eq, li_eq, rad_eq, st_eq, dig_eq, front_eq, nage_eq, slices_eq, span_eq, fp_eq, fld_eq, grid_eq, tiled_eq, record_eq, lo_eq, zs_eq, hi_eq, ↓owns_eq, ↓boxok_eq, ↓kind_eq, listok_eq, ↓lists_eq, ↓cubeok_eq, ↓rowok_eq, ↓midok_eq, cand_eq, nlo_eq, stage_eq, ↓candok_eq, ↓addedok_eq, ↓groupok_eq, ↓rootok_eq, dot_eq, lowrank_eq, squeeze_eq, four_eq, quarter_eq, src_eq, fx_eq, frbox_eq, fterm_eq, fpair_eq, frword_eq, share2_eq, pair_eq, cube_eq, drop_eq, fin_eq, cfin_eq, cf_eq, seg_eq, crow_eq, ccol_eq]
@[mk_iff] structure allplaced (f : ℕ) (l : ℕ) (p : ℕ) (n : ℕ) : Prop where
  all : (∀ y : ℕ, y < n → (placed f (y + l) (y + p)))
theorem allplaced_eq (f : ℕ) (l : ℕ) (p : ℕ) (n : ℕ) : allplaced_ f l p n = 1 ↔ allplaced f l p n := …  -- left out, as it's much like another proof
@[mk_iff] structure coreok (f : ℕ) (s : ℕ) : Prop where
  kids : (∀ m : ℕ, m < (4 : ℕ) → (∀ k : ℕ, k < (4 : ℕ) → (((cf f m) = (CBASE (nxt f m))) ∧ ((CLI s m k) = (clist f m k)) ∧ ((CST s m k) = (cview f m k)))))
  words : (((cf f (4 : ℕ)) = ((fld ((BG : ℕ) + s) (0 : ℕ)) + ((f - (FB s)) * (st ((BG : ℕ) + s) (9 : ℕ))))) ∧ ((cf f (5 : ℕ)) = (xx (arm f (3 : ℕ)) (7 : ℕ))) ∧ ((cf f (6 : ℕ)) = (((BC : ℕ) + s) * (22 : ℕ))))
  moves : (∀ m : ℕ, m < (4 : ℕ) → (∀ k : ℕ, k < (10 : ℕ) → (if ((k < (4 : ℕ)) ∧ (k ≠ m)) then ((slot (nxt f m) (arm f k)) < (3 : ℕ)) else ((2 : ℕ) < (slot (nxt f m) (arm f k))))))
  pos : (∀ c : ℕ, c < (rad ((BC : ℕ) + s) (2 : ℕ)) → (allplaced f (c * (st ((BC : ℕ) + s) (2 : ℕ))) ((c * (cst s (2 : ℕ))) + (CBASE f)) (st ((BC : ℕ) + s) (2 : ℕ))))
theorem coreok_eq (f : ℕ) (s : ℕ) : coreok_ f s = 1 ↔ coreok f s := …  -- left out, as it's much like another proof
@[mk_iff] structure deepok (s : ℕ) (B : ℕ) : Prop where
  box : (kind B s (24 : ℕ) (1 : ℕ) (PT (BC : ℕ)) (PT ((NB : ℕ) + (BC : ℕ))))
  src : (kind ((BG : ℕ) + s) s (1 : ℕ) (1 : ℕ) (PT (BG : ℕ)) (PT ((NB : ℕ) + (BG : ℕ))))
  ls : (lists B s)
  cube : (cubeok B ((BG : ℕ) + s) (1 : ℕ))
  strides : (((cst s (0 : ℕ)) = (st B (0 : ℕ))) ∧ ((cst s (1 : ℕ)) = (st B (1 : ℕ))))
  full : (∀ m : ℕ, m < (3 : ℕ) → (((nn (li B m)) ≤ (rad B m)) ∧ (∀ c : ℕ, c < (32 : ℕ) → ((6 : ℕ) < (age (li B m) c)))))
theorem deepok_eq (s : ℕ) (B : ℕ) : deepok_ s B = 1 ↔ deepok s B := …  -- left out, as it's much like another proof
def cw (f : ℕ) (l : ℕ) (e : ℕ) : ℕ := (lo RC (cf f (6 : ℕ)) (24 : ℕ) (l % (65536 : ℕ)) e)
theorem cw_eq (f : ℕ) (l : ℕ) (e : ℕ) : cw f l e = ((lo RC (cf f (6 : ℕ)) (24 : ℕ) (l % (65536 : ℕ)) e)) := by expand; /-> ⊢ lo RC (cf f 6) 24 (l % 65536) e = lo RC (cf f 6) 24 (l % 65536) e -/ with_reducible rfl
def cgam (f : ℕ) (l : ℕ) : ℕ := ((cube FC (fun v : ℕ => v) (fun e : ℕ => (cw f l (e + (16 : ℕ)))) (cf f (6 : ℕ)) (cf f (4 : ℕ)) (0 : ℕ)) / (16384 : ℕ))
theorem cgam_eq (f : ℕ) (l : ℕ) : cgam f l = (((cube FC (fun v : ℕ => v) (fun e : ℕ => (cw f l (e + (16 : ℕ)))) (cf f (6 : ℕ)) (cf f (4 : ℕ)) (0 : ℕ)) / (16384 : ℕ))) := by expand; /-> ⊢ … = cube FC (fun v => v) (fun e => cw f l (e + 16)) (cf f 6) (cf f 4) 0 / 16384 -/ with_reducible rfl
opaque cact_seal : {fn : ∀ (C : ℕ → ℕ) (f : ℕ) (l : ℕ) (m : ℕ), ℕ // ∀ (C : ℕ → ℕ) (f : ℕ) (l : ℕ) (m : ℕ), fn C f l m = (let u := (nest lerp (fun y : ℕ => ((C y) % (P51 : ℕ))) (fun k : ℕ => (if (k = m) then (0 : ℕ) else (cw f l ((m * (4 : ℕ)) + k)))) (fun k : ℕ => ((cw f l ((m * (4 : ℕ)) + k)) / (W : ℕ))) (3 : ℕ) ((cf f m) + ((cw f l ((m * (4 : ℕ)) + (3 : ℕ))) % (W : ℕ)))); (((u / (W : ℕ)) * (8192 : ℕ)) + (((u % (W : ℕ)) * (if (m < (3 : ℕ)) then ((cw f l (m * (5 : ℕ))) % (W : ℕ)) else (cf f (5 : ℕ)))) / (32 : ℕ))))} := ⟨_, fun C f l m => rfl⟩
@[irreducible] def cact := cact_seal.1
theorem cact_eq (C : ℕ → ℕ) (f : ℕ) (l : ℕ) (m : ℕ) : cact C f l m = (let u := (nest lerp (fun y : ℕ => ((C y) % (P51 : ℕ))) (fun k : ℕ => (if (k = m) then (0 : ℕ) else (cw f l ((m * (4 : ℕ)) + k)))) (fun k : ℕ => ((cw f l ((m * (4 : ℕ)) + k)) / (W : ℕ))) (3 : ℕ) ((cf f m) + ((cw f l ((m * (4 : ℕ)) + (3 : ℕ))) % (W : ℕ)))); (((u / (W : ℕ)) * (8192 : ℕ)) + (((u % (W : ℕ)) * (if (m < (3 : ℕ)) then ((cw f l (m * (5 : ℕ))) % (W : ℕ)) else (cf f (5 : ℕ)))) / (32 : ℕ)))) := by delta cact; exact cact_seal.2 C f l m
opaque cbest_seal : {fn : ∀ (C : ℕ → ℕ) (f : ℕ) (l : ℕ), ℕ // ∀ (C : ℕ → ℕ) (f : ℕ) (l : ℕ), fn C f l = (((min (((YF f) + (cw f l (23 : ℕ))) * (128 : ℕ)) (min (min (cact C f l (0 : ℕ)) (cact C f l (1 : ℕ))) (min (cact C f l (2 : ℕ)) (cact C f l (3 : ℕ))))) % (W : ℕ)))} := ⟨_, fun C f l => rfl⟩
@[irreducible] def cbest := cbest_seal.1
theorem cbest_eq (C : ℕ → ℕ) (f : ℕ) (l : ℕ) : cbest C f l = (((min (((YF f) + (cw f l (23 : ℕ))) * (128 : ℕ)) (min (min (cact C f l (0 : ℕ)) (cact C f l (1 : ℕ))) (min (cact C f l (2 : ℕ)) (cact C f l (3 : ℕ))))) % (W : ℕ))) := by delta cbest; /-> ⊢ ↑cbest_seal C f l = … -/ exact cbest_seal.2 C f l
opaque ccore_seal : {fn : ∀ (C : ℕ → ℕ) (f : ℕ) (l : ℕ), ℕ // ∀ (C : ℕ → ℕ) (f : ℕ) (l : ℕ), fn C f l = ((cfin (cbest C f l) (drop (cf f (6 : ℕ)) (cbest C f l) (cgam f l))))} := ⟨_, fun C f l => rfl⟩
@[irreducible] def ccore := ccore_seal.1
theorem ccore_eq (C : ℕ → ℕ) (f : ℕ) (l : ℕ) : ccore C f l = ((cfin (cbest C f l) (drop (cf f (6 : ℕ)) (cbest C f l) (cgam f l)))) := by delta ccore; /-> ⊢ ↑ccore_seal C f l = cfin (cbest C f l) (drop (cf f 6) (cbest C f l) (cgam f l)) -/ exact ccore_seal.2 C f l
theorem CORE_eq (self : ℕ) : CORE self = (let f := (fun top : ℕ => (ccore (fun y : ℕ => (if (y < self) then (CORE y) else (0 : ℕ))) (crow self) (ccol self))); (if (self < (NM : ℕ)) then (MT self) else (f (self - (1 : ℕ))))) := by refine (CORE.eq_def ..).trans ?_; bridge [lane_eq, both_eq, norm_eq, blend_eq, lazy_eq, lerp1_eq, lerp_eq, high_eq, maybe4_eq, lerp4_eq, nest_eq, age_eq, nn_eq, cell_eq, twin_eq, reach_eq, ↓mixok_eq, ↓cellok_eq, xx_eq, ↓armok_eq, bit_eq, mq_eq, slot_eq, arm_eq, sarm_eq, nxt_eq, yy_eq, skip_eq, ↓moveok_eq, ↓nextok_eq, ↓frontok_eq, ↓shapeok_eq, dep_eq, nh_eq, root_eq, li_eq, rad_eq, st_eq, dig_eq, front_eq, nage_eq, slices_eq, span_eq, fp_eq, fld_eq, grid_eq, tiled_eq, record_eq, lo_eq, zs_eq, hi_eq, ↓owns_eq, ↓boxok_eq, ↓kind_eq, listok_eq, ↓lists_eq, ↓cubeok_eq, ↓rowok_eq, ↓midok_eq, cand_eq, nlo_eq, stage_eq, ↓candok_eq, ↓addedok_eq, ↓groupok_eq, ↓rootok_eq, dot_eq, lowrank_eq, squeeze_eq, four_eq, quarter_eq, src_eq, fx_eq, frbox_eq, fterm_eq, fpair_eq, frword_eq, share2_eq, pair_eq, cube_eq, drop_eq, fin_eq, cfin_eq, cf_eq, seg_eq, crow_eq, ccol_eq, ↓placed_eq, ↓allplaced_eq, ↓coreok_eq, ↓deepok_eq, cw_eq, cgam_eq, cact_eq, cbest_eq, ccore_eq]
@[mk_iff] structure cutok (p : ℕ) : Prop where
  lo : (((MT p) % (W : ℕ)) ≤ ((ccore (fun y : ℕ => (CORE y)) (crow p) (ccol p)) % (W : ℕ)))
  hi : (((MT p) / (W : ℕ)) ≤ ((ccore (fun y : ℕ => (CORE y)) (crow p) (ccol p)) / (W : ℕ)))
theorem cutok_eq (p : ℕ) : cutok_ p = 1 ↔ cutok p := …  -- left out, as it's much like another proof
theorem tcell_eq (B : ℕ) (s : ℕ) (x : ℕ) (t : ℕ) (m : ℕ) : tcell B s x t m = ((cell (li (TG B) m) ((nage B s x m) + t))) := by expand; bridge [lane_eq, both_eq, norm_eq, blend_eq, lazy_eq, lerp1_eq, lerp_eq, high_eq, maybe4_eq, lerp4_eq, nest_eq, age_eq, nn_eq, cell_eq, twin_eq, reach_eq, ↓mixok_eq, ↓cellok_eq, xx_eq, ↓armok_eq, bit_eq, mq_eq, slot_eq, arm_eq, sarm_eq, nxt_eq, yy_eq, skip_eq, ↓moveok_eq, ↓nextok_eq, ↓frontok_eq, ↓shapeok_eq, dep_eq, nh_eq, root_eq, li_eq, rad_eq, st_eq, dig_eq, front_eq, nage_eq, slices_eq, span_eq, fp_eq, fld_eq, grid_eq, tiled_eq, record_eq, lo_eq, zs_eq, hi_eq, ↓owns_eq, ↓boxok_eq, ↓kind_eq, listok_eq, ↓lists_eq, ↓cubeok_eq, ↓rowok_eq, ↓midok_eq, cand_eq, nlo_eq, stage_eq, ↓candok_eq, ↓addedok_eq, ↓groupok_eq, ↓rootok_eq, dot_eq, lowrank_eq, squeeze_eq, four_eq, quarter_eq, src_eq, fx_eq, frbox_eq, fterm_eq, fpair_eq, frword_eq, share2_eq, pair_eq, cube_eq, drop_eq, fin_eq, cfin_eq, cf_eq, seg_eq, crow_eq, ccol_eq, ↓placed_eq, ↓allplaced_eq, ↓coreok_eq, ↓deepok_eq, cw_eq, cgam_eq, cact_eq, cbest_eq, ccore_eq, ↓cutok_eq]
theorem link_eq (B : ℕ) (s : ℕ) (x : ℕ) (t : ℕ) (m : ℕ) (n : ℕ) (e : ℕ) : link B s x t m n e = ((if (e = (0 : ℕ)) then (∑ k ∈ Finset.range n, (((tcell B s x t (m + k)) % (32 : ℕ)) * (fld B ((m + k) + (8 : ℕ))))) else (if (n < e) then (0 : ℕ) else ((tcell B s x t (m + (e - (1 : ℕ)))) / (32 : ℕ))))) := by expand; bridge [lane_eq, both_eq, norm_eq, blend_eq, lazy_eq, lerp1_eq, lerp_eq, high_eq, maybe4_eq, lerp4_eq, nest_eq, age_eq, nn_eq, cell_eq, twin_eq, reach_eq, ↓mixok_eq, ↓cellok_eq, xx_eq, ↓armok_eq, bit_eq, mq_eq, slot_eq, arm_eq, sarm_eq, nxt_eq, yy_eq, skip_eq, ↓moveok_eq, ↓nextok_eq, ↓frontok_eq, ↓shapeok_eq, dep_eq, nh_eq, root_eq, li_eq, rad_eq, st_eq, dig_eq, front_eq, nage_eq, slices_eq, span_eq, fp_eq, fld_eq, grid_eq, tiled_eq, record_eq, lo_eq, zs_eq, hi_eq, ↓owns_eq, ↓boxok_eq, ↓kind_eq, listok_eq, ↓lists_eq, ↓cubeok_eq, ↓rowok_eq, ↓midok_eq, cand_eq, nlo_eq, stage_eq, ↓candok_eq, ↓addedok_eq, ↓groupok_eq, ↓rootok_eq, dot_eq, lowrank_eq, squeeze_eq, four_eq, quarter_eq, src_eq, fx_eq, frbox_eq, fterm_eq, fpair_eq, frword_eq, share2_eq, pair_eq, cube_eq, drop_eq, fin_eq, cfin_eq, cf_eq, seg_eq, crow_eq, ccol_eq, ↓placed_eq, ↓allplaced_eq, ↓coreok_eq, ↓deepok_eq, cw_eq, cgam_eq, cact_eq, cbest_eq, ccore_eq, ↓cutok_eq]
theorem llink_eq (B : ℕ) (x : ℕ) (t : ℕ) (e : ℕ) : llink B x t e = ((link B (0 : ℕ) x t (0 : ℕ) (min (3 : ℕ) (nh B)) e)) := …  -- left out, as it's much like another proof
theorem hlink_eq (B : ℕ) (x : ℕ) (t : ℕ) (e : ℕ) : hlink B x t e = (((link B (0 : ℕ) x t (3 : ℕ) ((nh B) - (3 : ℕ)) e) + (if (e ≠ (0 : ℕ)) then (0 : ℕ) else (if ((BC : ℕ) ≤ (TG B)) then (CBASE (front B x)) else ((fld (TG B) (0 : ℕ)) + ((x / (st B (9 : ℕ))) * (st (TG B) (9 : ℕ)))))))) := by expand; bridge [lane_eq, both_eq, norm_eq, blend_eq, lazy_eq, lerp1_eq, lerp_eq, high_eq, maybe4_eq, lerp4_eq, nest_eq, age_eq, nn_eq, cell_eq, twin_eq, reach_eq, ↓mixok_eq, ↓cellok_eq, xx_eq, ↓armok_eq, bit_eq, mq_eq, slot_eq, arm_eq, sarm_eq, nxt_eq, yy_eq, skip_eq, ↓moveok_eq, ↓nextok_eq, ↓frontok_eq, ↓shapeok_eq, dep_eq, nh_eq, root_eq, li_eq, rad_eq, st_eq, dig_eq, front_eq, nage_eq, slices_eq, span_eq, fp_eq, fld_eq, grid_eq, tiled_eq, record_eq, lo_eq, zs_eq, hi_eq, ↓owns_eq, ↓boxok_eq, ↓kind_eq, listok_eq, ↓lists_eq, ↓cubeok_eq, ↓rowok_eq, ↓midok_eq, cand_eq, nlo_eq, stage_eq, ↓candok_eq, ↓addedok_eq, ↓groupok_eq, ↓rootok_eq, dot_eq, lowrank_eq, squeeze_eq, four_eq, quarter_eq, src_eq, fx_eq, frbox_eq, fterm_eq, fpair_eq, frword_eq, share2_eq, pair_eq, cube_eq, drop_eq, fin_eq, cfin_eq, cf_eq, seg_eq, crow_eq, ccol_eq, ↓placed_eq, ↓allplaced_eq, ↓coreok_eq, ↓deepok_eq, cw_eq, cgam_eq, cact_eq, cbest_eq, ccore_eq, ↓cutok_eq]
theorem zlink_eq (B : ℕ) (s : ℕ) (e : ℕ) : zlink B s e = ((link B s (0 : ℕ) ((e / (2 : ℕ)) + (1 : ℕ)) (nh B) (SZ (SH B)) (e % (2 : ℕ)))) := by expand; /-> ⊢ (have v2136_ := SH B; have v2137_ := NH v2136_; have v2138_ := SZ v2136_; have v2139_ := link B s 0 (e / 2 + 1) v2137_ v2138_ (e % 2); v2139_) = … -/ bridge [lane_eq, both_eq, norm_eq, blend_eq, lazy_eq, lerp1_eq, lerp_eq, high_eq, maybe4_eq, lerp4_eq, nest_eq, age_eq, nn_eq, cell_eq, twin_eq, reach_eq, ↓mixok_eq, ↓cellok_eq, xx_eq, ↓armok_eq, bit_eq, mq_eq, slot_eq, arm_eq, sarm_eq, nxt_eq, yy_eq, skip_eq, ↓moveok_eq, ↓nextok_eq, ↓frontok_eq, ↓shapeok_eq, dep_eq, nh_eq, root_eq, li_eq, rad_eq, st_eq, dig_eq, front_eq, nage_eq, slices_eq, span_eq, fp_eq, fld_eq, grid_eq, tiled_eq, record_eq, lo_eq, zs_eq, hi_eq, ↓owns_eq, ↓boxok_eq, ↓kind_eq, listok_eq, ↓lists_eq, ↓cubeok_eq, ↓rowok_eq, ↓midok_eq, cand_eq, nlo_eq, stage_eq, ↓candok_eq, ↓addedok_eq, ↓groupok_eq, ↓rootok_eq, dot_eq, lowrank_eq, squeeze_eq, four_eq, quarter_eq, src_eq, fx_eq, frbox_eq, fterm_eq, fpair_eq, frword_eq, share2_eq, pair_eq, cube_eq, drop_eq, fin_eq, cfin_eq, cf_eq, seg_eq, crow_eq, ccol_eq, ↓placed_eq, ↓allplaced_eq, ↓coreok_eq, ↓deepok_eq, cw_eq, cgam_eq, cact_eq, cbest_eq, ccore_eq, ↓cutok_eq]
theorem ypair_eq (B : ℕ) (s : ℕ) (x : ℕ) (m : ℕ) (b : ℕ) : ypair B s x m b = ((((SIG (dep B)) * (yy (sarm (SH B) m) ((nage B s x m) + (b + (2 : ℕ))))) * (128 : ℕ))) := …  -- left out, as it's much like another proof
theorem yword_eq (B : ℕ) (s : ℕ) (x : ℕ) (m : ℕ) (n : ℕ) (c : ℕ) : yword B s x m n c = ((((c + (∑ k ∈ Finset.range n, (ypair B s x (m + k) (0 : ℕ)))) % (W : ℕ)) + ((c + (∑ k ∈ Finset.range n, (ypair B s x (m + k) (1 : ℕ)))) * (W : ℕ)))) := by expand; /-> ⊢ (c + ∑ v2159_ ∈ Finset.range n, ypair B s x (m + v2159_) 0) % 4294967296 + (c + ∑ v2161_ ∈ Finset.range n, ypair B s x (m + v2161_) 1) * 4294967296 = … -/ bridge [lane_eq, both_eq, norm_eq, blend_eq, lazy_eq, lerp1_eq, lerp_eq, high_eq, maybe4_eq, lerp4_eq, nest_eq, age_eq, nn_eq, cell_eq, twin_eq, reach_eq, ↓mixok_eq, ↓cellok_eq, xx_eq, ↓armok_eq, bit_eq, mq_eq, slot_eq, arm_eq, sarm_eq, nxt_eq, yy_eq, skip_eq, ↓moveok_eq, ↓nextok_eq, ↓frontok_eq, ↓shapeok_eq, dep_eq, nh_eq, root_eq, li_eq, rad_eq, st_eq, dig_eq, front_eq, nage_eq, slices_eq, span_eq, fp_eq, fld_eq, grid_eq, tiled_eq, record_eq, lo_eq, zs_eq, hi_eq, ↓owns_eq, ↓boxok_eq, ↓kind_eq, listok_eq, ↓lists_eq, ↓cubeok_eq, ↓rowok_eq, ↓midok_eq, cand_eq, nlo_eq, stage_eq, ↓candok_eq, ↓addedok_eq, ↓groupok_eq, ↓rootok_eq, dot_eq, lowrank_eq, squeeze_eq, four_eq, quarter_eq, src_eq, fx_eq, frbox_eq, fterm_eq, fpair_eq, frword_eq, share2_eq, pair_eq, cube_eq, drop_eq, fin_eq, cfin_eq, cf_eq, seg_eq, crow_eq, ccol_eq, ↓placed_eq, ↓allplaced_eq, ↓coreok_eq, ↓deepok_eq, cw_eq, cgam_eq, cact_eq, cbest_eq, ccore_eq, ↓cutok_eq]
theorem txx_eq (B : ℕ) (s : ℕ) (x : ℕ) (m : ℕ) : txx B s x m = (((xx (sarm (SH B) m) ((nage B s x m) + (2 : ℕ))) * (P47 : ℕ))) := …  -- left out, as it's much like another proof
theorem spot_eq (C : ℕ) (k : ℕ) (t : ℕ) : spot C k t = (let c := ((cell (li C k) t) % (32 : ℕ)); (if ((c < (rad C k)) ∧ ((age (li C k) c) = t)) then (c * (st C k)) else (P31 : ℕ))) := by expand; bridge [lane_eq, both_eq, norm_eq, blend_eq, lazy_eq, lerp1_eq, lerp_eq, high_eq, maybe4_eq, lerp4_eq, nest_eq, age_eq, nn_eq, cell_eq, twin_eq, reach_eq, ↓mixok_eq, ↓cellok_eq, xx_eq, ↓armok_eq, bit_eq, mq_eq, slot_eq, arm_eq, sarm_eq, nxt_eq, yy_eq, skip_eq, ↓moveok_eq, ↓nextok_eq, ↓frontok_eq, ↓shapeok_eq, dep_eq, nh_eq, root_eq, li_eq, rad_eq, st_eq, dig_eq, front_eq, nage_eq, slices_eq, span_eq, fp_eq, fld_eq, grid_eq, tiled_eq, record_eq, lo_eq, zs_eq, hi_eq, ↓owns_eq, ↓boxok_eq, ↓kind_eq, listok_eq, ↓lists_eq, ↓cubeok_eq, ↓rowok_eq, ↓midok_eq, cand_eq, nlo_eq, stage_eq, ↓candok_eq, ↓addedok_eq, ↓groupok_eq, ↓rootok_eq, dot_eq, lowrank_eq, squeeze_eq, four_eq, quarter_eq, src_eq, fx_eq, frbox_eq, fterm_eq, fpair_eq, frword_eq, share2_eq, pair_eq, cube_eq, drop_eq, fin_eq, cfin_eq, cf_eq, seg_eq, crow_eq, ccol_eq, ↓placed_eq, ↓allplaced_eq, ↓coreok_eq, ↓deepok_eq, cw_eq, cgam_eq, cact_eq, cbest_eq, ccore_eq, ↓cutok_eq]
theorem moved_eq (B : ℕ) (x : ℕ) (m : ℕ) : moved B x m = (((age (li B m) (dig B x m)) + (1 : ℕ))) := …  -- left out, as it's much like another proof
theorem place_eq (B : ℕ) (x : ℕ) (m : ℕ) (e : ℕ) (C : ℕ) : place B x m e C = (((fld C (7 : ℕ)) + (((e - (FB (FS e))) * (st C (9 : ℕ))) + (∑ k ∈ Finset.range ((nh C) - (nlo m)), (spot C ((nlo m) + k) (moved B x (skip m ((nlo m) + k)))))))) := by expand; bridge [lane_eq, both_eq, norm_eq, blend_eq, lazy_eq, lerp1_eq, lerp_eq, high_eq, maybe4_eq, lerp4_eq, nest_eq, age_eq, nn_eq, cell_eq, twin_eq, reach_eq, ↓mixok_eq, ↓cellok_eq, xx_eq, ↓armok_eq, bit_eq, mq_eq, slot_eq, arm_eq, sarm_eq, nxt_eq, yy_eq, skip_eq, ↓moveok_eq, ↓nextok_eq, ↓frontok_eq, ↓shapeok_eq, dep_eq, nh_eq, root_eq, li_eq, rad_eq, st_eq, dig_eq, front_eq, nage_eq, slices_eq, span_eq, fp_eq, fld_eq, grid_eq, tiled_eq, record_eq, lo_eq, zs_eq, hi_eq, ↓owns_eq, ↓boxok_eq, ↓kind_eq, listok_eq, ↓lists_eq, ↓cubeok_eq, ↓rowok_eq, ↓midok_eq, cand_eq, nlo_eq, stage_eq, ↓candok_eq, ↓addedok_eq, ↓groupok_eq, ↓rootok_eq, dot_eq, lowrank_eq, squeeze_eq, four_eq, quarter_eq, src_eq, fx_eq, frbox_eq, fterm_eq, fpair_eq, frword_eq, share2_eq, pair_eq, cube_eq, drop_eq, fin_eq, cfin_eq, cf_eq, seg_eq, crow_eq, ccol_eq, ↓placed_eq, ↓allplaced_eq, ↓coreok_eq, ↓deepok_eq, cw_eq, cgam_eq, cact_eq, cbest_eq, ccore_eq, ↓cutok_eq]
theorem pick_eq (B : ℕ) (x : ℕ) (m : ℕ) (e : ℕ) (n : ℕ) : pick B x m e n = (let p := (place B x m e (cand (((FS e) * (16 : ℕ)) + (B % (16 : ℕ))) n)); (if (p < (P31 : ℕ)) then p else (if (n = (0 : ℕ)) then (HUGE : ℕ) else (pick B x m e (n - (1 : ℕ)))))) := by refine (pick.eq_def ..).trans ?_; bridge [lane_eq, both_eq, norm_eq, blend_eq, lazy_eq, lerp1_eq, lerp_eq, high_eq, maybe4_eq, lerp4_eq, nest_eq, age_eq, nn_eq, cell_eq, twin_eq, reach_eq, ↓mixok_eq, ↓cellok_eq, xx_eq, ↓armok_eq, bit_eq, mq_eq, slot_eq, arm_eq, sarm_eq, nxt_eq, yy_eq, skip_eq, ↓moveok_eq, ↓nextok_eq, ↓frontok_eq, ↓shapeok_eq, dep_eq, nh_eq, root_eq, li_eq, rad_eq, st_eq, dig_eq, front_eq, nage_eq, slices_eq, span_eq, fp_eq, fld_eq, grid_eq, tiled_eq, record_eq, lo_eq, zs_eq, hi_eq, ↓owns_eq, ↓boxok_eq, ↓kind_eq, listok_eq, ↓lists_eq, ↓cubeok_eq, ↓rowok_eq, ↓midok_eq, cand_eq, nlo_eq, stage_eq, ↓candok_eq, ↓addedok_eq, ↓groupok_eq, ↓rootok_eq, dot_eq, lowrank_eq, squeeze_eq, four_eq, quarter_eq, src_eq, fx_eq, frbox_eq, fterm_eq, fpair_eq, frword_eq, share2_eq, pair_eq, cube_eq, drop_eq, fin_eq, cfin_eq, cf_eq, seg_eq, crow_eq, ccol_eq, ↓placed_eq, ↓allplaced_eq, ↓coreok_eq, ↓deepok_eq, cw_eq, cgam_eq, cact_eq, cbest_eq, ccore_eq, ↓cutok_eq]
theorem hact_eq (B : ℕ) (x : ℕ) (m : ℕ) : hact B x m = (((pick B x m (nxt (front B x) m) (4 : ℕ)) + (if (((2 : ℕ) < m) ∧ (m < (nh B))) then (txx B (0 : ℕ) x m) else (0 : ℕ)))) := …  -- left out, as it's much like another proof
theorem lact_eq (B : ℕ) (x : ℕ) (m : ℕ) : lact B x m = ((((dig B x (skip m (0 : ℕ))) + ((dig B x (skip m (1 : ℕ))) * (rad B (skip m (0 : ℕ))))) + (txx B (0 : ℕ) x m))) := by expand; bridge [lane_eq, both_eq, norm_eq, blend_eq, lazy_eq, lerp1_eq, lerp_eq, high_eq, maybe4_eq, lerp4_eq, nest_eq, age_eq, nn_eq, cell_eq, twin_eq, reach_eq, ↓mixok_eq, ↓cellok_eq, xx_eq, ↓armok_eq, bit_eq, mq_eq, slot_eq, arm_eq, sarm_eq, nxt_eq, yy_eq, skip_eq, ↓moveok_eq, ↓nextok_eq, ↓frontok_eq, ↓shapeok_eq, dep_eq, nh_eq, root_eq, li_eq, rad_eq, st_eq, dig_eq, front_eq, nage_eq, slices_eq, span_eq, fp_eq, fld_eq, grid_eq, tiled_eq, record_eq, lo_eq, zs_eq, hi_eq, ↓owns_eq, ↓boxok_eq, ↓kind_eq, listok_eq, ↓lists_eq, ↓cubeok_eq, ↓rowok_eq, ↓midok_eq, cand_eq, nlo_eq, stage_eq, ↓candok_eq, ↓addedok_eq, ↓groupok_eq, ↓rootok_eq, dot_eq, lowrank_eq, squeeze_eq, four_eq, quarter_eq, src_eq, fx_eq, frbox_eq, fterm_eq, fpair_eq, frword_eq, share2_eq, pair_eq, cube_eq, drop_eq, fin_eq, cfin_eq, cf_eq, seg_eq, crow_eq, ccol_eq, ↓placed_eq, ↓allplaced_eq, ↓coreok_eq, ↓deepok_eq, cw_eq, cgam_eq, cact_eq, cbest_eq, ccore_eq, ↓cutok_eq]
theorem uhword_eq (B : ℕ) (x : ℕ) (e : ℕ) : uhword B x e = ((if (((dep B) = (6 : ℕ)) ∨ ((9 : ℕ) < e)) then (hlink B x (2 : ℕ) (e - (10 : ℕ))) else (if (e = (0 : ℕ)) then (yword B (0 : ℕ) x (3 : ℕ) ((nh B) - (3 : ℕ)) ((YF (front B x)) * (128 : ℕ))) else (if ((e + (dep B)) < (10 : ℕ)) then (hact B x (e - (1 : ℕ))) else ((fld ((NG : ℕ) + B) (0 : ℕ)) + ((x / (st B (3 : ℕ))) * (st ((NG : ℕ) + B) (3 : ℕ)))))))) := by expand; bridge [lane_eq, both_eq, norm_eq, blend_eq, lazy_eq, lerp1_eq, lerp_eq, high_eq, maybe4_eq, lerp4_eq, nest_eq, age_eq, nn_eq, cell_eq, twin_eq, reach_eq, ↓mixok_eq, ↓cellok_eq, xx_eq, ↓armok_eq, bit_eq, mq_eq, slot_eq, arm_eq, sarm_eq, nxt_eq, yy_eq, skip_eq, ↓moveok_eq, ↓nextok_eq, ↓frontok_eq, ↓shapeok_eq, dep_eq, nh_eq, root_eq, li_eq, rad_eq, st_eq, dig_eq, front_eq, nage_eq, slices_eq, span_eq, fp_eq, fld_eq, grid_eq, tiled_eq, record_eq, lo_eq, zs_eq, hi_eq, ↓owns_eq, ↓boxok_eq, ↓kind_eq, listok_eq, ↓lists_eq, ↓cubeok_eq, ↓rowok_eq, ↓midok_eq, cand_eq, nlo_eq, stage_eq, ↓candok_eq, ↓addedok_eq, ↓groupok_eq, ↓rootok_eq, dot_eq, lowrank_eq, squeeze_eq, four_eq, quarter_eq, src_eq, fx_eq, frbox_eq, fterm_eq, fpair_eq, frword_eq, share2_eq, pair_eq, cube_eq, drop_eq, fin_eq, cfin_eq, cf_eq, seg_eq, crow_eq, ccol_eq, ↓placed_eq, ↓allplaced_eq, ↓coreok_eq, ↓deepok_eq, cw_eq, cgam_eq, cact_eq, cbest_eq, ccore_eq, ↓cutok_eq]
theorem ulword_eq (B : ℕ) (x : ℕ) (e : ℕ) : ulword B x e = ((if ((dep B) = (6 : ℕ)) then (llink B x ((e / (4 : ℕ)) + (1 : ℕ)) (e % (4 : ℕ))) else (if (e = (0 : ℕ)) then (yword B (0 : ℕ) x (0 : ℕ) (3 : ℕ) (0 : ℕ)) else (if (e < (4 : ℕ)) then (lact B x (e - (1 : ℕ))) else (if ((dep B) = (0 : ℕ)) then (llink B x (2 : ℕ) (e - (4 : ℕ))) else (gword B x (2 : ℕ) (e - (4 : ℕ)))))))) := by expand; bridge [lane_eq, both_eq, norm_eq, blend_eq, lazy_eq, lerp1_eq, lerp_eq, high_eq, maybe4_eq, lerp4_eq, nest_eq, age_eq, nn_eq, cell_eq, twin_eq, reach_eq, ↓mixok_eq, ↓cellok_eq, xx_eq, ↓armok_eq, bit_eq, mq_eq, slot_eq, arm_eq, sarm_eq, nxt_eq, yy_eq, skip_eq, ↓moveok_eq, ↓nextok_eq, ↓frontok_eq, ↓shapeok_eq, dep_eq, nh_eq, root_eq, li_eq, rad_eq, st_eq, dig_eq, front_eq, nage_eq, slices_eq, span_eq, fp_eq, fld_eq, grid_eq, tiled_eq, record_eq, lo_eq, zs_eq, hi_eq, ↓owns_eq, ↓boxok_eq, ↓kind_eq, listok_eq, ↓lists_eq, ↓cubeok_eq, ↓rowok_eq, ↓midok_eq, cand_eq, nlo_eq, stage_eq, ↓candok_eq, ↓addedok_eq, ↓groupok_eq, ↓rootok_eq, dot_eq, lowrank_eq, squeeze_eq, four_eq, quarter_eq, src_eq, fx_eq, frbox_eq, fterm_eq, fpair_eq, frword_eq, share2_eq, pair_eq, cube_eq, drop_eq, fin_eq, cfin_eq, cf_eq, seg_eq, crow_eq, ccol_eq, ↓placed_eq, ↓allplaced_eq, ↓coreok_eq, ↓deepok_eq, cw_eq, cgam_eq, cact_eq, cbest_eq, ccore_eq, ↓cutok_eq]
theorem uzword_eq (B : ℕ) (s : ℕ) (e : ℕ) : uzword B s e = ((if ((dep B) = (6 : ℕ)) then (zlink B s e) else (if (e = (0 : ℕ)) then (yword B s (0 : ℕ) (nh B) (1 : ℕ) (0 : ℕ)) else (txx B s (0 : ℕ) (nh B))))) := …  -- left out, as it's much like another proof
theorem urec_eq (B : ℕ) (y : ℕ) : urec B y = ((record B y (LW B) (HW B) ulword uzword uhword)) := …  -- left out, as it's much like another proof
theorem wlword_eq (B : ℕ) (x : ℕ) (e : ℕ) : wlword B x e = ((∑ m ∈ Finset.range (3 : ℕ), ((dig B x m) * (st (TG B) m)))) := …  -- left out, as it's much like another proof
theorem wrec_eq (B : ℕ) (y : ℕ) : wrec B y = ((record B y (LW B) (HW B) wlword zlink (fun g x e : ℕ => (hlink g x ((e / (6 : ℕ)) + (1 : ℕ)) (e % (6 : ℕ)))))) := …  -- left out, as it's much like another proof
theorem erec_eq (B : ℕ) (y : ℕ) : erec B y = ((record B y (LW B) (HW B) (fun g x e : ℕ => (llink g x (0 : ℕ) e)) zero (fun g x e : ℕ => (hlink g x (0 : ℕ) e)))) := by expand; bridge [lane_eq, both_eq, norm_eq, blend_eq, lazy_eq, lerp1_eq, lerp_eq, high_eq, maybe4_eq, lerp4_eq, nest_eq, age_eq, nn_eq, cell_eq, twin_eq, reach_eq, ↓mixok_eq, ↓cellok_eq, xx_eq, ↓armok_eq, bit_eq, mq_eq, slot_eq, arm_eq, sarm_eq, nxt_eq, yy_eq, skip_eq, ↓moveok_eq, ↓nextok_eq, ↓frontok_eq, ↓shapeok_eq, dep_eq, nh_eq, root_eq, li_eq, rad_eq, st_eq, dig_eq, front_eq, nage_eq, slices_eq, span_eq, fp_eq, fld_eq, grid_eq, tiled_eq, record_eq, lo_eq, zs_eq, hi_eq, ↓owns_eq, ↓boxok_eq, ↓kind_eq, listok_eq, ↓lists_eq, ↓cubeok_eq, ↓rowok_eq, ↓midok_eq, cand_eq, nlo_eq, stage_eq, ↓candok_eq, ↓addedok_eq, ↓groupok_eq, ↓rootok_eq, dot_eq, lowrank_eq, squeeze_eq, four_eq, quarter_eq, src_eq, fx_eq, frbox_eq, fterm_eq, fpair_eq, frword_eq, share2_eq, pair_eq, cube_eq, drop_eq, fin_eq, cfin_eq, cf_eq, seg_eq, crow_eq, ccol_eq, ↓placed_eq, ↓allplaced_eq, ↓coreok_eq, ↓deepok_eq, cw_eq, cgam_eq, cact_eq, cbest_eq, ccore_eq, ↓cutok_eq]
opaque rowlane_seal : {fn : ∀ (z : ℕ) (R : ℕ → ℕ) (FR : ℕ → ℕ) (s : ℕ) (P : ℕ) (q : ℕ) (c : ℕ) (b : ℕ), ℕ // ∀ (z : ℕ) (R : ℕ → ℕ) (FR : ℕ → ℕ) (s : ℕ) (P : ℕ) (q : ℕ) (c : ℕ) (b : ℕ), fn z R FR s P q c b = (let p := ((((lo R P (1 : ℕ) c (0 : ℕ)) % (W : ℕ)) + ((hi R P (12 : ℕ) q (b * (6 : ℕ))) % (W : ℕ))) + (if (z = (0 : ℕ)) then (0 : ℕ) else ((zs R P s (b * (2 : ℕ))) % (W : ℕ)))); (both ((nest lerp (fun y : ℕ => (nest lerp (fun v : ℕ => ((FR v) % (P51 : ℕ))) (fun e : ℕ => (zs R P s ((b * (2 : ℕ)) + (1 : ℕ)))) (fun e : ℕ => (fp P (16 : ℕ))) z y)) (fun e : ℕ => (hi R P (12 : ℕ) q ((b * (6 : ℕ)) + (e + (1 : ℕ))))) (fun e : ℕ => (fp P (((3 : ℕ) + e) + (8 : ℕ)))) ((5 : ℕ) - z) p) / (8 : ℕ)) (65536 : ℕ)))} := ⟨_, fun z R FR s P q c b => rfl⟩
@[irreducible] def rowlane := rowlane_seal.1
theorem rowlane_eq (z : ℕ) (R : ℕ → ℕ) (FR : ℕ → ℕ) (s : ℕ) (P : ℕ) (q : ℕ) (c : ℕ) (b : ℕ) : rowlane z R FR s P q c b = (let p := ((((lo R P (1 : ℕ) c (0 : ℕ)) % (W : ℕ)) + ((hi R P (12 : ℕ) q (b * (6 : ℕ))) % (W : ℕ))) + (if (z = (0 : ℕ)) then (0 : ℕ) else ((zs R P s (b * (2 : ℕ))) % (W : ℕ)))); (both ((nest lerp (fun y : ℕ => (nest lerp (fun v : ℕ => ((FR v) % (P51 : ℕ))) (fun e : ℕ => (zs R P s ((b * (2 : ℕ)) + (1 : ℕ)))) (fun e : ℕ => (fp P (16 : ℕ))) z y)) (fun e : ℕ => (hi R P (12 : ℕ) q ((b * (6 : ℕ)) + (e + (1 : ℕ))))) (fun e : ℕ => (fp P (((3 : ℕ) + e) + (8 : ℕ)))) ((5 : ℕ) - z) p) / (8 : ℕ)) (65536 : ℕ))) := by delta rowlane; exact rowlane_seal.2 z R FR s P q c b
opaque rowword_seal : {fn : ∀ (z : ℕ) (R : ℕ → ℕ) (FR : ℕ → ℕ) (s : ℕ) (P : ℕ) (q : ℕ) (c : ℕ), ℕ // ∀ (z : ℕ) (R : ℕ → ℕ) (FR : ℕ → ℕ) (s : ℕ) (P : ℕ) (q : ℕ) (c : ℕ), fn z R FR s P q c = (((rowlane z R FR s P q c (0 : ℕ)) + ((rowlane z R FR s P q c (1 : ℕ)) * (65536 : ℕ))))} := ⟨_, fun z R FR s P q c => rfl⟩
@[irreducible] def rowword := rowword_seal.1
theorem rowword_eq (z : ℕ) (R : ℕ → ℕ) (FR : ℕ → ℕ) (s : ℕ) (P : ℕ) (q : ℕ) (c : ℕ) : rowword z R FR s P q c = (((rowlane z R FR s P q c (0 : ℕ)) + ((rowlane z R FR s P q c (1 : ℕ)) * (65536 : ℕ)))) := by delta rowword; /-> ⊢ ↑rowword_seal z R FR s P q c = rowlane z R FR s P q c 0 + rowlane z R FR s P q c 1 * 65536 -/ exact rowword_seal.2 z R FR s P q c
opaque deeplane_seal : {fn : ∀ (z : ℕ) (R : ℕ → ℕ) (s : ℕ) (P : ℕ) (q : ℕ) (c : ℕ) (b : ℕ), ℕ // ∀ (z : ℕ) (R : ℕ → ℕ) (s : ℕ) (P : ℕ) (q : ℕ) (c : ℕ) (b : ℕ), fn z R s P q c b = (let p := ((((lo R P (8 : ℕ) c (b * (4 : ℕ))) % (W : ℕ)) + ((hi R P (1 : ℕ) q (0 : ℕ)) % (W : ℕ))) + (if (z = (0 : ℕ)) then (0 : ℕ) else ((zs R P s (b * (2 : ℕ))) % (W : ℕ)))); let u := (nest lerp (fun y : ℕ => ((CORE y) % (P51 : ℕ))) (fun m : ℕ => (if ((m + z) < (3 : ℕ)) then (lo R P (8 : ℕ) c ((b * (4 : ℕ)) + (m + (1 : ℕ)))) else (zs R P s ((b * (2 : ℕ)) + (1 : ℕ))))) (fun m : ℕ => (fp P (m + (8 : ℕ)))) (3 : ℕ) p); ((((u / (P33 : ℕ)) * (16384 : ℕ)) + (((u % (W : ℕ)) * (if (b = (0 : ℕ)) then (P30 : ℕ) else ((fp P (20 : ℕ)) % (P30 : ℕ)))) / (P35 : ℕ))) % (W : ℕ)))} := ⟨_, fun z R s P q c b => rfl⟩
@[irreducible] def deeplane := deeplane_seal.1
theorem deeplane_eq (z : ℕ) (R : ℕ → ℕ) (s : ℕ) (P : ℕ) (q : ℕ) (c : ℕ) (b : ℕ) : deeplane z R s P q c b = (let p := ((((lo R P (8 : ℕ) c (b * (4 : ℕ))) % (W : ℕ)) + ((hi R P (1 : ℕ) q (0 : ℕ)) % (W : ℕ))) + (if (z = (0 : ℕ)) then (0 : ℕ) else ((zs R P s (b * (2 : ℕ))) % (W : ℕ)))); let u := (nest lerp (fun y : ℕ => ((CORE y) % (P51 : ℕ))) (fun m : ℕ => (if ((m + z) < (3 : ℕ)) then (lo R P (8 : ℕ) c ((b * (4 : ℕ)) + (m + (1 : ℕ)))) else (zs R P s ((b * (2 : ℕ)) + (1 : ℕ))))) (fun m : ℕ => (fp P (m + (8 : ℕ)))) (3 : ℕ) p); ((((u / (P33 : ℕ)) * (16384 : ℕ)) + (((u % (W : ℕ)) * (if (b = (0 : ℕ)) then (P30 : ℕ) else ((fp P (20 : ℕ)) % (P30 : ℕ)))) / (P35 : ℕ))) % (W : ℕ))) := by delta deeplane; exact deeplane_seal.2 z R s P q c b
opaque deepword_seal : {fn : ∀ (z : ℕ) (R : ℕ → ℕ) (s : ℕ) (P : ℕ) (q : ℕ) (c : ℕ), ℕ // ∀ (z : ℕ) (R : ℕ → ℕ) (s : ℕ) (P : ℕ) (q : ℕ) (c : ℕ), fn z R s P q c = (((deeplane z R s P q c (0 : ℕ)) + ((deeplane z R s P q c (1 : ℕ)) * (W : ℕ))))} := ⟨_, fun z R s P q c => rfl⟩
@[irreducible] def deepword := deepword_seal.1
theorem deepword_eq (z : ℕ) (R : ℕ → ℕ) (s : ℕ) (P : ℕ) (q : ℕ) (c : ℕ) : deepword z R s P q c = (((deeplane z R s P q c (0 : ℕ)) + ((deeplane z R s P q c (1 : ℕ)) * (W : ℕ)))) := by delta deepword; /-> ⊢ ↑deepword_seal z R s P q c = deeplane z R s P q c 0 + deeplane z R s P q c 1 * 4294967296 -/ exact deepword_seal.2 z R s P q c
opaque weight_seal : {fn : ∀ (L : ℕ → ℕ) (H : ℕ → ℕ) (m : ℕ), ℕ // ∀ (L : ℕ → ℕ) (H : ℕ → ℕ) (m : ℕ), fn L H m = ((if (m < (3 : ℕ)) then (L (m + (1 : ℕ))) else (H (m - (2 : ℕ)))))} := ⟨_, fun L H m => rfl⟩
@[irreducible] def weight := weight_seal.1
theorem weight_eq (L : ℕ → ℕ) (H : ℕ → ℕ) (m : ℕ) : weight L H m = ((if (m < (3 : ℕ)) then (L (m + (1 : ℕ))) else (H (m - (2 : ℕ))))) := by delta weight; /-> ⊢ ↑weight_seal L H m = if m < 3 then L (m + 1) else H (m - 2) -/ exact weight_seal.2 L H m
opaque expand_seal : {fn : ∀ (n : ℕ) (R : ℕ → ℕ) (T : ℕ → ℕ) (P : ℕ) (q : ℕ) (c : ℕ), ℕ // ∀ (n : ℕ) (R : ℕ → ℕ) (T : ℕ → ℕ) (P : ℕ) (q : ℕ) (c : ℕ), fn n R T P q c = ((nest lerp4 (fun y : ℕ => (T y)) (fun m : ℕ => (weight (fun e : ℕ => (lo R P (4 : ℕ) c e)) (fun e : ℕ => (hi R P (n - (2 : ℕ)) q e)) ((n - (4 : ℕ)) + m))) (fun m : ℕ => (fp P (((n - (4 : ℕ)) + m) + (8 : ℕ)))) (n - (n - (4 : ℕ))) (((lo R P (4 : ℕ) c (0 : ℕ)) % (W : ℕ)) + ((hi R P (n - (2 : ℕ)) q (0 : ℕ)) % (W : ℕ)))))} := ⟨_, fun n R T P q c => rfl⟩
@[irreducible] def expand := expand_seal.1
theorem expand_eq (n : ℕ) (R : ℕ → ℕ) (T : ℕ → ℕ) (P : ℕ) (q : ℕ) (c : ℕ) : expand n R T P q c = ((nest lerp4 (fun y : ℕ => (T y)) (fun m : ℕ => (weight (fun e : ℕ => (lo R P (4 : ℕ) c e)) (fun e : ℕ => (hi R P (n - (2 : ℕ)) q e)) ((n - (4 : ℕ)) + m))) (fun m : ℕ => (fp P (((n - (4 : ℕ)) + m) + (8 : ℕ)))) (n - (n - (4 : ℕ))) (((lo R P (4 : ℕ) c (0 : ℕ)) % (W : ℕ)) + ((hi R P (n - (2 : ℕ)) q (0 : ℕ)) % (W : ℕ))))) := by delta expand; exact expand_seal.2 n R T P q c
opaque either_seal : {fn : ∀ (T : ℕ → ℕ) (E : ℕ → ℕ) (top : ℕ) (y : ℕ), ℕ // ∀ (T : ℕ → ℕ) (E : ℕ → ℕ) (top : ℕ) (y : ℕ), fn T E top y = ((if (y < top) then (T y) else (E (y % (P30 : ℕ)))))} := ⟨_, fun T E top y => rfl⟩
@[irreducible] def either := either_seal.1
theorem either_eq (T : ℕ → ℕ) (E : ℕ → ℕ) (top : ℕ) (y : ℕ) : either T E top y = ((if (y < top) then (T y) else (E (y % (P30 : ℕ))))) := by delta either; /-> ⊢ ↑either_seal T E top y = if y < top then T y else E (y % 1073741824) -/ exact either_seal.2 T E top y
opaque ul_seal : {fn : ∀ (d : ℕ) (R : ℕ → ℕ) (P : ℕ) (c : ℕ) (e : ℕ), ℕ // ∀ (d : ℕ) (R : ℕ → ℕ) (P : ℕ) (c : ℕ) (e : ℕ), fn d R P c e = ((lo R P (if (d = (0 : ℕ)) then (8 : ℕ) else (16 : ℕ)) c e))} := ⟨_, fun d R P c e => rfl⟩
@[irreducible] def ul := ul_seal.1
theorem ul_eq (d : ℕ) (R : ℕ → ℕ) (P : ℕ) (c : ℕ) (e : ℕ) : ul d R P c e = ((lo R P (if (d = (0 : ℕ)) then (8 : ℕ) else (16 : ℕ)) c e)) := by delta ul; /-> ⊢ ↑ul_seal d R P c e = lo R P (if d = 0 then 8 else 16) c e -/ exact ul_seal.2 d R P c e
opaque uh_seal : {fn : ∀ (d : ℕ) (R : ℕ → ℕ) (P : ℕ) (q : ℕ) (e : ℕ), ℕ // ∀ (d : ℕ) (R : ℕ → ℕ) (P : ℕ) (q : ℕ) (e : ℕ), fn d R P q e = ((hi R P (if (d = (0 : ℕ)) then (16 : ℕ) else ((11 : ℕ) - d)) q e))} := ⟨_, fun d R P q e => rfl⟩
@[irreducible] def uh := uh_seal.1
theorem uh_eq (d : ℕ) (R : ℕ → ℕ) (P : ℕ) (q : ℕ) (e : ℕ) : uh d R P q e = ((hi R P (if (d = (0 : ℕ)) then (16 : ℕ) else ((11 : ℕ) - d)) q e)) := by delta uh; /-> ⊢ ↑uh_seal d R P q e = hi R P (if d = 0 then 16 else 11 - d) q e -/ exact uh_seal.2 d R P q e
opaque act_seal : {fn : ∀ (z : ℕ) (d : ℕ) (R : ℕ → ℕ) (T : ℕ → ℕ) (S : ℕ → ℕ) (s : ℕ) (P : ℕ) (q : ℕ) (c : ℕ) (m : ℕ), ℕ // ∀ (z : ℕ) (d : ℕ) (R : ℕ → ℕ) (T : ℕ → ℕ) (S : ℕ → ℕ) (s : ℕ) (P : ℕ) (q : ℕ) (c : ℕ) (m : ℕ), fn z d R T S s P q c m = (let u := ((uh d R P q (m + (1 : ℕ))) + (if (m < (3 : ℕ)) then (ul d R P c (m + (1 : ℕ))) else (if (((m + d) + z) < (9 : ℕ)) then c else (c + (zs R P s (1 : ℕ)))))); let v := (if (((m + d) + z) < (9 : ℕ)) then (T (u % (W : ℕ))) else (S (u % (W : ℕ)))); (v + ((both v (16384 : ℕ)) * (u / (P47 : ℕ)))))} := ⟨_, fun z d R T S s P q c m => rfl⟩
@[irreducible] def act := act_seal.1
theorem act_eq (z : ℕ) (d : ℕ) (R : ℕ → ℕ) (T : ℕ → ℕ) (S : ℕ → ℕ) (s : ℕ) (P : ℕ) (q : ℕ) (c : ℕ) (m : ℕ) : act z d R T S s P q c m = (let u := ((uh d R P q (m + (1 : ℕ))) + (if (m < (3 : ℕ)) then (ul d R P c (m + (1 : ℕ))) else (if (((m + d) + z) < (9 : ℕ)) then c else (c + (zs R P s (1 : ℕ)))))); let v := (if (((m + d) + z) < (9 : ℕ)) then (T (u % (W : ℕ))) else (S (u % (W : ℕ)))); (v + ((both v (16384 : ℕ)) * (u / (P47 : ℕ))))) := by delta act; exact act_seal.2 z d R T S s P q c m
def least (f : ℕ → ℕ) (b : ℕ) (u : ℕ) (n : ℕ) : ℕ := (if (n = (0 : ℕ)) then (if (b = (0 : ℕ)) then (u % (W : ℕ)) else u) else (min (least f b u (n - (1 : ℕ))) (if (b = (0 : ℕ)) then ((f (n - (1 : ℕ))) % (W : ℕ)) else (f (n - (1 : ℕ))))))
theorem least_eq (f : ℕ → ℕ) (b : ℕ) (u : ℕ) (n : ℕ) : least f b u n = ((if (n = (0 : ℕ)) then (if (b = (0 : ℕ)) then (u % (W : ℕ)) else u) else (min (least f b u (n - (1 : ℕ))) (if (b = (0 : ℕ)) then ((f (n - (1 : ℕ))) % (W : ℕ)) else (f (n - (1 : ℕ))))))) := by exact least.eq_def ..
opaque best_seal : {fn : ∀ (z : ℕ) (d : ℕ) (R : ℕ → ℕ) (T : ℕ → ℕ) (S : ℕ → ℕ) (s : ℕ) (P : ℕ) (q : ℕ) (c : ℕ) (b : ℕ), ℕ // ∀ (z : ℕ) (d : ℕ) (R : ℕ → ℕ) (T : ℕ → ℕ) (S : ℕ → ℕ) (s : ℕ) (P : ℕ) (q : ℕ) (c : ℕ) (b : ℕ), fn z d R T S s P q c b = (((lane b (least (fun m : ℕ => (act z d R T S s P q c m)) b (((ul d R P c (0 : ℕ)) + (uh d R P q (0 : ℕ))) + (if (z = (0 : ℕ)) then (0 : ℕ) else (zs R P s (0 : ℕ)))) ((9 : ℕ) - d))) % (W : ℕ)))} := ⟨_, fun z d R T S s P q c b => rfl⟩
@[irreducible] def best := best_seal.1
theorem best_eq (z : ℕ) (d : ℕ) (R : ℕ → ℕ) (T : ℕ → ℕ) (S : ℕ → ℕ) (s : ℕ) (P : ℕ) (q : ℕ) (c : ℕ) (b : ℕ) : best z d R T S s P q c b = (((lane b (least (fun m : ℕ => (act z d R T S s P q c m)) b (((ul d R P c (0 : ℕ)) + (uh d R P q (0 : ℕ))) + (if (z = (0 : ℕ)) then (0 : ℕ) else (zs R P s (0 : ℕ)))) ((9 : ℕ) - d))) % (W : ℕ))) := by delta best; exact best_seal.2 z d R T S s P q c b
opaque belllane_seal : {fn : ∀ (z : ℕ) (d : ℕ) (R : ℕ → ℕ) (ROW : ℕ → ℕ) (T : ℕ → ℕ) (S : ℕ → ℕ) (s : ℕ) (P : ℕ) (q : ℕ) (c : ℕ) (b : ℕ), ℕ // ∀ (z : ℕ) (d : ℕ) (R : ℕ → ℕ) (ROW : ℕ → ℕ) (T : ℕ → ℕ) (S : ℕ → ℕ) (s : ℕ) (P : ℕ) (q : ℕ) (c : ℕ) (b : ℕ), fn z d R ROW T S s P q c b = (let v := (best z d R T S s P q c b); let y := ((cube ROW (fun w : ℕ => (both (if (b = (0 : ℕ)) then w else (w / (65536 : ℕ))) (65536 : ℕ))) (fun e : ℕ => (ul d R P c (e + (4 : ℕ)))) P (uh d R P q ((10 : ℕ) - d)) b) / (2048 : ℕ)); ((fin v (drop P v y) (if (b = (0 : ℕ)) then (P30 : ℕ) else ((fp P (20 : ℕ)) % (P30 : ℕ)))) % (W : ℕ)))} := ⟨_, fun z d R ROW T S s P q c b => rfl⟩
@[irreducible] def belllane := belllane_seal.1
theorem belllane_eq (z : ℕ) (d : ℕ) (R : ℕ → ℕ) (ROW : ℕ → ℕ) (T : ℕ → ℕ) (S : ℕ → ℕ) (s : ℕ) (P : ℕ) (q : ℕ) (c : ℕ) (b : ℕ) : belllane z d R ROW T S s P q c b = (let v := (best z d R T S s P q c b); let y := ((cube ROW (fun w : ℕ => (both (if (b = (0 : ℕ)) then w else (w / (65536 : ℕ))) (65536 : ℕ))) (fun e : ℕ => (ul d R P c (e + (4 : ℕ)))) P (uh d R P q ((10 : ℕ) - d)) b) / (2048 : ℕ)); ((fin v (drop P v y) (if (b = (0 : ℕ)) then (P30 : ℕ) else ((fp P (20 : ℕ)) % (P30 : ℕ)))) % (W : ℕ))) := by delta belllane; exact belllane_seal.2 z d R ROW T S s P q c b
opaque bell_seal : {fn : ∀ (z : ℕ) (d : ℕ) (R : ℕ → ℕ) (ROW : ℕ → ℕ) (T : ℕ → ℕ) (S : ℕ → ℕ) (s : ℕ) (P : ℕ) (q : ℕ) (c : ℕ), ℕ // ∀ (z : ℕ) (d : ℕ) (R : ℕ → ℕ) (ROW : ℕ → ℕ) (T : ℕ → ℕ) (S : ℕ → ℕ) (s : ℕ) (P : ℕ) (q : ℕ) (c : ℕ), fn z d R ROW T S s P q c = (((belllane z d R ROW T S s P q c (0 : ℕ)) + ((belllane z d R ROW T S s P q c (1 : ℕ)) * (W : ℕ))))} := ⟨_, fun z d R ROW T S s P q c => rfl⟩
@[irreducible] def bell := bell_seal.1
theorem bell_eq (z : ℕ) (d : ℕ) (R : ℕ → ℕ) (ROW : ℕ → ℕ) (T : ℕ → ℕ) (S : ℕ → ℕ) (s : ℕ) (P : ℕ) (q : ℕ) (c : ℕ) : bell z d R ROW T S s P q c = (((belllane z d R ROW T S s P q c (0 : ℕ)) + ((belllane z d R ROW T S s P q c (1 : ℕ)) * (W : ℕ)))) := by delta bell; /-> ⊢ ↑bell_seal z d R ROW T S s P q c = … -/ exact bell_seal.2 z d R ROW T S s P q c
def back (b : ℕ) (k0 : ℕ) (k1 : ℕ) (k2 : ℕ) (k3 : ℕ) (u : ℕ) : ℕ := (min k3 ((((k0 * u) + (k1 * b)) / (P30 : ℕ)) - k2))
theorem back_eq (b : ℕ) (k0 : ℕ) (k1 : ℕ) (k2 : ℕ) (k3 : ℕ) (u : ℕ) : back b k0 k1 k2 k3 u = ((min k3 ((((k0 * u) + (k1 * b)) / (P30 : ℕ)) - k2))) := by expand; /-> ⊢ min k3 ((k0 * u + k1 * b) / 1073741824 - k2) = min k3 ((k0 * u + k1 * b) / 1073741824 - k2) -/ with_reducible rfl
def back2 (a : ℕ) (b : ℕ) (k0 : ℕ) (k1 : ℕ) (k2 : ℕ) (k3 : ℕ) (u : ℕ) : ℕ := (back a k0 k1 k2 k3 (back b k0 k1 k2 k3 u))
theorem back2_eq (a : ℕ) (b : ℕ) (k0 : ℕ) (k1 : ℕ) (k2 : ℕ) (k3 : ℕ) (u : ℕ) : back2 a b k0 k1 k2 k3 u = ((back a k0 k1 k2 k3 (back b k0 k1 k2 k3 u))) := by expand; /-> ⊢ back a k0 k1 k2 k3 (back b k0 k1 k2 k3 u) = back a k0 k1 k2 k3 (back b k0 k1 k2 k3 u) -/ with_reducible rfl
theorem close_eq (j : ℕ) (s : ℕ) (x : ℕ) : close j s x = (let w := (fun m : ℕ => (cell (li (root j) m) ((nage ((root j) + (14 : ℕ)) s x m) + (2 : ℕ)))); (nest lerp1 (fun y : ℕ => ((src y) * (4096 : ℕ))) (fun m : ℕ => ((w m) / (32 : ℕ))) (fun m : ℕ => (sst j m)) (9 : ℕ) ((SB j) + (∑ m ∈ Finset.range (10 : ℕ), (((w m) % (32 : ℕ)) * (sst j m)))))) := by expand; bridge [lane_eq, both_eq, norm_eq, blend_eq, lazy_eq, lerp1_eq, lerp_eq, high_eq, maybe4_eq, lerp4_eq, nest_eq, age_eq, nn_eq, cell_eq, twin_eq, reach_eq, ↓mixok_eq, ↓cellok_eq, xx_eq, ↓armok_eq, bit_eq, mq_eq, slot_eq, arm_eq, sarm_eq, nxt_eq, yy_eq, skip_eq, ↓moveok_eq, ↓nextok_eq, ↓frontok_eq, ↓shapeok_eq, dep_eq, nh_eq, root_eq, li_eq, rad_eq, st_eq, dig_eq, front_eq, nage_eq, slices_eq, span_eq, fp_eq, fld_eq, grid_eq, tiled_eq, record_eq, lo_eq, zs_eq, hi_eq, ↓owns_eq, ↓boxok_eq, ↓kind_eq, listok_eq, ↓lists_eq, ↓cubeok_eq, ↓rowok_eq, ↓midok_eq, cand_eq, nlo_eq, stage_eq, ↓candok_eq, ↓addedok_eq, ↓groupok_eq, ↓rootok_eq, dot_eq, lowrank_eq, squeeze_eq, four_eq, quarter_eq, src_eq, fx_eq, frbox_eq, fterm_eq, fpair_eq, frword_eq, share2_eq, pair_eq, cube_eq, drop_eq, fin_eq, cfin_eq, cf_eq, seg_eq, crow_eq, ccol_eq, ↓placed_eq, ↓allplaced_eq, ↓coreok_eq, ↓deepok_eq, cw_eq, cgam_eq, cact_eq, cbest_eq, ccore_eq, ↓cutok_eq, rowlane_eq, rowword_eq, deeplane_eq, deepword_eq, weight_eq, expand_eq, either_eq, ul_eq, uh_eq, act_eq, least_eq, best_eq, belllane_eq, bell_eq, back_eq, back2_eq]
opaque rootwt_seal : {fn : ∀ (R : ℕ → ℕ) (P : ℕ) (q : ℕ) (c : ℕ) (m : ℕ), ℕ // ∀ (R : ℕ → ℕ) (P : ℕ) (q : ℕ) (c : ℕ) (m : ℕ), fn R P q c m = ((weight (fun e : ℕ => (ul (0 : ℕ) R P c (e + (4 : ℕ)))) (fun e : ℕ => (uh (0 : ℕ) R P q (e + (10 : ℕ)))) m))} := ⟨_, fun R P q c m => rfl⟩
@[irreducible] def rootwt := rootwt_seal.1
theorem rootwt_eq (R : ℕ → ℕ) (P : ℕ) (q : ℕ) (c : ℕ) (m : ℕ) : rootwt R P q c m = ((weight (fun e : ℕ => (ul (0 : ℕ) R P c (e + (4 : ℕ)))) (fun e : ℕ => (uh (0 : ℕ) R P q (e + (10 : ℕ)))) m)) := by delta rootwt; /-> ⊢ ↑rootwt_seal R P q c m = weight (fun e => ul 0 R P c (e + 4)) (fun e => uh 0 R P q (e + 10)) m -/ exact rootwt_seal.2 R P q c m
opaque rootin_seal : {fn : ∀ (n : ℕ) (R : ℕ → ℕ) (T : ℕ → ℕ) (P : ℕ) (q : ℕ) (c : ℕ), ℕ // ∀ (n : ℕ) (R : ℕ → ℕ) (T : ℕ → ℕ) (P : ℕ) (q : ℕ) (c : ℕ), fn n R T P q c = ((nest lerp1 (fun y : ℕ => ((T y) % (W : ℕ))) (fun m : ℕ => (rootwt R P q c m)) (fun m : ℕ => (fp P (m + (8 : ℕ)))) n (((ul (0 : ℕ) R P c (4 : ℕ)) % (W : ℕ)) + ((uh (0 : ℕ) R P q (10 : ℕ)) % (W : ℕ)))))} := ⟨_, fun n R T P q c => rfl⟩
@[irreducible] def rootin := rootin_seal.1
theorem rootin_eq (n : ℕ) (R : ℕ → ℕ) (T : ℕ → ℕ) (P : ℕ) (q : ℕ) (c : ℕ) : rootin n R T P q c = ((nest lerp1 (fun y : ℕ => ((T y) % (W : ℕ))) (fun m : ℕ => (rootwt R P q c m)) (fun m : ℕ => (fp P (m + (8 : ℕ)))) n (((ul (0 : ℕ) R P c (4 : ℕ)) % (W : ℕ)) + ((uh (0 : ℕ) R P q (10 : ℕ)) % (W : ℕ))))) := by delta rootin; exact rootin_seal.2 n R T P q c
opaque quickin_seal : {fn : ∀ (R : ℕ → ℕ) (T : ℕ → ℕ) (slow : ℕ → ℕ) (x : ℕ) (P : ℕ) (q : ℕ) (c : ℕ), ℕ // ∀ (R : ℕ → ℕ) (T : ℕ → ℕ) (slow : ℕ → ℕ) (x : ℕ) (P : ℕ) (q : ℕ) (c : ℕ), fn R T slow x P q c = (let u := (rootin (5 : ℕ) R T P q c); (if ((((rootwt R P q c (5 : ℕ)) + (rootwt R P q c (6 : ℕ))) + (rootwt R P q c (7 : ℕ))) = (0 : ℕ)) then u else (slow x)))} := ⟨_, fun R T slow x P q c => rfl⟩
@[irreducible] def quickin := quickin_seal.1
theorem quickin_eq (R : ℕ → ℕ) (T : ℕ → ℕ) (slow : ℕ → ℕ) (x : ℕ) (P : ℕ) (q : ℕ) (c : ℕ) : quickin R T slow x P q c = (let u := (rootin (5 : ℕ) R T P q c); (if ((((rootwt R P q c (5 : ℕ)) + (rootwt R P q c (6 : ℕ))) + (rootwt R P q c (7 : ℕ))) = (0 : ℕ)) then u else (slow x))) := by delta quickin; /-> ⊢ ↑quickin_seal R T slow x P q c = … -/ exact quickin_seal.2 R T slow x P q c
opaque steps_seal : {fn : ∀ (R : ℕ → ℕ) (T : ℕ → ℕ) (S : ℕ → ℕ) (j : ℕ) (s : ℕ) (P : ℕ) (q : ℕ) (c : ℕ) (u : ℕ → ℕ), ℕ // ∀ (R : ℕ → ℕ) (T : ℕ → ℕ) (S : ℕ → ℕ) (j : ℕ) (s : ℕ) (P : ℕ) (q : ℕ) (c : ℕ) (u : ℕ → ℕ), fn R T S j s P q c u = ((back2 (best (1 : ℕ) (0 : ℕ) R T S s P q c (0 : ℕ)) (best (1 : ℕ) (0 : ℕ) R T S s P q c (1 : ℕ)) ((RK ((j * (4 : ℕ)) + (0 : ℕ))) % (W : ℕ)) ((RK ((j * (4 : ℕ)) + (1 : ℕ))) % (W : ℕ)) (RK ((j * (4 : ℕ)) + (2 : ℕ))) ((RK ((j * (4 : ℕ)) + (3 : ℕ))) % (W : ℕ)) (u (0 : ℕ))))} := ⟨_, fun R T S j s P q c u => rfl⟩
@[irreducible] def steps := steps_seal.1
theorem steps_eq (R : ℕ → ℕ) (T : ℕ → ℕ) (S : ℕ → ℕ) (j : ℕ) (s : ℕ) (P : ℕ) (q : ℕ) (c : ℕ) (u : ℕ → ℕ) : steps R T S j s P q c u = ((back2 (best (1 : ℕ) (0 : ℕ) R T S s P q c (0 : ℕ)) (best (1 : ℕ) (0 : ℕ) R T S s P q c (1 : ℕ)) ((RK ((j * (4 : ℕ)) + (0 : ℕ))) % (W : ℕ)) ((RK ((j * (4 : ℕ)) + (1 : ℕ))) % (W : ℕ)) (RK ((j * (4 : ℕ)) + (2 : ℕ))) ((RK ((j * (4 : ℕ)) + (3 : ℕ))) % (W : ℕ)) (u (0 : ℕ)))) := by delta steps; exact steps_seal.2 R T S j s P q c u
def ye (j : ℕ) (d : ℕ) (i : ℕ) (t : ℕ) : ℕ := (YE ((((((j * (6 : ℕ)) + d) * (10 : ℕ)) + i) * (128 : ℕ)) + (min t (127 : ℕ))))
theorem ye_eq (j : ℕ) (d : ℕ) (i : ℕ) (t : ℕ) : ye j d i t = ((YE ((((((j * (6 : ℕ)) + d) * (10 : ℕ)) + i) * (128 : ℕ)) + (min t (127 : ℕ))))) := by expand; /-> ⊢ YE (((j * 6 + d) * 10 + i) * 128 + min t 127) = YE (((j * 6 + d) * 10 + i) * 128 + min t 127) -/ with_reducible rfl
abbrev yover (j : ℕ) (d : ℕ) (i : ℕ) (t : ℕ) (V : ℕ) : Prop := (((8192 : ℕ) * (yy i t)) ≤ ((((8192 : ℕ) - ((cell V t) / (32 : ℕ))) * (ye j d i (age V ((cell V t) % (32 : ℕ))))) + (((cell V t) / (32 : ℕ)) * (ye j d i (age V (((cell V t) % (32 : ℕ)) + (1 : ℕ)))))))
theorem yover_eq (j : ℕ) (d : ℕ) (i : ℕ) (t : ℕ) (V : ℕ) : yover j d i t V = ((((8192 : ℕ) * (yy i t)) ≤ ((((8192 : ℕ) - ((cell V t) / (32 : ℕ))) * (ye j d i (age V ((cell V t) % (32 : ℕ))))) + (((cell V t) / (32 : ℕ)) * (ye j d i (age V (((cell V t) % (32 : ℕ)) + (1 : ℕ)))))))) := by expand; with_reducible rfl
theorem yext_eq (B : ℕ) (s : ℕ) (x : ℕ) (m : ℕ) : yext B s x m = ((ye (SJ (SH B)) (dep B) (sarm (SH B) m) ((nage B s x m) + (1 : ℕ)))) := …  -- left out, as it's much like another proof
def most (f : ℕ → ℕ) (n : ℕ) : ℕ := (if (n = (0 : ℕ)) then (f (0 : ℕ)) else (max (most f (n - (1 : ℕ))) (f n)))
theorem most_eq (f : ℕ → ℕ) (n : ℕ) : most f n = ((if (n = (0 : ℕ)) then (f (0 : ℕ)) else (max (most f (n - (1 : ℕ))) (f n)))) := by exact most.eq_def ..
@[mk_iff] structure ylane (B : ℕ) (s : ℕ) (x : ℕ) (w : ℕ) : Prop where
  le : ((((most (fun d : ℕ => (((YC (((front B x) * (7 : ℕ)) + d)) * (8192 : ℕ)) + ((SIG d) * (∑ m ∈ Finset.range ((9 : ℕ) - (dep B)), (yext B s x m))))) (6 : ℕ)) * (128 : ℕ)) + (1 : ℕ)) ≤ ((w + ((w % (16384 : ℕ)) * (xx (sarm (SH B) (9 : ℕ)) ((dep B) + (1 : ℕ))))) + (P31 : ℕ)))
theorem ylane_eq (B : ℕ) (s : ℕ) (x : ℕ) (w : ℕ) : ylane_ B s x w = 1 ↔ ylane B s x w := …  -- left out, as it's much like another proof
opaque CRU_seal : {fn : ∀ (j : ℕ) (x : ℕ), ℕ // ∀ (j : ℕ) (x : ℕ), fn j x = ((chunk ((CO (1 : ℕ) (j * (14 : ℕ))) + x)))} := ⟨_, fun j x => rfl⟩
@[irreducible] def CRU := CRU_seal.1
theorem CRU_eq (j : ℕ) (x : ℕ) : CRU j x = ((chunk ((CO (1 : ℕ) (j * (14 : ℕ))) + x))) := by delta CRU; /-> ⊢ ↑CRU_seal j x = chunk (CO 1 (j * 14) + x) -/ exact CRU_seal.2 j x
theorem CRU_raw : raw% run CRU => CRU := …  -- left out, as it's much like another proof
opaque RU_seal : {fn : ∀ (j : ℕ) (x : ℕ), ℕ // ∀ (j : ℕ) (x : ℕ), fn j x = ((urec ((CRU j) (x / (64 : ℕ))) x))} := ⟨_, fun j x => rfl⟩
@[irreducible] def RU := RU_seal.1
theorem RU_eq (j : ℕ) (x : ℕ) : RU j x = ((urec ((CRU j) (x / (64 : ℕ))) x)) := by delta RU; /-> ⊢ ↑RU_seal j x = urec (CRU j (x / 64)) x -/ exact RU_seal.2 j x
theorem RU_raw : raw% run RU => RU := …  -- left out, as it's much like another proof
opaque CRW_seal : {fn : ∀ (j : ℕ) (x : ℕ), ℕ // ∀ (j : ℕ) (x : ℕ), fn j x = ((chunk ((CO (3 : ℕ) (j * (14 : ℕ))) + x)))} := ⟨_, fun j x => rfl⟩
@[irreducible] def CRW := CRW_seal.1
theorem CRW_eq (j : ℕ) (x : ℕ) : CRW j x = ((chunk ((CO (3 : ℕ) (j * (14 : ℕ))) + x))) := by delta CRW; /-> ⊢ ↑CRW_seal j x = chunk (CO 3 (j * 14) + x) -/ exact CRW_seal.2 j x
theorem CRW_raw : raw% run CRW => CRW := …  -- left out, as it's much like another proof
opaque RW_seal : {fn : ∀ (j : ℕ) (x : ℕ), ℕ // ∀ (j : ℕ) (x : ℕ), fn j x = ((wrec ((CRW j) (x / (64 : ℕ))) x))} := ⟨_, fun j x => rfl⟩
@[irreducible] def RW := RW_seal.1
theorem RW_eq (j : ℕ) (x : ℕ) : RW j x = ((wrec ((CRW j) (x / (64 : ℕ))) x)) := by delta RW; /-> ⊢ ↑RW_seal j x = wrec (CRW j (x / 64)) x -/ exact RW_seal.2 j x
theorem RW_raw : raw% run RW => RW := …  -- left out, as it's much like another proof
opaque CRE_seal : {fn : ∀ (j : ℕ) (x : ℕ), ℕ // ∀ (j : ℕ) (x : ℕ), fn j x = ((chunk ((CO (5 : ℕ) (j * (14 : ℕ))) + x)))} := ⟨_, fun j x => rfl⟩
@[irreducible] def CRE := CRE_seal.1
theorem CRE_eq (j : ℕ) (x : ℕ) : CRE j x = ((chunk ((CO (5 : ℕ) (j * (14 : ℕ))) + x))) := by delta CRE; /-> ⊢ ↑CRE_seal j x = chunk (CO 5 (j * 14) + x) -/ exact CRE_seal.2 j x
theorem CRE_raw : raw% run CRE => CRE := …  -- left out, as it's much like another proof
opaque RE_seal : {fn : ∀ (j : ℕ) (x : ℕ), ℕ // ∀ (j : ℕ) (x : ℕ), fn j x = ((erec ((CRE j) (x / (64 : ℕ))) x))} := ⟨_, fun j x => rfl⟩
@[irreducible] def RE := RE_seal.1
theorem RE_eq (j : ℕ) (x : ℕ) : RE j x = ((erec ((CRE j) (x / (64 : ℕ))) x)) := by delta RE; /-> ⊢ ↑RE_seal j x = erec (CRE j (x / 64)) x -/ exact RE_seal.2 j x
theorem RE_raw : raw% run RE => RE := …  -- left out, as it's much like another proof
opaque CRF_seal : {fn : ∀ (j : ℕ) (x : ℕ), ℕ // ∀ (j : ℕ) (x : ℕ), fn j x = ((chunk ((CO (7 : ℕ) (j * (14 : ℕ))) + x)))} := ⟨_, fun j x => rfl⟩
@[irreducible] def CRF := CRF_seal.1
theorem CRF_eq (j : ℕ) (x : ℕ) : CRF j x = ((chunk ((CO (7 : ℕ) (j * (14 : ℕ))) + x))) := by delta CRF; /-> ⊢ ↑CRF_seal j x = chunk (CO 7 (j * 14) + x) -/ exact CRF_seal.2 j x
theorem CRF_raw : raw% run CRF => CRF := …  -- left out, as it's much like another proof
opaque RF_seal : {fn : ∀ (j : ℕ) (x : ℕ), ℕ // ∀ (j : ℕ) (x : ℕ), fn j x = ((frec ((CRF j) (x / (64 : ℕ))) x))} := ⟨_, fun j x => rfl⟩
@[irreducible] def RF := RF_seal.1
theorem RF_eq (j : ℕ) (x : ℕ) : RF j x = ((frec ((CRF j) (x / (64 : ℕ))) x)) := by delta RF; /-> ⊢ ↑RF_seal j x = frec (CRF j (x / 64)) x -/ exact RF_seal.2 j x
theorem RF_raw : raw% run RF => RF := …  -- left out, as it's much like another proof
opaque CFR_seal : {fn : ∀ (j : ℕ) (x : ℕ), ℕ // ∀ (j : ℕ) (x : ℕ), fn j x = ((gw (chunk ((CO (6 : ℕ) (j * (14 : ℕ))) + (x / (2 : ℕ)))) (x % (2 : ℕ))))} := ⟨_, fun j x => rfl⟩
@[irreducible] def CFR := CFR_seal.1
theorem CFR_eq (j : ℕ) (x : ℕ) : CFR j x = ((gw (chunk ((CO (6 : ℕ) (j * (14 : ℕ))) + (x / (2 : ℕ)))) (x % (2 : ℕ)))) := by delta CFR; /-> ⊢ ↑CFR_seal j x = gw (chunk (CO 6 (j * 14) + x / 2)) (x % 2) -/ exact CFR_seal.2 j x
theorem CFR_raw : raw% run CFR => CFR := …  -- left out, as it's much like another proof
opaque FRlast_seal : {fn : ∀ (j : ℕ), ℕ // ∀ (j : ℕ), fn j = ((((span (6 : ℕ) (j * (14 : ℕ)) (14 : ℕ)) * (64 : ℕ)) - (1 : ℕ)))} := ⟨_, fun j => rfl⟩
@[irreducible] def FRlast := FRlast_seal.1
theorem FRlast_eq (j : ℕ) : FRlast j = ((((span (6 : ℕ) (j * (14 : ℕ)) (14 : ℕ)) * (64 : ℕ)) - (1 : ℕ))) := by delta FRlast; /-> ⊢ ↑FRlast_seal j = span 6 (j * 14) 14 * 64 - 1 -/ exact FRlast_seal.2 j
theorem FRlast_raw : raw% run FRlast => FRlast := …  -- left out, as it's much like another proof
opaque FR_seal : {fn : ∀ (j : ℕ) (x : ℕ), ℕ // ∀ (j : ℕ) (x : ℕ), fn j x = ((tiled (CFR j) x (fun P q c : ℕ => (frword (RF j) P q c))))} := ⟨_, fun j x => rfl⟩
@[irreducible] def FR := FR_seal.1
theorem FR_eq (j : ℕ) (x : ℕ) : FR j x = ((tiled (CFR j) x (fun P q c : ℕ => (frword (RF j) P q c)))) := by delta FR; /-> ⊢ ↑FR_seal j x = tiled (CFR j) x fun P q c => frword (RF j) P q c -/ exact FR_seal.2 j x
theorem FR_raw : raw% run FR => FR := …  -- left out, as it's much like another proof
opaque CAROW_seal : {fn : ∀ (j : ℕ) (x : ℕ), ℕ // ∀ (j : ℕ) (x : ℕ), fn j x = ((gw (chunk ((CO (2 : ℕ) (j * (14 : ℕ))) + (x / (2 : ℕ)))) (x % (2 : ℕ))))} := ⟨_, fun j x => rfl⟩
@[irreducible] def CAROW := CAROW_seal.1
theorem CAROW_eq (j : ℕ) (x : ℕ) : CAROW j x = ((gw (chunk ((CO (2 : ℕ) (j * (14 : ℕ))) + (x / (2 : ℕ)))) (x % (2 : ℕ)))) := by delta CAROW; /-> ⊢ ↑CAROW_seal j x = gw (chunk (CO 2 (j * 14) + x / 2)) (x % 2) -/ exact CAROW_seal.2 j x
theorem CAROW_raw : raw% run CAROW => CAROW := …  -- left out, as it's much like another proof
opaque AROWlast_seal : {fn : ∀ (j : ℕ), ℕ // ∀ (j : ℕ), fn j = ((((span (2 : ℕ) (j * (14 : ℕ)) (7 : ℕ)) * (64 : ℕ)) - (1 : ℕ)))} := ⟨_, fun j => rfl⟩
@[irreducible] def AROWlast := AROWlast_seal.1
theorem AROWlast_eq (j : ℕ) : AROWlast j = ((((span (2 : ℕ) (j * (14 : ℕ)) (7 : ℕ)) * (64 : ℕ)) - (1 : ℕ))) := by delta AROWlast; /-> ⊢ ↑AROWlast_seal j = span 2 (j * 14) 7 * 64 - 1 -/ exact AROWlast_seal.2 j
theorem AROWlast_raw : raw% run AROWlast => AROWlast := …  -- left out, as it's much like another proof
opaque AROW_seal : {fn : ∀ (j : ℕ) (x : ℕ), ℕ // ∀ (j : ℕ) (x : ℕ), fn j x = ((tiled (CAROW j) x (fun P q c : ℕ => (rowword (0 : ℕ) (RW j) (FR j) (0 : ℕ) P q c))))} := ⟨_, fun j x => rfl⟩
@[irreducible] def AROW := AROW_seal.1
theorem AROW_eq (j : ℕ) (x : ℕ) : AROW j x = ((tiled (CAROW j) x (fun P q c : ℕ => (rowword (0 : ℕ) (RW j) (FR j) (0 : ℕ) P q c)))) := by delta AROW; /-> ⊢ ↑AROW_seal j x = tiled (CAROW j) x fun P q c => rowword 0 (RW j) (FR j) 0 P q c -/ exact AROW_seal.2 j x
theorem AROW_raw : raw% run AROW => AROW := …  -- left out, as it's much like another proof
opaque CA6_seal : {fn : ∀ (j : ℕ) (x : ℕ), ℕ // ∀ (j : ℕ) (x : ℕ), fn j x = ((gw (chunk ((CO (0 : ℕ) ((j * (14 : ℕ)) + (6 : ℕ))) + (x / (2 : ℕ)))) (x % (2 : ℕ))))} := ⟨_, fun j x => rfl⟩
@[irreducible] def CA6 := CA6_seal.1
theorem CA6_eq (j : ℕ) (x : ℕ) : CA6 j x = ((gw (chunk ((CO (0 : ℕ) ((j * (14 : ℕ)) + (6 : ℕ))) + (x / (2 : ℕ)))) (x % (2 : ℕ)))) := by delta CA6; /-> ⊢ ↑CA6_seal j x = gw (chunk (CO 0 (j * 14 + 6) + x / 2)) (x % 2) -/ exact CA6_seal.2 j x
theorem CA6_raw : raw% run CA6 => CA6 := …  -- left out, as it's much like another proof
opaque A6last_seal : {fn : ∀ (j : ℕ), ℕ // ∀ (j : ℕ), fn j = ((((span (0 : ℕ) ((j * (14 : ℕ)) + (6 : ℕ)) (1 : ℕ)) * (64 : ℕ)) - (1 : ℕ)))} := ⟨_, fun j => rfl⟩
@[irreducible] def A6last := A6last_seal.1
theorem A6last_eq (j : ℕ) : A6last j = ((((span (0 : ℕ) ((j * (14 : ℕ)) + (6 : ℕ)) (1 : ℕ)) * (64 : ℕ)) - (1 : ℕ))) := by delta A6last; /-> ⊢ ↑A6last_seal j = span 0 (j * 14 + 6) 1 * 64 - 1 -/ exact A6last_seal.2 j
theorem A6last_raw : raw% run A6last => A6last := …  -- left out, as it's much like another proof
opaque A6_seal : {fn : ∀ (j : ℕ) (x : ℕ), ℕ // ∀ (j : ℕ) (x : ℕ), fn j x = ((tiled (CA6 j) x (fun P q c : ℕ => (deepword (0 : ℕ) (RU j) (0 : ℕ) P q c))))} := ⟨_, fun j x => rfl⟩
@[irreducible] def A6 := A6_seal.1
theorem A6_eq (j : ℕ) (x : ℕ) : A6 j x = ((tiled (CA6 j) x (fun P q c : ℕ => (deepword (0 : ℕ) (RU j) (0 : ℕ) P q c)))) := by delta A6; /-> ⊢ ↑A6_seal j x = tiled (CA6 j) x fun P q c => deepword 0 (RU j) 0 P q c -/ exact A6_seal.2 j x
theorem A6_raw : raw% run A6 => A6 := …  -- left out, as it's much like another proof
opaque EA6_seal : {fn : ∀ (j : ℕ) (x : ℕ), ℕ // ∀ (j : ℕ) (x : ℕ), fn j x = ((0 : ℕ))} := ⟨_, fun j x => rfl⟩
@[irreducible] def EA6 := EA6_seal.1
theorem EA6_eq (j : ℕ) (x : ℕ) : EA6 j x = ((0 : ℕ)) := by delta EA6; /-> ⊢ ↑EA6_seal j x = 0 -/ exact EA6_seal.2 j x
theorem EA6_raw : raw% run EA6 => EA6 := …  -- left out, as it's much like another proof
opaque CA5_seal : {fn : ∀ (j : ℕ) (x : ℕ), ℕ // ∀ (j : ℕ) (x : ℕ), fn j x = ((gw (chunk ((CO (0 : ℕ) ((j * (14 : ℕ)) + (5 : ℕ))) + (x / (2 : ℕ)))) (x % (2 : ℕ))))} := ⟨_, fun j x => rfl⟩
@[irreducible] def CA5 := CA5_seal.1
theorem CA5_eq (j : ℕ) (x : ℕ) : CA5 j x = ((gw (chunk ((CO (0 : ℕ) ((j * (14 : ℕ)) + (5 : ℕ))) + (x / (2 : ℕ)))) (x % (2 : ℕ)))) := by delta CA5; exact CA5_seal.2 j x
theorem CA5_raw : raw% run CA5 => CA5 := …  -- left out, as it's much like another proof
opaque A5last_seal : {fn : ∀ (j : ℕ), ℕ // ∀ (j : ℕ), fn j = ((((span (0 : ℕ) ((j * (14 : ℕ)) + (5 : ℕ)) (1 : ℕ)) * (64 : ℕ)) - (1 : ℕ)))} := ⟨_, fun j => rfl⟩
@[irreducible] def A5last := A5last_seal.1
theorem A5last_eq (j : ℕ) : A5last j = ((((span (0 : ℕ) ((j * (14 : ℕ)) + (5 : ℕ)) (1 : ℕ)) * (64 : ℕ)) - (1 : ℕ))) := by delta A5last; exact A5last_seal.2 j
theorem A5last_raw : raw% run A5last => A5last := …  -- left out, as it's much like another proof
opaque A5_seal : {fn : ∀ (j : ℕ) (x : ℕ), ℕ // ∀ (j : ℕ) (x : ℕ), fn j x = ((tiled (CA5 j) x (fun P q c : ℕ => (bell (0 : ℕ) (5 : ℕ) (RU j) (AROW j) (fun y : ℕ => (either (A6 j) (EA6 j) (A6last j) y)) (fun y : ℕ => (either (A6 j) (EA6 j) (A6last j) y)) (0 : ℕ) P q c))))} := ⟨_, fun j x => rfl⟩
@[irreducible] def A5 := A5_seal.1
theorem A5_eq (j : ℕ) (x : ℕ) : A5 j x = ((tiled (CA5 j) x (fun P q c : ℕ => (bell (0 : ℕ) (5 : ℕ) (RU j) (AROW j) (fun y : ℕ => (either (A6 j) (EA6 j) (A6last j) y)) (fun y : ℕ => (either (A6 j) (EA6 j) (A6last j) y)) (0 : ℕ) P q c)))) := by delta A5; exact A5_seal.2 j x
theorem A5_raw : raw% run A5 => A5 := …  -- left out, as it's much like another proof
opaque CEA5_seal : {fn : ∀ (j : ℕ) (x : ℕ), ℕ // ∀ (j : ℕ) (x : ℕ), fn j x = ((gw (chunk ((CO (4 : ℕ) ((j * (14 : ℕ)) + (5 : ℕ))) + (x / (2 : ℕ)))) (x % (2 : ℕ))))} := ⟨_, fun j x => rfl⟩
@[irreducible] def CEA5 := CEA5_seal.1
theorem CEA5_eq (j : ℕ) (x : ℕ) : CEA5 j x = ((gw (chunk ((CO (4 : ℕ) ((j * (14 : ℕ)) + (5 : ℕ))) + (x / (2 : ℕ)))) (x % (2 : ℕ)))) := by delta CEA5; /-> ⊢ ↑CEA5_seal j x = gw (chunk (CO 4 (j * 14 + 5) + x / 2)) (x % 2) -/ exact CEA5_seal.2 j x
theorem CEA5_raw : raw% run CEA5 => CEA5 := …  -- left out, as it's much like another proof
opaque EA5last_seal : {fn : ∀ (j : ℕ), ℕ // ∀ (j : ℕ), fn j = ((((span (4 : ℕ) ((j * (14 : ℕ)) + (5 : ℕ)) (1 : ℕ)) * (64 : ℕ)) - (1 : ℕ)))} := ⟨_, fun j => rfl⟩
@[irreducible] def EA5last := EA5last_seal.1
theorem EA5last_eq (j : ℕ) : EA5last j = ((((span (4 : ℕ) ((j * (14 : ℕ)) + (5 : ℕ)) (1 : ℕ)) * (64 : ℕ)) - (1 : ℕ))) := by delta EA5last; /-> ⊢ ↑EA5last_seal j = span 4 (j * 14 + 5) 1 * 64 - 1 -/ exact EA5last_seal.2 j
theorem EA5last_raw : raw% run EA5last => EA5last := …  -- left out, as it's much like another proof
opaque EA5_seal : {fn : ∀ (j : ℕ) (x : ℕ), ℕ // ∀ (j : ℕ) (x : ℕ), fn j x = ((tiled (CEA5 j) x (fun P q c : ℕ => (expand (4 : ℕ) (RE j) (A5 j) P q c))))} := ⟨_, fun j x => rfl⟩
@[irreducible] def EA5 := EA5_seal.1
theorem EA5_eq (j : ℕ) (x : ℕ) : EA5 j x = ((tiled (CEA5 j) x (fun P q c : ℕ => (expand (4 : ℕ) (RE j) (A5 j) P q c)))) := by delta EA5; /-> ⊢ ↑EA5_seal j x = tiled (CEA5 j) x fun P q c => expand 4 (RE j) (A5 j) P q c -/ exact EA5_seal.2 j x

-- Left out here: 99 repetitive declarations (EA5_raw, CA4_seal, CA4, …, CBROW).
theorem CBROW_eq (j : ℕ) (x : ℕ) : CBROW j x = ((gw (chunk ((CO (2 : ℕ) ((j * (14 : ℕ)) + (7 : ℕ))) + (x / (2 : ℕ)))) (x % (2 : ℕ)))) := by delta CBROW; /-> ⊢ ↑CBROW_seal j x = gw (chunk (CO 2 (j * 14 + 7) + x / 2)) (x % 2) -/ exact CBROW_seal.2 j x

-- Left out here: 45 repetitive declarations (CBROW_raw, CB6_seal, CB6, …, CEB1_raw).
opaque U0_seal : {fn : ∀ (j : ℕ), ℕ // ∀ (j : ℕ), fn j = ((gw ((root j) + (0 : ℕ)) (0 : ℕ)))} := ⟨_, fun j => rfl⟩
@[irreducible] def U0 := U0_seal.1
theorem U0_eq (j : ℕ) : U0 j = ((gw ((root j) + (0 : ℕ)) (0 : ℕ))) := by delta U0; /-> ⊢ ↑U0_seal j = gw (root j + 0) 0 -/ exact U0_seal.2 j
theorem U0_raw : raw% run U0 => U0 := …  -- left out, as it's much like another proof
opaque V0_seal : {fn : ∀ (j : ℕ), ℕ // ∀ (j : ℕ), fn j = ((gw ((root j) + (0 : ℕ)) (1 : ℕ)))} := ⟨_, fun j => rfl⟩
@[irreducible] def V0 := V0_seal.1
theorem V0_eq (j : ℕ) : V0 j = ((gw ((root j) + (0 : ℕ)) (1 : ℕ))) := by delta V0; /-> ⊢ ↑V0_seal j = gw (root j + 0) 1 -/ exact V0_seal.2 j

-- Left out here: 121 repetitive declarations (V0_raw, U1_seal, U1, …, V15_raw).
opaque found_seal : {fn : ∀ (j : ℕ) (x : ℕ), ℕ // ∀ (j : ℕ) (x : ℕ), fn j x = ((if (((RU j) x) < (HUGE : ℕ)) then (1 : ℕ) else (0 : ℕ)))} := ⟨_, fun j x => rfl⟩
@[irreducible] def found := found_seal.1
theorem found_eq (j : ℕ) (x : ℕ) : found j x = ((if (((RU j) x) < (HUGE : ℕ)) then (1 : ℕ) else (0 : ℕ))) := by delta found; /-> ⊢ ↑found_seal j x = if RU j x < 18446744073709551615 then 1 else 0 -/ exact found_seal.2 j x
theorem found_raw : raw% run found => found := …  -- left out, as it's much like another proof
opaque BROWlast_seal : {fn : ∀ (j : ℕ) (s : ℕ), ℕ // ∀ (j : ℕ) (s : ℕ), fn j s = ((((span (2 : ℕ) ((j * (14 : ℕ)) + (7 : ℕ)) (7 : ℕ)) * (64 : ℕ)) - (1 : ℕ)))} := ⟨_, fun j s => rfl⟩
@[irreducible] def BROWlast := BROWlast_seal.1
theorem BROWlast_eq (j : ℕ) (s : ℕ) : BROWlast j s = ((((span (2 : ℕ) ((j * (14 : ℕ)) + (7 : ℕ)) (7 : ℕ)) * (64 : ℕ)) - (1 : ℕ))) := by delta BROWlast; exact BROWlast_seal.2 j s
theorem BROWlast_raw : raw% run piece BROWlast => BROWlast := …  -- left out, as it's much like another proof
opaque BROW_seal : {fn : ∀ (j : ℕ) (s : ℕ) (x : ℕ), ℕ // ∀ (j : ℕ) (s : ℕ) (x : ℕ), fn j s x = ((tiled (CBROW j) x (fun P q c : ℕ => (rowword (1 : ℕ) (RW j) (FR j) s P q c))))} := ⟨_, fun j s x => rfl⟩
@[irreducible] def BROW := BROW_seal.1
theorem BROW_eq (j : ℕ) (s : ℕ) (x : ℕ) : BROW j s x = ((tiled (CBROW j) x (fun P q c : ℕ => (rowword (1 : ℕ) (RW j) (FR j) s P q c)))) := by delta BROW; /-> ⊢ ↑BROW_seal j s x = tiled (CBROW j) x fun P q c => rowword 1 (RW j) (FR j) s P q c -/ exact BROW_seal.2 j s x
theorem BROW_raw : raw% run piece BROW => BROW := …  -- left out, as it's much like another proof
opaque B6last_seal : {fn : ∀ (j : ℕ) (s : ℕ), ℕ // ∀ (j : ℕ) (s : ℕ), fn j s = ((((span (0 : ℕ) ((j * (14 : ℕ)) + (13 : ℕ)) (1 : ℕ)) * (64 : ℕ)) - (1 : ℕ)))} := ⟨_, fun j s => rfl⟩
@[irreducible] def B6last := B6last_seal.1
theorem B6last_eq (j : ℕ) (s : ℕ) : B6last j s = ((((span (0 : ℕ) ((j * (14 : ℕ)) + (13 : ℕ)) (1 : ℕ)) * (64 : ℕ)) - (1 : ℕ))) := by delta B6last; /-> ⊢ ↑B6last_seal j s = span 0 (j * 14 + 13) 1 * 64 - 1 -/ exact B6last_seal.2 j s
theorem B6last_raw : raw% run piece B6last => B6last := …  -- left out, as it's much like another proof
opaque B6_seal : {fn : ∀ (j : ℕ) (s : ℕ) (x : ℕ), ℕ // ∀ (j : ℕ) (s : ℕ) (x : ℕ), fn j s x = ((tiled (CB6 j) x (fun P q c : ℕ => (deepword (1 : ℕ) (RU j) s P q c))))} := ⟨_, fun j s x => rfl⟩
@[irreducible] def B6 := B6_seal.1
theorem B6_eq (j : ℕ) (s : ℕ) (x : ℕ) : B6 j s x = ((tiled (CB6 j) x (fun P q c : ℕ => (deepword (1 : ℕ) (RU j) s P q c)))) := by delta B6; /-> ⊢ ↑B6_seal j s x = tiled (CB6 j) x fun P q c => deepword 1 (RU j) s P q c -/ exact B6_seal.2 j s x
theorem B6_raw : raw% run piece B6 => B6 := …  -- left out, as it's much like another proof
opaque EB6_seal : {fn : ∀ (j : ℕ) (s : ℕ) (x : ℕ), ℕ // ∀ (j : ℕ) (s : ℕ) (x : ℕ), fn j s x = ((0 : ℕ))} := ⟨_, fun j s x => rfl⟩
@[irreducible] def EB6 := EB6_seal.1
theorem EB6_eq (j : ℕ) (s : ℕ) (x : ℕ) : EB6 j s x = ((0 : ℕ)) := by delta EB6; /-> ⊢ ↑EB6_seal j s x = 0 -/ exact EB6_seal.2 j s x
theorem EB6_raw : raw% run piece EB6 => EB6 := …  -- left out, as it's much like another proof
opaque B5last_seal : {fn : ∀ (j : ℕ) (s : ℕ), ℕ // ∀ (j : ℕ) (s : ℕ), fn j s = ((((span (0 : ℕ) ((j * (14 : ℕ)) + (12 : ℕ)) (1 : ℕ)) * (64 : ℕ)) - (1 : ℕ)))} := ⟨_, fun j s => rfl⟩
@[irreducible] def B5last := B5last_seal.1
theorem B5last_eq (j : ℕ) (s : ℕ) : B5last j s = ((((span (0 : ℕ) ((j * (14 : ℕ)) + (12 : ℕ)) (1 : ℕ)) * (64 : ℕ)) - (1 : ℕ))) := by delta B5last; exact B5last_seal.2 j s
theorem B5last_raw : raw% run piece B5last => B5last := …  -- left out, as it's much like another proof
opaque B5_seal : {fn : ∀ (j : ℕ) (s : ℕ) (x : ℕ), ℕ // ∀ (j : ℕ) (s : ℕ) (x : ℕ), fn j s x = ((tiled (CB5 j) x (fun P q c : ℕ => (bell (1 : ℕ) (5 : ℕ) (RU j) (BROW j s) (fun y : ℕ => (either (B6 j s) (EB6 j s) (B6last j s) y)) (fun y : ℕ => (either (A6 j) (EA6 j) (A6last j) y)) s P q c))))} := ⟨_, fun j s x => rfl⟩
@[irreducible] def B5 := B5_seal.1
theorem B5_eq (j : ℕ) (s : ℕ) (x : ℕ) : B5 j s x = ((tiled (CB5 j) x (fun P q c : ℕ => (bell (1 : ℕ) (5 : ℕ) (RU j) (BROW j s) (fun y : ℕ => (either (B6 j s) (EB6 j s) (B6last j s) y)) (fun y : ℕ => (either (A6 j) (EA6 j) (A6last j) y)) s P q c)))) := by delta B5; exact B5_seal.2 j s x
theorem B5_raw : raw% run piece B5 => B5 := …  -- left out, as it's much like another proof
opaque EB5last_seal : {fn : ∀ (j : ℕ) (s : ℕ), ℕ // ∀ (j : ℕ) (s : ℕ), fn j s = ((((span (4 : ℕ) ((j * (14 : ℕ)) + (12 : ℕ)) (1 : ℕ)) * (64 : ℕ)) - (1 : ℕ)))} := ⟨_, fun j s => rfl⟩
@[irreducible] def EB5last := EB5last_seal.1
theorem EB5last_eq (j : ℕ) (s : ℕ) : EB5last j s = ((((span (4 : ℕ) ((j * (14 : ℕ)) + (12 : ℕ)) (1 : ℕ)) * (64 : ℕ)) - (1 : ℕ))) := by delta EB5last; /-> ⊢ ↑EB5last_seal j s = span 4 (j * 14 + 12) 1 * 64 - 1 -/ exact EB5last_seal.2 j s
theorem EB5last_raw : raw% run piece EB5last => EB5last := …  -- left out, as it's much like another proof
opaque EB5_seal : {fn : ∀ (j : ℕ) (s : ℕ) (x : ℕ), ℕ // ∀ (j : ℕ) (s : ℕ) (x : ℕ), fn j s x = ((tiled (CEB5 j) x (fun P q c : ℕ => (expand (3 : ℕ) (RE j) (B5 j s) P q c))))} := ⟨_, fun j s x => rfl⟩
@[irreducible] def EB5 := EB5_seal.1
theorem EB5_eq (j : ℕ) (s : ℕ) (x : ℕ) : EB5 j s x = ((tiled (CEB5 j) x (fun P q c : ℕ => (expand (3 : ℕ) (RE j) (B5 j s) P q c)))) := by delta EB5; /-> ⊢ ↑EB5_seal j s x = tiled (CEB5 j) x fun P q c => expand 3 (RE j) (B5 j s) P q c -/ exact EB5_seal.2 j s x

-- Left out here: 65 repetitive declarations (EB5_raw, B4last_seal, B4last, …, EB1_raw).
opaque step_seal : {fn : ∀ (j : ℕ) (s : ℕ) (x : ℕ) (v : ℕ) (w : ℕ) (u : ℕ), ℕ // ∀ (j : ℕ) (s : ℕ) (x : ℕ) (v : ℕ) (w : ℕ) (u : ℕ), fn j s x v w u = ((grid v w x (fun P q c : ℕ => (steps (RU j) (fun y : ℕ => (either (B1 j s) (EB1 j s) (B1last j s) y)) (fun y : ℕ => (either (A1 j) (EA1 j) (A1last j) y)) j s P q c (fun e : ℕ => u)))))} := ⟨_, fun j s x v w u => rfl⟩
@[irreducible] def step := step_seal.1
theorem step_eq (j : ℕ) (s : ℕ) (x : ℕ) (v : ℕ) (w : ℕ) (u : ℕ) : step j s x v w u = ((grid v w x (fun P q c : ℕ => (steps (RU j) (fun y : ℕ => (either (B1 j s) (EB1 j s) (B1last j s) y)) (fun y : ℕ => (either (A1 j) (EA1 j) (A1last j) y)) j s P q c (fun e : ℕ => u))))) := by delta step; /-> ⊢ ↑step_seal j s x v w u = … -/ exact step_seal.2 j s x v w u
theorem step_raw : raw% run piece step => step := …  -- left out, as it's much like another proof
opaque R14_seal : {fn : ∀ (j : ℕ) (s : ℕ) (x : ℕ), ℕ // ∀ (j : ℕ) (s : ℕ) (x : ℕ), fn j s x = (((step j s) x (U14 j) (V14 j) (close j s x)))} := ⟨_, fun j s x => rfl⟩
@[irreducible] def R14 := R14_seal.1
theorem R14_eq (j : ℕ) (s : ℕ) (x : ℕ) : R14 j s x = (((step j s) x (U14 j) (V14 j) (close j s x))) := by delta R14; /-> ⊢ ↑R14_seal j s x = step j s x (U14 j) (V14 j) (close j s x) -/ exact R14_seal.2 j s x
theorem R14_raw : raw% run piece R14 => R14 := …  -- left out, as it's much like another proof
opaque R14last_seal : {fn : ∀ (j : ℕ) (s : ℕ), ℕ // ∀ (j : ℕ) (s : ℕ), fn j s = (((st ((root j) + (14 : ℕ)) (10 : ℕ)) - (1 : ℕ)))} := ⟨_, fun j s => rfl⟩
@[irreducible] def R14last := R14last_seal.1
theorem R14last_eq (j : ℕ) (s : ℕ) : R14last j s = (((st ((root j) + (14 : ℕ)) (10 : ℕ)) - (1 : ℕ))) := by delta R14last; /-> ⊢ ↑R14last_seal j s = st (root j + 14) 10 - 1 -/ exact R14last_seal.2 j s
theorem R14last_raw : raw% run piece R14last => R14last := …  -- left out, as it's much like another proof
opaque I13_seal : {fn : ∀ (j : ℕ) (s : ℕ) (x : ℕ), ℕ // ∀ (j : ℕ) (s : ℕ) (x : ℕ), fn j s x = ((grid (U13 j) (V13 j) x (fun P q c : ℕ => (rootin (8 : ℕ) (RU j) (R14 j s) P q c))))} := ⟨_, fun j s x => rfl⟩
@[irreducible] def I13 := I13_seal.1
theorem I13_eq (j : ℕ) (s : ℕ) (x : ℕ) : I13 j s x = ((grid (U13 j) (V13 j) x (fun P q c : ℕ => (rootin (8 : ℕ) (RU j) (R14 j s) P q c)))) := by delta I13; /-> ⊢ ↑I13_seal j s x = grid (U13 j) (V13 j) x fun P q c => rootin 8 (RU j) (R14 j s) P q c -/ exact I13_seal.2 j s x
theorem I13_raw : raw% run piece I13 => I13 := …  -- left out, as it's much like another proof
opaque R13_seal : {fn : ∀ (j : ℕ) (s : ℕ) (x : ℕ), ℕ // ∀ (j : ℕ) (s : ℕ) (x : ℕ), fn j s x = (((step j s) x (U13 j) (V13 j) ((I13 j s) x)))} := ⟨_, fun j s x => rfl⟩
@[irreducible] def R13 := R13_seal.1
theorem R13_eq (j : ℕ) (s : ℕ) (x : ℕ) : R13 j s x = (((step j s) x (U13 j) (V13 j) ((I13 j s) x))) := by delta R13; /-> ⊢ ↑R13_seal j s x = step j s x (U13 j) (V13 j) (I13 j s x) -/ exact R13_seal.2 j s x

-- Left out here: 117 repetitive declarations (R13_raw, R13last_seal, R13last, …, I3_raw).
opaque R3_seal : {fn : ∀ (j : ℕ) (s : ℕ) (x : ℕ), ℕ // ∀ (j : ℕ) (s : ℕ) (x : ℕ), fn j s x = ((grid (U3 j) (V3 j) x (fun P q c : ℕ => (steps (RU j) (fun y : ℕ => (either (B1 j s) (EB1 j s) (B1last j s) y)) (fun y : ℕ => (either (A1 j) (EA1 j) (A1last j) y)) j s P q c (fun e : ℕ => (quickin (RU j) (R4 j s) (I3 j s) x P q c))))))} := ⟨_, fun j s x => rfl⟩
@[irreducible] def R3 := R3_seal.1
theorem R3_eq (j : ℕ) (s : ℕ) (x : ℕ) : R3 j s x = ((grid (U3 j) (V3 j) x (fun P q c : ℕ => (steps (RU j) (fun y : ℕ => (either (B1 j s) (EB1 j s) (B1last j s) y)) (fun y : ℕ => (either (A1 j) (EA1 j) (A1last j) y)) j s P q c (fun e : ℕ => (quickin (RU j) (R4 j s) (I3 j s) x P q c)))))) := by delta R3; /-> ⊢ ↑R3_seal j s x = … -/ exact R3_seal.2 j s x

-- Left out here: 37 repetitive declarations (R3_raw, R3last_seal, R3last, …, R0_raw).
opaque top_seal : {fn : ∀ (j : ℕ) (s : ℕ) (x : ℕ), ℕ // ∀ (j : ℕ) (s : ℕ) (x : ℕ), fn j s x = ((grid (U15 j) (V15 j) x (fun P q c : ℕ => (best (1 : ℕ) (0 : ℕ) (RU j) (fun y : ℕ => (either (B1 j s) (EB1 j s) (B1last j s) y)) (fun y : ℕ => (either (A1 j) (EA1 j) (A1last j) y)) s P q c (0 : ℕ)))))} := ⟨_, fun j s x => rfl⟩
@[irreducible] def top := top_seal.1
theorem top_eq (j : ℕ) (s : ℕ) (x : ℕ) : top j s x = ((grid (U15 j) (V15 j) x (fun P q c : ℕ => (best (1 : ℕ) (0 : ℕ) (RU j) (fun y : ℕ => (either (B1 j s) (EB1 j s) (B1last j s) y)) (fun y : ℕ => (either (A1 j) (EA1 j) (A1last j) y)) s P q c (0 : ℕ))))) := by delta top; exact top_seal.2 j s x
theorem top_raw : raw% run piece top => top := …  -- left out, as it's much like another proof
opaque node_seal : {fn : ∀ (j : ℕ) (s : ℕ) (z : ℕ) (d : ℕ) (x : ℕ), ℕ // ∀ (j : ℕ) (s : ℕ) (z : ℕ) (d : ℕ) (x : ℕ), fn j s z d x = ((if (d = (0 : ℕ)) then (fin ((top j s) x) (drop (((root j) + (15 : ℕ)) * (22 : ℕ)) ((top j s) x) (0 : ℕ)) (P30 : ℕ)) else (if (z = (0 : ℕ)) then (if (d = (1 : ℕ)) then ((A1 j) x) else (if (d = (2 : ℕ)) then ((A2 j) x) else (if (d = (3 : ℕ)) then ((A3 j) x) else (if (d = (4 : ℕ)) then ((A4 j) x) else ((A5 j) x))))) else (if (d = (1 : ℕ)) then ((B1 j s) x) else (if (d = (2 : ℕ)) then ((B2 j s) x) else (if (d = (3 : ℕ)) then ((B3 j s) x) else (if (d = (4 : ℕ)) then ((B4 j s) x) else ((B5 j s) x))))))))} := ⟨_, fun j s z d x => rfl⟩
@[irreducible] def node := node_seal.1
theorem node_eq (j : ℕ) (s : ℕ) (z : ℕ) (d : ℕ) (x : ℕ) : node j s z d x = ((if (d = (0 : ℕ)) then (fin ((top j s) x) (drop (((root j) + (15 : ℕ)) * (22 : ℕ)) ((top j s) x) (0 : ℕ)) (P30 : ℕ)) else (if (z = (0 : ℕ)) then (if (d = (1 : ℕ)) then ((A1 j) x) else (if (d = (2 : ℕ)) then ((A2 j) x) else (if (d = (3 : ℕ)) then ((A3 j) x) else (if (d = (4 : ℕ)) then ((A4 j) x) else ((A5 j) x))))) else (if (d = (1 : ℕ)) then ((B1 j s) x) else (if (d = (2 : ℕ)) then ((B2 j s) x) else (if (d = (3 : ℕ)) then ((B3 j s) x) else (if (d = (4 : ℕ)) then ((B4 j s) x) else ((B5 j s) x)))))))) := by delta node; exact node_seal.2 j s z d x
theorem node_raw : raw% run piece node => node := …  -- left out, as it's much like another proof
opaque ycheck_seal : {fn : ∀ (j : ℕ) (s : ℕ) (B : ℕ), ℕ // ∀ (j : ℕ) (s : ℕ) (B : ℕ), fn j s B = ((if (((dep B) = (6 : ℕ)) ∨ ((slices (SH B)) ≤ s) ∨ (∀ x : ℕ, x < (st B (10 : ℕ)) → (ylane_ B s x (((node j s) (SZ (SH B)) (dep B) ((fld B (0 : ℕ)) + x)) % (W : ℕ)) = 1))) then (1 : ℕ) else (0 : ℕ)))} := ⟨_, fun j s B => rfl⟩
@[irreducible] def ycheck := ycheck_seal.1
theorem ycheck_eq (j : ℕ) (s : ℕ) (B : ℕ) : ycheck j s B = ((if (((dep B) = (6 : ℕ)) ∨ ((slices (SH B)) ≤ s) ∨ (∀ x : ℕ, x < (st B (10 : ℕ)) → (ylane_ B s x (((node j s) (SZ (SH B)) (dep B) ((fld B (0 : ℕ)) + x)) % (W : ℕ)) = 1))) then (1 : ℕ) else (0 : ℕ))) := by delta ycheck; /-> ⊢ ↑ycheck_seal j s B = … -/ exact ycheck_seal.2 j s B
theorem ycheck_raw : raw% run piece ycheck => ycheck := …  -- left out, as it's much like another proof
opaque base_seal : {fn : ∀ (j : ℕ) (s : ℕ), ℕ // ∀ (j : ℕ) (s : ℕ), fn j s = (((SB j) + (s * (st (root j) (8 : ℕ)))))} := ⟨_, fun j s => rfl⟩
@[irreducible] def base := base_seal.1
theorem base_eq (j : ℕ) (s : ℕ) : base j s = (((SB j) + (s * (st (root j) (8 : ℕ))))) := by delta base; /-> ⊢ ↑base_seal j s = SB j + s * st (root j) 8 -/ exact base_seal.2 j s
theorem base_raw : raw% run piece base => base := …  -- left out, as it's much like another proof
opaque holds_seal : {fn : ∀ (j : ℕ) (s : ℕ) (x : ℕ), ℕ // ∀ (j : ℕ) (s : ℕ) (x : ℕ), fn j s x = ((if (((src ((base j s) + x)) * (4096 : ℕ)) ≤ ((R0 j s) x)) then (1 : ℕ) else (0 : ℕ)))} := ⟨_, fun j s x => rfl⟩
@[irreducible] def holds := holds_seal.1
theorem holds_eq (j : ℕ) (s : ℕ) (x : ℕ) : holds j s x = ((if (((src ((base j s) + x)) * (4096 : ℕ)) ≤ ((R0 j s) x)) then (1 : ℕ) else (0 : ℕ))) := by delta holds; /-> ⊢ ↑holds_seal j s x = if src (base j s + x) * 4096 ≤ R0 j s x then 1 else 0 -/ exact holds_seal.2 j s x
theorem holds_raw : raw% run piece holds => holds := …  -- left out, as it's much like another proof
opaque piece_seal : {fn : ∀ (j : ℕ) (s : ℕ), ℕ // ∀ (j : ℕ) (s : ℕ), fn j s = ((if ((∀ x : ℕ, x < (st (root j) (10 : ℕ)) → (((holds j s) x) = (1 : ℕ))) ∧ ((s ≠ (0 : ℕ)) ∨ ((BT j) ≤ ((top j s) (0 : ℕ)))) ∧ (∀ t : ℕ, t < (1972 : ℕ) → (((ycheck j s) ((((j * (1972 : ℕ)) + t) * (16 : ℕ)) + (15 : ℕ))) = (1 : ℕ)))) then (1 : ℕ) else (0 : ℕ)))} := ⟨_, fun j s => rfl⟩
@[irreducible] def piece := piece_seal.1
theorem piece_eq (j : ℕ) (s : ℕ) : piece j s = ((if ((∀ x : ℕ, x < (st (root j) (10 : ℕ)) → (((holds j s) x) = (1 : ℕ))) ∧ ((s ≠ (0 : ℕ)) ∨ ((BT j) ≤ ((top j s) (0 : ℕ)))) ∧ (∀ t : ℕ, t < (1972 : ℕ) → (((ycheck j s) ((((j * (1972 : ℕ)) + t) * (16 : ℕ)) + (15 : ℕ))) = (1 : ℕ)))) then (1 : ℕ) else (0 : ℕ))) := by delta piece; exact piece_seal.2 j s
theorem piece_ret : raw% run piece ret => fun j s => piece j s := …  -- left out, as it's much like another proof
theorem piece_raw : raw% run piece => piece := by intros; refine Given.ext fun _ => ?_; peel piece_ret
theorem run_ret : raw% run ret => fun j => (if ((∀ x : ℕ, x < (NRU : ℕ) → (((found j) x) = (1 : ℕ))) ∧ (∀ a : ℕ, a < (4 : ℕ) → (∀ b : ℕ, b < (min (4 : ℕ) ((NZ j) - (a * (4 : ℕ)))) → (((piece j) ((a * (4 : ℕ)) + b)) = (1 : ℕ))))) then (1 : ℕ) else (0 : ℕ)) := by intros; intro _; bridge [lane_eq, both_eq, norm_eq, blend_eq, lazy_eq, lerp1_eq, lerp_eq, high_eq, maybe4_eq, lerp4_eq, nest_eq, age_eq, nn_eq, cell_eq, twin_eq, reach_eq, ↓mixok_eq, ↓cellok_eq, xx_eq, ↓armok_eq, bit_eq, mq_eq, slot_eq, arm_eq, sarm_eq, nxt_eq, yy_eq, skip_eq, ↓moveok_eq, ↓nextok_eq, ↓frontok_eq, ↓shapeok_eq, dep_eq, nh_eq, root_eq, li_eq, rad_eq, st_eq, dig_eq, front_eq, nage_eq, slices_eq, span_eq, fp_eq, fld_eq, grid_eq, tiled_eq, record_eq, lo_eq, zs_eq, hi_eq, ↓owns_eq, ↓boxok_eq, ↓kind_eq, listok_eq, ↓lists_eq, ↓cubeok_eq, ↓rowok_eq, ↓midok_eq, cand_eq, nlo_eq, stage_eq, ↓candok_eq, ↓addedok_eq, ↓groupok_eq, ↓rootok_eq, dot_eq, lowrank_eq, squeeze_eq, four_eq, quarter_eq, src_eq, fx_eq, frbox_eq, fterm_eq, fpair_eq, frword_eq, share2_eq, pair_eq, cube_eq, drop_eq, fin_eq, cfin_eq, cf_eq, seg_eq, crow_eq, ccol_eq, ↓placed_eq, ↓allplaced_eq, ↓coreok_eq, ↓deepok_eq, cw_eq, cgam_eq, cact_eq, cbest_eq, ccore_eq, ↓cutok_eq, rowlane_eq, rowword_eq, deeplane_eq, deepword_eq, weight_eq, expand_eq, either_eq, ul_eq, uh_eq, act_eq, least_eq, best_eq, belllane_eq, bell_eq, back_eq, back2_eq, rootwt_eq, rootin_eq, quickin_eq, steps_eq, ye_eq, yover_eq, most_eq, ↓ylane_eq]
theorem run_eq (j : ℕ) : run j = (if ((∀ x : ℕ, x < (NRU : ℕ) → (((found j) x) = (1 : ℕ))) ∧ (∀ a : ℕ, a < (4 : ℕ) → (∀ b : ℕ, b < (min (4 : ℕ) ((NZ j) - (a * (4 : ℕ)))) → (((piece j) ((a * (4 : ℕ)) + b)) = (1 : ℕ))))) then (1 : ℕ) else (0 : ℕ)) := by expand; refine Given.use ?_; peel run_ret
macro "locals" "[" l:Lean.Parser.Tactic.simpLemma,* "]" : tactic => `(tactic| simp [CRU_eq, RU_eq, CRW_eq, RW_eq, CRE_eq, RE_eq, CRF_eq, RF_eq, CFR_eq, FRlast_eq, FR_eq, CAROW_eq, AROWlast_eq, AROW_eq, CA6_eq, A6last_eq, A6_eq, EA6_eq, CA5_eq, A5last_eq, A5_eq, CEA5_eq, EA5last_eq, EA5_eq, CA4_eq, A4last_eq, A4_eq, CEA4_eq, EA4last_eq, EA4_eq, CA3_eq, A3last_eq, A3_eq, CEA3_eq, EA3last_eq, EA3_eq, CA2_eq, A2last_eq, A2_eq, CEA2_eq, EA2last_eq, EA2_eq, CA1_eq, A1last_eq, A1_eq, CEA1_eq, EA1last_eq, EA1_eq, CBROW_eq, CB6_eq, CB5_eq, CEB5_eq, CB4_eq, CEB4_eq, CB3_eq, CEB3_eq, CB2_eq, CEB2_eq, CB1_eq, CEB1_eq, U0_eq, V0_eq, U1_eq, V1_eq, U2_eq, V2_eq, U3_eq, V3_eq, U4_eq, V4_eq, U5_eq, V5_eq, U6_eq, V6_eq, U7_eq, V7_eq, U8_eq, V8_eq, U9_eq, V9_eq, U10_eq, V10_eq, U11_eq, V11_eq, U12_eq, V12_eq, U13_eq, V13_eq, U14_eq, V14_eq, U15_eq, V15_eq, found_eq, BROWlast_eq, BROW_eq, B6last_eq, B6_eq, EB6_eq, B5last_eq, B5_eq, EB5last_eq, EB5_eq, B4last_eq, B4_eq, EB4last_eq, EB4_eq, B3last_eq, B3_eq, EB3last_eq, EB3_eq, B2last_eq, B2_eq, EB2last_eq, EB2_eq, B1last_eq, B1_eq, EB1last_eq, EB1_eq, step_eq, R14_eq, R14last_eq, I13_eq, R13_eq, R13last_eq, I12_eq, R12_eq, R12last_eq, I11_eq, R11_eq, R11last_eq, I10_eq, R10_eq, R10last_eq, I9_eq, R9_eq, R9last_eq, I8_eq, R8_eq, R8last_eq, I7_eq, R7_eq, R7last_eq, I6_eq, R6_eq, R6last_eq, I5_eq, R5_eq, R5last_eq, I4_eq, R4_eq, R4last_eq, I3_eq, R3_eq, R3last_eq, I2_eq, R2_eq, R2last_eq, I1_eq, R1_eq, R1last_eq, I0_eq, R0_eq, top_eq, node_eq, ycheck_eq, base_eq, holds_eq, $l,*])
@[mk_iff] class Ok : Prop where
  cells : (∀ L : ℕ, L < (NL : ℕ) → (∀ t : ℕ, t < (128 : ℕ) → (((9 : ℕ) < (LARM L)) ∨ (cellok L t (CELL ((L * (128 : ℕ)) + t)) (TWIN ((L * (128 : ℕ)) + t))))))
  slopes : (∀ i : ℕ, i < (10 : ℕ) → (∀ t : ℕ, t < (256 : ℕ) → (((Nat.cast (XX ((i * (256 : ℕ)) + t)) : ℝ) ≤ ((XMAX : ℝ) * (xr i t))) ∧ ((Nat.cast ((XX ((i * (256 : ℕ)) + t)) * (LQ i)) : ℝ) ≤ ((Nat.cast ((XMAX : ℕ) * (P30 : ℕ)) : ℝ) * (xr i (t + (1 : ℕ))))))))
  arms : (∀ i : ℕ, i < (10 : ℕ) → (armok i))
  sets : (∀ S : ℕ, S < (1024 : ℕ) → (∀ a : ℕ, a < (10 : ℕ) → (((SET S a) < (1024 : ℕ)) ∧ (∀ i : ℕ, i < (10 : ℕ) → ((((SET S a) / ((2 : ℕ) ^ i)) % (2 : ℕ)) = (if (i = a) then (1 : ℕ) else ((S / ((2 : ℕ) ^ i)) % (2 : ℕ))))))))
  multi : (∀ S : ℕ, S < (1024 : ℕ) → (∀ a : ℕ, a < (10 : ℕ) → ((S = (0 : ℕ)) ∨ (((0 : ℝ) < ((MM S) + (W : ℝ))) ∧ ((mq S a (if (bit S a) then (stay a) else (bel a (255 : ℕ)))) < ((MM S) + (GG : ℝ)))))))
  floors : (∀ j : ℕ, j < (10 : ℕ) → ((((MM (SET (0 : ℕ) j)) + (ONE : ℝ)) < (Nat.cast (DE j) : ℝ)) ∧ (∀ a : ℕ, a < (10 : ℕ) → ((a = j) ∨ (((bel a (255 : ℕ)) * (((((mexp (SET (0 : ℕ) j) a (10 : ℕ) (SET (0 : ℕ) a)) + (((2 : ℝ) + (stay j)) * (ONE : ℝ))) + (Nat.cast (RK ((j * (4 : ℕ)) + (3 : ℕ))) : ℝ)) - (GG : ℝ)) - (Nat.cast (DE j) : ℝ))) < ((stay j) * (ONE : ℝ)))))))
  fronts : (∀ f : ℕ, f < (NF : ℕ) → (frontok f (FS f)))
  shapes : (∀ s : ℕ, s < (NS : ℕ) → (shapeok s (SD s)))
  boxes : (∀ B : ℕ, B < (NB : ℕ) → (((LIVE B) = (0 : ℕ)) ∨ (boxok B (SH B) (st B (3 : ℕ)))))
  groups : (∀ B : ℕ, B < (NG : ℕ) → (groupok B (B / (16 : ℕ)) (SD (B / (16 : ℕ)))))
  roots : (∀ j : ℕ, j < (10 : ℕ) → (rootok j (FB (S0 j))))
  fxs : (∀ f : ℕ, f < (NF : ℕ) → ((∀ e : ℕ, e < (14 : ℕ) → ((fx f e) = (fxword f e))) ∧ (((SD (FS f)) = (0 : ℕ)) ∨ (∀ m : ℕ, m < ((9 : ℕ) - (SD (FS f))) → (((li (frbox (FS f)) m) = (slist f m)) ∧ ((SV (((FS f) * (10 : ℕ)) + m)) = (sview f m)))))))
  cores : (∀ f : ℕ, f < (NF : ℕ) → (((SD (FS f)) ≠ (6 : ℕ)) ∨ (coreok f (FS f))))
  deeps : (∀ s : ℕ, s < (NS : ℕ) → (((SD s) ≠ (6 : ℕ)) ∨ (deepok s ((BC : ℕ) + s))))
  bases : (∀ f : ℕ, f < (NF : ℕ) → ((CBASE f) < (P30 : ℕ)))
  cut : (∀ p : ℕ, p < (NM : ℕ) → (cutok p))
  yexts : (∀ s : ℕ, s < (NS : ℕ) → (((SD s) = (6 : ℕ)) ∨ (∀ m : ℕ, m < ((9 : ℕ) - (SD s)) → (∀ t : ℕ, t < (192 : ℕ) → ((t < ((SD s) + (2 : ℕ))) ∨ (yover (SJ s) (SD s) (sarm s m) t ((li ((s * (16 : ℕ)) + (15 : ℕ)) m) + (1 : ℕ))))))))
  warm : ((pool (0 : ℕ) (1 : ℕ)) = (1 : ℕ))
  warmer : ((pool ((3000 : ℕ) + (POOL : ℕ)) (0 : ℕ)) ≠ (0 : ℕ))
  runs : (∀ a : ℕ, a < (2 : ℕ) → (∀ b : ℕ, b < (5 : ℕ) → (((NZ ((a * (5 : ℕ)) + b)) ≤ (16 : ℕ)) ∧ ((run ((a * (5 : ℕ)) + b)) = (1 : ℕ)))))
theorem facts_eq : Facts ↔ Ok := …  -- left out, as it's much like another proof

end Numerics
end
end

section -- U.Good

/-! The value functions, as deficits: they are antitone and concave in each belief. -/
noncomputable section
namespace Numerics
open Function Finset

abbrev Fn := (ℕ → ℝ) → ℝ

def nx (y : ℕ → ℝ) (i : ℕ) : ℝ := up i + lam i * y i

def Prob (p : ℝ) : Prop := 0 ≤ p ∧ p ≤ 1

def Cube (y : ℕ → ℝ) : Prop := ∀ i < 10, Prob (y i)

theorem prob0 : Prob 0 := by simp [Prob]
theorem prob1 : Prob 1 := by simp [Prob]

variable {F G : Fn} {y z : ℕ → ℝ} {i a : ℕ} {p u v : ℝ}

theorem Prob.mix (hp : Prob p) (hu : Prob u) (hv : Prob v) : Prob ((1 - p) * u + p * v) := by
  obtain ⟨_, _⟩ := hp; obtain ⟨_, _⟩ := hu; obtain ⟨_, _⟩ := hv
  --> left✝² : 0 ≤ p;  right✝² : p ≤ 1;  left✝¹ : 0 ≤ u;  right✝¹ : u ≤ 1;  left✝ : 0 ≤ v;  right✝ : v ≤ 1
  constructor <;> nlinarith

theorem rates (h : i < 10) : 0 < up i ∧ 0 < lam i ∧ up i + lam i < 1 := by
  rw [lam_eq, up_eq, stay_eq]; /-> ⊢ 0 < (12 - ↑i) / 200 ∧ 0 < (84 + ↑i) / 100 - (12 - ↑i) / 200 ∧ (12 - ↑i) / 200 + ((84 + ↑i) / 100 - (12 - ↑i) / 200) < 1 -/ interval_cases i <;> norm_num

theorem prob_nx (h : i < 10) (hp : Prob p) : Prob (up i + lam i * p) := by
  obtain ⟨_, _, _⟩ := rates h; obtain ⟨_, _⟩ := hp
  --> left✝² : 0 < up i;  left✝¹ : 0 < lam i;  right✝¹ : up i + lam i < 1;  left✝ : 0 ≤ p;  right✝ : p ≤ 1
  constructor <;> nlinarith

theorem Cube.nx (h : Cube y) : Cube (nx y) := fun i hi => prob_nx hi (h i hi)

theorem Cube.set (h : Cube y) (a) (hp : Prob p) : Cube (update y a p) := by
  intro i hi; rw [update_apply]; split; /-> i : ℕ;  hi : i < 10;  h✝ : i = a  ⊢ Prob p -/ exacts [hp, h i hi]

structure Good (F : Fn) : Prop where
  mono : ∀ {y z}, Cube y → Cube z → (∀ i < 10, y i ≤ z i) → F z ≤ F y
  conc : ∀ {y i p u v}, Cube y → i < 10 → Prob p → Prob u → Prob v →
    (1 - p) * F (update y i u) + p * F (update y i v) ≤ F (update y i ((1 - p) * u + p * v))

theorem Good.mix (h : Good F) (hy : Cube y) (hi : i < 10) (hp : Prob p) (hu : Prob u) (hv : Prob v)
    (e : y i ≤ (1 - p) * u + p * v) : (1 - p) * F (update y i u) + p * F (update y i v) ≤ F y :=
  (h.conc hy hi hp hu hv).trans (h.mono hy (hy.set _ (hp.mix hu hv)) (by grind))

theorem Good.set (h : Good F) (a) (hp : Prob p) : Good fun y => F (update y a p) where
  mono hy hz e := h.mono (hy.set _ hp) (hz.set _ hp) (by grind)
  conc {y i q u v} hy hi hq hu hv := by
    --> ⊢ (1 - q) * F (update (update y i u) a p) + q * F (update (update y i v) a p) ≤ F (update (update y i ((1 - q) * u + q * v)) a p)
    by_cases e : i = a
    --> e : i = a
    · simp only [e, update_idem]; /-> ⊢ (1 - q) * F (update y a p) + q * F (update y a p) ≤ F (update y a p) -/ linarith
    --> e : ¬i = a
    · simp only [update_comm e]; /-> ⊢ (1 - q) * F (update (update y a p) i u) + q * F (update (update y a p) i v) ≤ F (update (update y a p) i ((1 - q) * u + q * v)) -/ exact h.conc (hy.set _ hp) hi hq hu hv

theorem Good.add (h : Good F) (c : ℝ) : Good fun y => F y + c where
  mono hy hz e := by linarith [h.mono hy hz e]
  conc hy hi hq hu hv := by linarith [h.conc hy hi hq hu hv]

/-- The deficit of pulling arm `a`, which is good with probability `p`. -/
def Qd (F : Fn) (a : ℕ) (p : ℝ) (y : ℕ → ℝ) : ℝ :=
  (1 - p) * F (update y a 0) + p * F (update y a 1) + (GG - p * ONE)

theorem Good.qd (h : Good F) (a) (hp : Prob p) : Good (Qd F a p) := by
  have h0 := h.set a prob0; have h1 := h.set a prob1
  --> h0 : Good fun y => F (update y a 0);  h1 : Good fun y => F (update y a 1)
  obtain ⟨_, _⟩ := hp
  --> left✝ : 0 ≤ p;  right✝ : p ≤ 1
  refine Good.add ⟨fun hy hz e => ?_, fun hy hi hq hu hv => ?_⟩ _
  --> y✝ z✝ : ℕ → ℝ;  hy : Cube y✝;  hz : Cube z✝;  e : ∀ i < 10, y✝ i ≤ z✝ i
  --> ⊢ (1 - p) * F (update z✝ a 0) + p * F (update z✝ a 1) ≤ (1 - p) * F (update y✝ a 0) + p * F (update y✝ a 1)
  · nlinarith [h0.mono hy hz e, h1.mono hy hz e]
  --> y✝ : ℕ → ℝ;  hy : Cube y✝;  hi : i✝ < 10;  hq : Prob p✝;  hu : Prob u✝;  hv : Prob v✝
  --> ⊢ (1 - p✝) * ((1 - p) * F (update (update y✝ i✝ u✝) a 0) + p * F (update (update y✝ i✝ u✝) a 1)) + p✝ * ((1 - p) * F (update (update y✝ i✝ v✝) a 0) + p * F (update (update y✝ i✝ v✝) a 1)) ≤ (1 - p) * F (update (update y✝ i✝ ((1 - p✝) * u✝ + p✝ * v✝)) a 0) + p * F (update (update y✝ i✝ ((1 - p✝) * u✝ + p✝ * v✝)) a 1)
  · nlinarith [h0.conc hy hi hq hu hv, h1.conc hy hi hq hu hv]

theorem Good.pull (h : Good F) (ha : a < 10) : Good fun y => Qd F a (y a) y where
  mono {y z} hy hz e := by
    --> ⊢ Qd F a (z a) z ≤ Qd F a (y a) y
    refine ((h.qd a (hz a ha)).mono hy hz e).trans ?_
    --> ⊢ Qd F a (z a) y ≤ Qd F a (y a) y
    have := h.mono (hy.set a prob0) (hy.set a prob1) (by grind)
    --> this : F (update y a 1) ≤ F (update y a 0)
    unfold Qd; /-> ⊢ (1 - z a) * F (update y a 0) + z a * F (update y a 1) + (1134556200 - z a * 1700000000) ≤ (1 - y a) * F (update y a 0) + y a * F (update y a 1) + (1134556200 - y a * 1700000000) -/ nlinarith [e a ha]
  conc {y i q u v} hy hi hq hu hv := by
    --> ⊢ (1 - q) * Qd F a (update y i u a) (update y i u) + q * Qd F a (update y i v a) (update y i v) ≤ Qd F a (update y i ((1 - q) * u + q * v) a) (update y i ((1 - q) * u + q * v))
    by_cases e : a = i
    --> e : a = i
    · simp only [e, Qd, update_idem, update_self]; /-> ⊢ (1 - q) * ((1 - u) * F (update y i 0) + u * F (update y i 1) + (1134556200 - u * 1700000000)) + q * ((1 - v) * F (update y i 0) + v * F (update y i 1) + (1134556200 - v * 1700000000)) ≤ (1 - ((1 - q) * u + q * v)) * F (update y i 0) + ((1 - q) * u + q * v) * F (update y i 1) + (1134556200 - ((1 - q) * u + q * v) * 1700000000) -/ linarith
    --> e : ¬a = i
    · simp only [update_of_ne e]; /-> ⊢ (1 - q) * Qd F a (y a) (update y i u) + q * Qd F a (y a) (update y i v) ≤ Qd F a (y a) (update y i ((1 - q) * u + q * v)) -/ exact (h.qd a (hy a ha)).conc hy hi hq hu hv

theorem Good.nx (h : Good F) : Good fun y => F (nx y) where
  mono hy hz e := h.mono hy.nx hz.nx fun i hi => by
    --> ⊢ Numerics.nx y✝ i ≤ Numerics.nx z✝ i
    unfold Numerics.nx; /-> ⊢ up i + lam i * y✝ i ≤ up i + lam i * z✝ i -/ nlinarith [e i hi, (rates hi).2.1]
  conc {y i q u v} hy hi hq hu hv := by
    --> ⊢ (1 - q) * F (Numerics.nx (update y i u)) + q * F (Numerics.nx (update y i v)) ≤ F (Numerics.nx (update y i ((1 - q) * u + q * v)))
    have e (u) : Numerics.nx (update y i u) = update (Numerics.nx y) i (up i + lam i * u) := by
      ext k; /-> k : ℕ  ⊢ Numerics.nx (update y i u) k = update (Numerics.nx y) i (up i + lam i * u) k -/ grind [Numerics.nx]
    simp only [e]
    --> ⊢ (1 - q) * F (update (Numerics.nx y) i (up i + lam i * u)) + q * F (update (Numerics.nx y) i (up i + lam i * v)) ≤ F (update (Numerics.nx y) i (up i + lam i * ((1 - q) * u + q * v)))
    convert h.conc hy.nx hi hq (prob_nx hi hu) (prob_nx hi hv) using 3; /-> ⊢ up i + lam i * ((1 - q) * u + q * v) = (1 - q) * (up i + lam i * u) + q * (up i + lam i * v) -/ ring

def deficit (T : ℕ) (y : ℕ → ℝ) : ℝ :=
  W + GG * T - ONE * Problem.best T fun i => Problem.tomorrow i (y (9 - i))

theorem bellman (T y v) : v ≤ deficit (T + 1) y ↔ ∀ a < 10, v ≤ Qd (deficit T) a (nx y a) (nx y) := by
  have e1 (i : Fin 10) : Problem.tomorrow i (y (9 - i)) = nx y (9 - i) := by
    rw [Problem.tomorrow, nx, lam_eq, up_eq, stay_eq, Nat.cast_sub (by omega)]; /-> ⊢ (1 - y (9 - ↑i)) * ((↑↑i + 3) / 200) + y (9 - ↑i) * (1 - (↑↑i + 7) / 100) = (12 - (↑9 - ↑↑i)) / 200 + ((84 + (↑9 - ↑↑i)) / 100 - (12 - (↑9 - ↑↑i)) / 200) * y (9 - ↑i) -/ ring
  have e2 (i : Fin 10) (s) : Problem.observe (fun k => nx y (9 - k)) i s =
      fun k => Problem.tomorrow k (update (nx y) (9 - i) s (9 - k)) := by
    ext k; unfold Problem.observe; /-> k : Fin 10  ⊢ Problem.tomorrow k (if k = i then s else (fun k => nx y (9 - ↑k)) k) = … -/ grind
  have e3 (c x : ℝ) : v ≤ c - ONE * x ↔ x ≤ (c - v) / ONE := by constructor <;> intro <;> linarith
  have e4 (P : ℕ → Prop) : (∀ a < 10, P a) ↔ ∀ i : Fin 10, P (9 - i) :=
    ⟨fun h i => h _ (by omega), fun h a ha => by convert h ⟨9 - a, by omega⟩; simp; /-> P : ℕ → Prop;  h : ∀ (i : Fin 10), P (9 - ↑i);  a : ℕ;  ha : a < 10  ⊢ a = 9 - (9 - a) -/ omega⟩
  rw [deficit, Problem.best, e3, ciSup_le_iff (Finite.bddAbove_range _), e4]
  --> ⊢ (∀ (i : Fin 10), Problem.tomorrow i (y (9 - ↑i)) * (1 + Problem.best T (Problem.observe (fun i => Problem.tomorrow i (y (9 - ↑i))) i 1)) + (1 - Problem.tomorrow i (y (9 - ↑i))) * Problem.best T (Problem.observe (fun i => Problem.tomorrow i (y (9 - ↑i))) i 0) ≤ (4294967296 + 1134556200 * ↑(T + 1) - v) / 1700000000) ↔ ∀ (i : Fin 10), v ≤ Qd (deficit T) (9 - ↑i) (nx y (9 - ↑i)) (nx y)
  refine forall_congr' fun i => ?_
  --> i : Fin 10
  --> ⊢ Problem.tomorrow i (y (9 - ↑i)) * (1 + Problem.best T (Problem.observe (fun i => Problem.tomorrow i (y (9 - ↑i))) i 1)) + (1 - Problem.tomorrow i (y (9 - ↑i))) * Problem.best T (Problem.observe (fun i => Problem.tomorrow i (y (9 - ↑i))) i 0) ≤ (4294967296 + 1134556200 * ↑(T + 1) - v) / 1700000000 ↔ v ≤ Qd (deficit T) (9 - ↑i) (nx y (9 - ↑i)) (nx y)
  simp only [e1, e2, Qd, deficit]; push_cast
  constructor <;> intro <;> linarith

theorem good_deficit : ∀ T, Good (deficit T)
  | 0 => by constructor <;> intros <;> simp only [deficit, Problem.best] <;> linarith
  | T + 1 => by
    --> ⊢ Good (deficit (T + 1))
    have h (y a) := (bellman T y _).1 le_rfl a
    --> h : ∀ (y : ℕ → ℝ), ∀ a < 10, deficit (T + 1) y ≤ Qd (deficit T) a (nx y a) (nx y)
    refine ⟨fun hy hz e => ?_, fun hy hi hq hu hv => ?_⟩ <;> refine (bellman ..).2 fun a ha => ?_
    --> y✝ z✝ : ℕ → ℝ;  hy : Cube y✝;  hz : Cube z✝;  e : ∀ i < 10, y✝ i ≤ z✝ i;  a : ℕ;  ha : a < 10
    --> ⊢ deficit (T + 1) z✝ ≤ Qd (deficit T) a (nx y✝ a) (nx y✝)
    · exact (h _ a ha).trans (((good_deficit T).pull ha).nx.mono hy hz e)
    --> y✝ : ℕ → ℝ;  p✝ u✝ v✝ : ℝ;  hy : Cube y✝;  hi : i✝ < 10;  hq : Prob p✝;  hu : Prob u✝;  hv : Prob v✝
    --> a : ℕ;  ha : a < 10
    --> ⊢ (1 - p✝) * deficit (T + 1) (update y✝ i✝ u✝) + p✝ * deficit (T + 1) (update y✝ i✝ v✝) ≤ Qd (deficit T) a (nx (update y✝ i✝ ((1 - p✝) * u✝ + p✝ * v✝)) a) (nx (update y✝ i✝ ((1 - p✝) * u✝ + p✝ * v✝)))
    · refine le_trans ?_ (((good_deficit T).pull ha).nx.conc hy hi hq hu hv)
      --> ⊢ … ≤ (1 - p✝) * Qd (deficit T) a (nx (update y✝ i✝ u✝) a) (nx (update y✝ i✝ u✝)) + p✝ * Qd (deficit T) a (nx (update y✝ i✝ v✝) a) (nx (update y✝ i✝ v✝))
      have := hq.1; have := sub_nonneg.2 hq.2
      --> this✝ : 0 ≤ p✝;  this : 0 ≤ 1 - p✝
      gcongr <;> exact h _ a ha

/-- `F` is the first deficit, or follows one that satisfies `I`. -/
def Step (I : Fn → Prop) (F : Fn) : Prop :=
  ∀ {y z v}, Cube y → Cube z → (∀ i < 10, nx y i ≤ z i) → v ≤ W →
    (∀ G, I G → ∀ a < 10, v ≤ Qd G a (z a) z) → v ≤ F y

theorem upper_of_step (I : Fn → Prop) (h : ∀ F, Good F → Step I F → I F) (h0 : ∀ F, I F → 0 ≤ F 0) :
    value ≤ GG / ONE := by
  have hI (T) : I (deficit T) := by
    induction T with
    --> ⊢ I (deficit 0)
    | zero => exact h _ (good_deficit _) fun _ _ _ hv _ => by simpa [deficit, Problem.best] using hv
    | succ T ih =>
      --> ih : I (deficit T)  ⊢ I (deficit (T + 1))
      exact h _ (good_deficit _) fun hy hz e _ H => (bellman ..).2 fun a ha =>
        (H _ ih a ha).trans (((good_deficit T).pull ha).mono hy.nx hz e)
  have pos (T) : ∀ y, Cube y → deficit T y ≤ W + GG * T := by
    induction T with
    --> ⊢ ∀ (y : ℕ → ℝ), Cube y → deficit 0 y ≤ 4294967296 + 1134556200 * ↑0
    | zero => simp [deficit, Problem.best]
    | succ T ih =>
      --> ih : ∀ (y : ℕ → ℝ), Cube y → deficit T y ≤ 4294967296 + 1134556200 * ↑T
      --> ⊢ ∀ (y : ℕ → ℝ), Cube y → deficit (T + 1) y ≤ 4294967296 + 1134556200 * ↑(T + 1)
      intro y hy
      --> y : ℕ → ℝ;  hy : Cube y
      obtain ⟨_, _⟩ := hy.nx 0 (by simp)
      --> left✝ : 0 ≤ nx y 0;  right✝ : nx y 0 ≤ 1
      refine ((bellman T y _).1 le_rfl 0 (by simp)).trans ?_
      --> ⊢ Qd (deficit T) 0 (nx y 0) (nx y) ≤ 4294967296 + 1134556200 * ↑(T + 1)
      unfold Qd; push_cast; /-> ⊢ (1 - nx y 0) * deficit T (update (nx y) 0 0) + nx y 0 * deficit T (update (nx y) 0 1) + (1134556200 - nx y 0 * 1700000000) ≤ 4294967296 + 1134556200 * (↑T + 1) -/ nlinarith [ih _ (hy.nx.set 0 prob0), ih _ (hy.nx.set 0 prob1)]
  have e (T) : deficit T 0 = W + GG * T - ONE * Problem.best (T + 1) 0 := by
    have this (i) : Problem.observe 0 i 0 = fun k => Problem.tomorrow k 0 := by ext; /-> ⊢ Problem.observe 0 i 0 x✝ = Problem.tomorrow x✝ 0 -/ simp [Problem.observe]
    simp [deficit, Problem.best, this]
  have lim := (tendsto_const_div_atTop_nhds_zero_nat (3 : ℝ)).const_add (GG / ONE)
  --> lim : Filter.Tendsto (fun x => 1134556200 / 1700000000 + 3 / ↑x) Filter.atTop (nhds (1134556200 / 1700000000 + 0))
  rw [add_zero] at lim
  --> lim : Filter.Tendsto (fun x => 1134556200 / 1700000000 + 3 / ↑x) Filter.atTop (nhds (1134556200 / 1700000000))
  rw [← lim.limsup_eq]
  --> ⊢ value ≤ Filter.limsup (fun x => 1134556200 / 1700000000 + 3 / ↑x) Filter.atTop
  refine Filter.limsup_le_limsup (.of_forall ?_) (Filter.isCoboundedUnder_le_of_le _ (x := 0) ?_) lim.isBoundedUnder_le
  --> ⊢ ∀ (x : ℕ), (fun T => Problem.best T 0 / ↑T) x ≤ (fun x => 1134556200 / 1700000000 + 3 / ↑x) x
  all_goals rintro (_ | T); norm_num
  --> T : ℕ
  --> ⊢ (fun T => Problem.best T 0 / ↑T) (T + 1) ≤ (fun x => 1134556200 / 1700000000 + 3 / ↑x) (T + 1)
  · dsimp only; have := h0 _ (hI T); rw [e] at this; push_cast; field_simp; /-> this : 0 ≤ 4294967296 + 1134556200 * ↑T - 1700000000 * Problem.best (T + 1) 0  ⊢ Problem.best (T + 1) 0 * 1700000000 ≤ (↑T + 1) * 1134556200 + 1700000000 * 3 -/ linarith
  --> T : ℕ  ⊢ 0 ≤ Problem.best (T + 1) 0 / ↑(T + 1)
  · exact div_nonneg (by linarith [pos T 0 fun _ _ => prob0, e T]) (by positivity)

/-! Beliefs by age. -/
variable {t t' : ℕ}

def bv (t : ℕ → ℕ) (i : ℕ) : ℝ := bel i (t i)

theorem bel_zero : bel i 0 = 0 := by simp [bel_eq, xr_eq]

theorem xr_min (b) : xr i (min t 255 + b) = xr i (t + b) := by rw [xr_eq, xr_eq]; /-> ⊢ (if min t 255 + b < 255 then lam i ^ (min t 255 + b) else 0) = if t + b < 255 then lam i ^ (t + b) else 0 -/ grind

theorem bel_min : bel i (min t 255) = bel i t := by rw [bel_eq, bel_eq]; congr 2; /-> ⊢ xr i (min t 255) = xr i t -/ exact xr_min 0

theorem bel_mono (h : i < 10) (e : t ≤ t') : bel i t ≤ bel i t' := by
  obtain ⟨_, h0, _⟩ := rates h
  --> left✝ : 0 < up i;  h0 : 0 < lam i;  right✝ : up i + lam i < 1
  have : 0 < 1 - lam i := by linarith
  have := pow_le_pow_of_le_one h0.le (by linarith) e
  --> this : lam i ^ t' ≤ lam i ^ t
  have := pow_pos h0 t
  --> this : 0 < lam i ^ t
  rw [bel_eq, bel_eq, xr_eq, xr_eq]; gcongr _ * (1 - ?_); /-> ⊢ (if t' < 255 then lam i ^ t' else 0) ≤ if t < 255 then lam i ^ t else 0 -/ grind

theorem bel_le (h : i < 10) : bel i t ≤ bel i 255 := bel_min ▸ bel_mono h (min_le_right ..)

theorem bel_fix (h : i < 10) : up i = (1 - lam i) * bel i 255 := by
  have : 0 < 1 - lam i := by linarith [rates h]
  simp [bel_eq, xr_eq]; /-> ⊢ up i = (1 - lam i) * (up i / (1 - lam i)) -/ field_simp

theorem prob_bel (h : i < 10) : Prob (bel i t) := by
  obtain ⟨_, _, _⟩ := rates h
  --> left✝¹ : 0 < up i;  left✝ : 0 < lam i;  right✝ : up i + lam i < 1
  exact ⟨(bel_zero (i := i)).ge.trans (bel_mono h t.zero_le), (bel_le h).trans (by nlinarith [bel_fix h])⟩

theorem cube_bv (t) : Cube (bv t) := fun _ => prob_bel

theorem bel_inc (h : i < 10) : up i + lam i * bel i t ≤ bel i (t + 1) := by
  obtain ⟨_, _, _⟩ := rates h
  --> left✝¹ : 0 < up i;  left✝ : 0 < lam i;  right✝ : up i + lam i < 1
  by_cases e : t + 1 < 255
  --> e : t + 1 < 255
  · have : 0 < 1 - lam i := by linarith
    rw [bel_eq, bel_eq, xr_eq, xr_eq, if_pos e, if_pos (by omega)]; apply le_of_eq; field_simp; /-> ⊢ 1 - lam i + lam i * (1 - lam i ^ t) = 1 - lam i ^ (t + 1) -/ ring
  --> e : ¬t + 1 < 255
  · nlinarith [bel_fix h, bel_le (t := t) h, bel_mono h (not_lt.1 e)]

theorem bv_update (t i u) : bv (update t i u) = update (bv t) i (bel i u) := by ext; /-> ⊢ bv (update t i u) x✝ = update (bv t) i (bel i u) x✝ -/ grind [bv]

end Numerics
end
end

section -- U.Box

/-! Mixed-radix indices, and the grids that tables are made of. -/
noncomputable section
namespace Numerics
open Function Finset
variable {B R f m n o x q e : ℕ} {c c' σ T : ℕ → ℕ}

-- Otherwise `omega` can unfold products with large literals.
set_option allowUnsafeReducibility true in
attribute [irreducible] Nat.mul

scoped macro "om" : term => `(by omega)

def lin (σ c : ℕ → ℕ) (n : ℕ) : ℕ := ∑ m ∈ range n, c m * σ m

theorem lin_succ : lin σ c (n + 1) = lin σ c n + c n * σ n := sum_range_succ ..

theorem lin_zero : lin σ c 0 = 0 := sum_range_zero _

theorem sum_ext (h : ∀ m < n, c m = c' m) : ∑ m ∈ range n, c m = ∑ m ∈ range n, c' m :=
  sum_congr rfl fun m hm => h m (mem_range.1 hm)

theorem lin_congr (h : ∀ m < n, c m = c' m) : lin σ c n = lin σ c' n := sum_ext fun m hm => by rw [h m hm]

theorem pack_lt (h : q < m) (h' : x < n) : q * n + x < m * n := by nlinarith

theorem pack_div (h : x < n) : (q * n + x) / n = q := by
  rw [add_comm, Nat.add_mul_div_right _ _ (by omega), Nat.div_eq_of_lt h, zero_add]

theorem pack_mod (h : x < n) : (q * n + x) % n = x := Nat.mul_add_mod_of_lt h

def Live (B : ℕ) : Prop := B < NB ∧ LIVE B ≠ 0

variable [Ok]

section
variable (hB : Live B)
include hB

theorem Live.ok : boxok B (SH B) (st B 3) := (Ok.boxes B hB.1).resolve_left hB.2

theorem st_zero : st B 0 = 1 := hB.ok.strides.1

theorem rad_pos (m) (h : m < 10 := by omega) : 0 < rad B m := (hB.ok.strides.2 m h).1

theorem st_succ (m) (h : m < 10 := by omega) : st B (m + 1) = st B m * rad B m := (hB.ok.strides.2 m h).2

theorem st_pos (m) (h : m ≤ 10 := by omega) : 0 < st B m := by
  induction m with
  --> h : 0 ≤ 10  ⊢ 0 < st B 0
  | zero => simp [st_zero hB]
  --> ih : m ≤ 10 → 0 < st B m;  h : m + 1 ≤ 10  ⊢ 0 < st B (m + 1)
  | succ m ih => rw [st_succ hB m]; /-> ⊢ 0 < st B m * rad B m -/ exact Nat.mul_pos (ih om) (rad_pos hB m)

theorem st_dvd (m n) (h : m ≤ n := by omega) (hn : n ≤ 10 := by omega) : st B m ∣ st B n := by
  induction n, h using Nat.le_induction with
  --> hn : m ≤ 10  ⊢ st B m ∣ st B m
  | base => exact dvd_rfl
  --> ih : n ≤ 10 → st B m ∣ st B n;  hn : n + 1 ≤ 10  ⊢ st B m ∣ st B (n + 1)
  | succ n _ ih => rw [st_succ hB n]; /-> ⊢ st B m ∣ st B n * rad B n -/ exact (ih om).mul_right _

theorem dig_lt (x m) (h : m < 10 := by omega) : dig B x m < rad B m := Nat.mod_lt _ (rad_pos hB m)

theorem dig_mod (x m n) (h : m < n := by omega) (hn : n ≤ 10 := by omega) : dig B (x % st B n) m = dig B x m := by
  simp only [dig, ← Nat.mod_mul_right_div_self, ← st_succ hB m, Nat.mod_mod_of_dvd _ (st_dvd hB (m + 1) n)]

theorem dig_add (q x m n) (h : m < n := by omega) (hn : n ≤ 10 := by omega) :
    dig B (q * st B n + x) m = dig B x m := by
  rw [← dig_mod hB _ m n, Nat.mul_add_mod', dig_mod hB _ m n]

theorem div_hi (x n m) (h : n ≤ m := by omega) (hm : m ≤ 10 := by omega) :
    x / st B n * st B n / st B m = x / st B m := by
  obtain ⟨k, e⟩ := st_dvd hB n m
  --> k : ℕ;  e : st B m = st B n * k
  simp only [e, ← Nat.div_div_eq_div_mul, Nat.mul_div_cancel _ (st_pos hB n)]

theorem dig_hi (x n m) (h : n ≤ m := by omega) (hm : m ≤ 10 := by omega) :
    dig B (x / st B n * st B n) m = dig B x m := by rw [dig, div_hi hB x n m, dig]

theorem dig_lin (h : ∀ m < n, c m < rad B m) (hn : n ≤ 10 := by omega) :
    lin (st B) c n < st B n ∧ ∀ m < n, dig B (lin (st B) c n) m = c m := by
  induction n with
  --> h : ∀ m < 0, c m < rad B m;  hn : 0 ≤ 10
  --> ⊢ lin (st B) c 0 < st B 0 ∧ ∀ m < 0, dig B (lin (st B) c 0) m = c m
  | zero => simp [lin, st_zero hB]
  | succ n ih =>
    --> ih : (∀ m < n, c m < rad B m) → n ≤ 10 → lin (st B) c n < st B n ∧ ∀ m < n, dig B (lin (st B) c n) m = c m
    --> h : ∀ m < n + 1, c m < rad B m;  hn : n + 1 ≤ 10
    --> ⊢ lin (st B) c (n + 1) < st B (n + 1) ∧ ∀ m < n + 1, dig B (lin (st B) c (n + 1)) m = c m
    obtain ⟨l, e⟩ := ih (fun m hm => h m om) om
    --> l : lin (st B) c n < st B n;  e : ∀ m < n, dig B (lin (st B) c n) m = c m
    have hc := h n (by simp)
    --> hc : c n < rad B n
    rw [lin_succ, add_comm, st_succ hB n, mul_comm (st B n)]
    --> ⊢ c n * st B n + lin (st B) c n < rad B n * st B n ∧ ∀ m < n + 1, dig B (c n * st B n + lin (st B) c n) m = c m
    refine ⟨pack_lt hc l, fun m hm => ?_⟩
    --> m : ℕ;  hm : m < n + 1
    obtain rfl | ne := eq_or_ne m n
    --> ih : (∀ m_1 < m, c m_1 < rad B m_1) → m ≤ 10 → lin (st B) c m < st B m ∧ ∀ m_1 < m, dig B (lin (st B) c m) m_1 = c m_1
    --> h : ∀ m_1 < m + 1, c m_1 < rad B m_1;  hn : m + 1 ≤ 10;  l : lin (st B) c m < st B m
    --> e : ∀ m_1 < m, dig B (lin (st B) c m) m_1 = c m_1;  hc : c m < rad B m;  hm : m < m + 1
    --> ⊢ dig B (c m * st B m + lin (st B) c m) m = c m
    · rw [dig, pack_div l, Nat.mod_eq_of_lt hc]
    --> ne : m ≠ n
    · rw [dig_add hB _ _ m n, e m (by omega)]

theorem lin_dig (x n) (h : n ≤ 10 := by omega) : lin (st B) (dig B x) n = x % st B n := by
  induction n with
  --> h : 0 ≤ 10  ⊢ lin (st B) (dig B x) 0 = x % st B 0
  | zero => simp [lin, st_zero hB, Nat.mod_one]
  --> ih : n ≤ 10 → lin (st B) (dig B x) n = x % st B n;  h : n + 1 ≤ 10
  --> ⊢ lin (st B) (dig B x) (n + 1) = x % st B (n + 1)
  | succ n ih => rw [lin_succ, ih om, st_succ hB n, Nat.mod_mul, dig, mul_comm]

theorem div_same (hR : Live R) (e : ∀ m < 10, 3 ≤ m → rad R m = rad B m) (h : q / st R 3 = x / st B 3) (m)
    (h3 : 3 ≤ m) (hm : m ≤ 10) : q / st R m = x / st B m := by
  induction m, h3 using Nat.le_induction with
  --> hm : 3 ≤ 10  ⊢ q / st R 3 = x / st B 3
  | base => exact h
  --> l : 3 ≤ m;  ih : m ≤ 10 → q / st R m = x / st B m;  hm : m + 1 ≤ 10
  --> ⊢ q / st R (m + 1) = x / st B (m + 1)
  | succ m l ih => simp only [st_succ hB m, st_succ hR m, ← Nat.div_div_eq_div_mul, ih om, e m hm l]

theorem grid_ok (hx : x < st B 10) (φ) : grid (gw B 0) (gw B 1) (fld B 0 + x) φ = φ (B * 22) (x / st B 3) (x % st B 3) := by
  obtain ⟨h1, h2, h3, h4, h5⟩ := hB.ok.grid
  --> h1 : fld B 1 + 1 = st B 10;  h2 : fld B 1 < 67108864;  h3 : fld B 3 % 65536 = st B 3
  --> h4 : 137438953472 ≤ BR (B * 22 + 2) * st B 3
  --> h5 : (BR (B * 22 + 2) * st B 3 - 137438953472) * st B 10 < 137438953472
  have h0 : fld B 0 < W := by have := hB.ok.data.fits; /-> this : fld B 0 % 64 = 0 ∧ fld B 0 + st B 10 < 1073741824 -/ omega
  simp only [grid_eq, gw_eq, if_true, one_ne_zero, if_false, add_comm (fld ..), pack_div h0, pack_mod h0, pack_div h2,
    pack_mod h2, ← fld_eq, h3, Nat.add_sub_cancel, min_eq_left (show x ≤ fld B 1 from om)]
  --> ⊢ φ (B * 22) (x * BR (B * 22 + 2) / 137438953472) (x * BR (B * 22 + 2) % 137438953472 * st B 3 / 137438953472) = …
  have he := Nat.mod_lt x (st_pos hB 3); have ex := Nat.div_add_mod x (st B 3)
  --> he : x % st B 3 < st B 3;  ex : st B 3 * (x / st B 3) + x % st B 3 = x
  generalize BR _ = v, x / st B 3 = q, x % st B 3 = e at *; generalize st B 3 = w at *
  --> v q e w : ℕ;  h3 : fld B 3 % 65536 = w;  h4 : 137438953472 ≤ v * w
  --> h5 : (v * w - 137438953472) * st B 10 < 137438953472;  he : e < w;  ex : w * q + e = x
  --> ⊢ φ (B * 22) (x * v / 137438953472) (x * v % 137438953472 * w / 137438953472) = φ (B * 22) q e
  obtain ⟨r, hr⟩ := Nat.exists_eq_add_of_le h4
  --> r : ℕ;  hr : v * w = 137438953472 + r
  rw [hr, Nat.add_sub_cancel_left] at h5
  --> h5 : r * st B 10 < 137438953472
  have l := (Nat.mul_le_mul_left r hx.le).trans_lt h5
  --> l : r * x < 137438953472
  have e1 : x * v = q * P37 + (q * r + e * v) := by rw [← ex]; /-> ⊢ (w * q + e) * v = q * 137438953472 + (q * r + e * v) -/ linear_combination q * hr
  have e2 : (q * r + e * v) * w = e * P37 + r * x := by rw [← ex]; /-> ⊢ (q * r + e * v) * w = e * 137438953472 + r * (w * q + e) -/ linear_combination e * hr
  have : q * r + e * v < P37 := Nat.lt_of_mul_lt_mul_right (a := w) om
  rw [e1, pack_div this, pack_mod this, e2, pack_div l]

end

omit [Ok] in theorem owns.get (h : owns B o q n) (l : q ≤ x ∧ x < q + n) : chunk (o + x / 64) = B :=
  .trans (congrArg _ (by have := h.fits; omega)) (h.chunks ((x - q) / 64) om)

def Has (T : ℕ → ℕ) (o : ℕ) (φ : ℕ → ℕ → ℕ → ℕ) : Prop :=
  ∀ x, T x = tiled (fun y => gw (chunk (o + y / 2)) (y % 2)) x φ

def Recs (T : ℕ → ℕ) (o : ℕ) (φ ψ χ : ℕ → ℕ → ℕ → ℕ) : Prop :=
  ∀ x, let B := chunk (o + x / 64); T x = record B x (LW B) (HW B) φ ψ χ

/-- Word `x` of box `B` belongs to front `f`. -/
structure Pt (f B x : ℕ) : Prop where
  box : Live B
  sh : SH B = FS f
  hx : x < st B 10
  ord : x / st B 9 = f - FB (FS f)
  fr : front B x = f

namespace kind
variable {s l h r : ℕ} {φ ψ χ : ℕ → ℕ → ℕ → ℕ} (K : kind B s l h o r)
include K

omit [Ok] in theorem box : Live B := ⟨K.live.1, K.live.2.1⟩

omit [Ok] in theorem sh : SH B = s := K.live.2.2

theorem get (H : Has T o φ) (hx : x < st B 10) : T (fld B 0 + x) = φ (B * 22) (x / st B 3) (x % st B 3) := by
  rw [H, tiled_eq, pack_div om, pack_mod om, Nat.mul_div_cancel _ two_pos, Nat.mul_mod_left, ← K.data, K.box.ok.data.get om,
    grid_ok K.box hx]

theorem get_lo (H : Recs T r φ ψ χ) (hx : x < st B 3) (e) (he : e < l) : lo T (B * 22) l x e = φ B x e := by
  have S := K.box.ok.starts; have := pack_lt hx he; rw [← K.lw] at this he ⊢
  --> he : e < LW B
  --> S : fld B 5 = fld B 4 + st B 3 * LW B ∧ fld B 6 = fld B 5 + slices (SH B) * 4 ∧ slices (SH B) < 33
  --> this : x * LW B + e < st B 3 * LW B  ⊢ lo T (B * 22) (LW B) x e = φ B x e
  rw [lo_eq, ← fld_eq, H, ← K.recs, K.box.ok.recs.get om]; simp only [record_eq]
  rw [if_pos om, add_assoc, Nat.add_sub_cancel_left, pack_div he, pack_mod he]

theorem get_z (H : Recs T r φ ψ χ) (hx : x < slices s) (e) (he : e < 4) : zs T (B * 22) x e = ψ B x e := by
  have S := K.box.ok.starts; rw [← K.sh] at hx
  --> hx : x < slices (SH B)
  --> S : fld B 5 = fld B 4 + st B 3 * LW B ∧ fld B 6 = fld B 5 + slices (SH B) * 4 ∧ slices (SH B) < 33
  rw [zs_eq, ← fld_eq, H, ← K.recs, K.box.ok.recs.get om]; simp only [record_eq]
  rw [if_neg om, if_pos om]; /-> ⊢ ψ B ((fld B 5 + x % 256 * 4 + e - fld B 5) / 4) ((fld B 5 + x % 256 * 4 + e - fld B 5) % 4) = ψ B x e -/ exact congrArg₂ _ om om

theorem get_hi (H : Recs T r φ ψ χ) (hx : x < st B 10) (e) (he : e < h) :
    hi T (B * 22) h (x / st B 3) e = χ B (x / st B 3 * st B 3) e := by
  have S := K.box.ok.starts
  --> S : fld B 5 = fld B 4 + st B 3 * LW B ∧ fld B 6 = fld B 5 + slices (SH B) * 4 ∧ slices (SH B) < 33
  have := pack_lt (Nat.div_lt_div_of_lt_of_dvd (st_dvd K.box 3 10) hx) he; rw [← K.hw] at this he ⊢
  --> he : e < HW B;  this : x / st B 3 * HW B + e < st B 10 / st B 3 * HW B
  --> ⊢ hi T (B * 22) (HW B) (x / st B 3) e = χ B (x / st B 3 * st B 3) e
  rw [hi_eq, ← fld_eq, H, ← K.recs, K.box.ok.recs.get om]; simp only [record_eq]
  rw [if_neg om, if_neg om, add_assoc, Nat.add_sub_cancel_left, pack_div he, pack_mod he, if_pos ((Nat.div_mul_le_self ..).trans_lt hx)]

end kind

theorem kind.index {l h r} (K : kind B (FS f) l h o r) (hf : f < NF) (hc : ∀ m < n, c m < rad B m)
    (e : x = (f - FB (FS f)) * st B 9 + lin (st B) c n) (hn : n ≤ 9 := by omega) : Pt f B x ∧ ∀ m < n, dig B x m = c m := by
  obtain ⟨l, D⟩ := dig_lin K.box hc
  --> K : kind B (FS f) l✝ h o r;  l : lin (st B) c n < st B n;  D : ∀ m < n, dig B (lin (st B) c n) m = c m
  have := (Ok.fronts f hf).mem
  --> this : FB (FS f) ≤ f ∧ f < FB (FS f) + NO (SD (FS f))
  replace l := l.trans_le (Nat.le_of_dvd (st_pos K.box 9) (st_dvd K.box n 9))
  --> l : lin (st B) c n < st B 9
  subst e
  --> ⊢ Pt f B ((f - FB (FS f)) * st B 9 + lin (st B) c n) ∧ ∀ m < n, dig B ((f - FB (FS f)) * st B 9 + lin (st B) c n) m = c m
  refine ⟨⟨K.box, K.sh, ?_, pack_div l, by rw [front, pack_div l, K.sh]; omega⟩, fun m hm => by rw [dig_add K.box _ _ m 9, D m hm]⟩
  --> ⊢ (f - FB (FS f)) * st B 9 + lin (st B) c n < st B 10
  rw [st_succ K.box 9, K.box.ok.orders, K.sh, mul_comm (st ..)]; /-> ⊢ (f - FB (FS f)) * st B 9 + lin (st B) c n < NO (SD (FS f)) * st B 9 -/ exact pack_lt om l

theorem Pt.hi (h : Pt f B x) : Pt f B (x / st B 3 * st B 3) :=
  ⟨h.box, h.sh, (Nat.div_mul_le_self ..).trans_lt h.hx, (div_hi h.box x 3 9).trans h.ord, by rw [front, div_hi h.box x 3 9, ← front, h.fr]⟩

end Numerics
end
end

section -- U.Nest


/-! Interpolation of packed words, one axis at a time. -/
noncomputable section
namespace Numerics
open Function Finset
variable {L i a b f m n w x κ : ℕ} {t u σ φ V : ℕ → ℕ} {F : Fn} {I : ℕ → Prop} {op : (ℕ → ℕ) → ℕ → ℕ → ℕ → ℕ} {P : ℕ → (ℕ → ℕ) → Prop}

/-- The belief at age `t` is below a mixture of those at ages `u` and `v`. -/
def Mixes (i t u v f : ℕ) : Prop := i < 10 ∧ f < 8192 ∧ bel i t ≤ bel i u ∧ 8192 * bel i t ≤ (8192 - f) * bel i u + f * bel i v

theorem Good.mixes (h : Good F) {u v} (e : Mixes i (t i) u v f) :
    (8192 - f) * F (bv (update t i u)) + f * F (bv (update t i v)) ≤ 8192 * F (bv t) := by
  obtain ⟨hi, hf, -, e⟩ := e; rify at hf
  --> hi : i < 10;  e : 8192 * bel i (t i) ≤ (8192 - ↑f) * bel i u + ↑f * bel i v;  hf : ↑f < 8192
  have := h.mix (p := f / 8192) (cube_bv t) hi ⟨by positivity, by linarith⟩ (prob_bel (t := u) hi) (prob_bel (t := v) hi)
    (by rw [bv]; /-> ⊢ bel i (t i) ≤ (1 - ↑f / 8192) * bel i u + ↑f / 8192 * bel i v -/ linarith)
  --> this : (1 - ↑f / 8192) * F (update (bv t) i (bel i u)) + ↑f / 8192 * F (update (bv t) i (bel i v)) ≤ F (bv t)
  rw [bv_update, bv_update]; /-> ⊢ (8192 - ↑f) * F (update (bv t) i (bel i u)) + ↑f * F (update (bv t) i (bel i v)) ≤ 8192 * F (bv t) -/ linarith

theorem Good.older (h : Good F) (e : ∀ i < 10, bel i (t i) ≤ bel i (u i)) : F (bv u) ≤ F (bv t) := h.mono (cube_bv _) (cube_bv _) e

structure Closed (op : (ℕ → ℕ) → ℕ → ℕ → ℕ → ℕ) (P : ℕ → (ℕ → ℕ) → Prop) : Prop where
  mono : ∀ {w t u}, (∀ i < 10, bel i (t i) ≤ bel i (u i)) → P w u → P w t
  mix : ∀ {i t u v f N s p}, Mixes i (t i) u v (f % 8192) → P (N p) (update t i u) →
    (f % 8192 ≠ 0 → P (N (p + s)) (update t i v)) → P (op N f s p) t

def Claim (I : ℕ → Prop) (φ : ℕ → ℕ) (κ : ℕ) (F : Fn) (w : ℕ) (t : ℕ → ℕ) : Prop := I w ∧ φ w ≤ κ * F (bv t)

theorem Good.closed (G : Good F) (g h : ℕ → ℕ) (α β γ) (hφ : ∀ w, φ w = g w * α + h w * β + γ)
    (H : ∀ N f s p b, I (N p) → I b → (f % 8192 ≠ 0 → N (p + s) = b) →
      I (op N f s p) ∧ 8192 * g (op N f s p) ≤ blend (g (N p)) (g b) f ∧ 8192 * h (op N f s p) ≤ blend (h (N p)) (h b) f) :
    Closed op (Claim I φ κ F) := by
  refine ⟨fun e h => ⟨h.1, h.2.trans (by grw [G.older e])⟩, fun {i t u v f N s p} e ha hb => ?_⟩
  --> i : ℕ;  t : ℕ → ℕ;  u v f : ℕ;  N : ℕ → ℕ;  s p : ℕ;  e : Mixes i (t i) u v (f % 8192)
  --> ha : Claim I φ κ F (N p) (update t i u);  hb : f % 8192 ≠ 0 → Claim I φ κ F (N (p + s)) (update t i v)
  --> ⊢ Claim I φ κ F (op N f s p) t
  obtain ⟨b, ib, eb, lb⟩ : ∃ b, I b ∧ (f % 8192 ≠ 0 → N (p + s) = b) ∧ (f % 8192 : ℕ) * φ b ≤ (f % 8192 : ℕ) * (κ * F (bv (update t i v))) := by
    by_cases z : f % 8192 = 0
    --> z : f % 8192 = 0
    exacts [⟨_, ha.1, by simp [z]⟩, ⟨_, (hb z).1, by simp, by grw [(hb z).2]⟩]
  obtain ⟨h0, h1, h2⟩ := H N f s p b ha.1 ib eb
  --> h0 : I (op N f s p);  h1 : 8192 * g (op N f s p) ≤ blend (g (N p)) (g b) f
  --> h2 : 8192 * h (op N f s p) ≤ blend (h (N p)) (h b) f
  have l : 8192 * φ (op N f s p) ≤ blend (φ (N p)) (φ b) f := by
    simp only [hφ, blend] at h1 h2 ⊢; /-> h1 : 8192 * g (op N f s p) ≤ g (N p) * (8192 - f % 8192) + g b * (f % 8192);  h2 : 8192 * h (op N f s p) ≤ h (N p) * (8192 - f % 8192) + h b * (f % 8192)  ⊢ 8192 * (g (op N f s p) * α + h (op N f s p) * β + γ) ≤ (g (N p) * α + h (N p) * β + γ) * (8192 - f % 8192) + (g b * α + h b * β + γ) * (f % 8192) -/ linear_combination α * h1 + β * h2 + γ * (om : 8192 = 8192 - f % 8192 + f % 8192)
  rw [blend] at l; generalize f % 8192 = w at *
  --> w : ℕ;  e : Mixes i (t i) u v w;  hb : w ≠ 0 → Claim I φ κ F (N (p + s)) (update t i v)
  --> eb : w ≠ 0 → N (p + s) = b;  lb : ↑w * ↑(φ b) ≤ ↑w * (↑κ * F (bv (update t i v)))
  --> l : 8192 * φ (op N f s p) ≤ φ (N p) * (8192 - w) + φ b * w
  have hw := e.2.1.le; rify [hw] at l; rify at hw
  --> l : 8192 * ↑(φ (op N f s p)) ≤ ↑(φ (N p)) * (8192 - ↑w) + ↑(φ b) * ↑w;  hw : ↑w ≤ 8192
  exact ⟨h0, by nlinarith only [mul_le_mul_of_nonneg_left (G.mixes e) κ.cast_nonneg, l, lb, ha.2, hw]⟩

theorem lazy_blend (N f s p) : lazy N f s p = blend (N p) (N (p + s)) f := by rw [lazy_eq, blend]; /-> ⊢ (N p * (8192 - f % 8192) + if f % 8192 = 0 then 0 else N (p + s) * (f % 8192)) = N p * (8192 - f % 8192) + N (p + s) * (f % 8192) -/ split <;> simp [*]

theorem blend_congr (h : f % 8192 ≠ 0 → x = b) : blend a x f = blend a b f := by by_cases f % 8192 = 0 <;> simp_all [blend]

theorem blend_lt (f) (ha : a < n) (hb : b < n) : blend a b f < 8192 * n := by
  rw [blend]; have : 8192 - f % 8192 + f % 8192 = 8192 := om
  --> ⊢ a * (8192 - f % 8192) + b * (f % 8192) < 8192 * n
  generalize 8192 - f % 8192 = g, f % 8192 = w at *; /-> g w : ℕ;  this : 8192 - w + w = 8192  ⊢ a * (8192 - w) + b * w < 8192 * n -/ nlinarith

theorem blend_pack : blend (a + w * W) (b + x * W) f = blend a b f + blend w x f * W := by simp only [blend]; /-> ⊢ (a + w * 4294967296) * (8192 - f % 8192) + (b + x * 4294967296) * (f % 8192) = a * (8192 - f % 8192) + b * (f % 8192) + (w * (8192 - f % 8192) + x * (f % 8192)) * 4294967296 -/ ring

def Small (w : ℕ) : Prop := w % W < P19 ∧ w / W < P19

theorem Good.pairs (G : Good F) (α β γ) (hφ : ∀ w, φ w = w % W * α + w / W * β + γ) : Closed lerp (Claim Small φ κ F) := by
  refine G.closed _ _ α β γ hφ fun N f s p b ha hb e => ?_
  --> N : ℕ → ℕ;  f s p b : ℕ;  ha : Small (N p);  hb : Small b;  e : f % 8192 ≠ 0 → N (p + s) = b
  --> ⊢ Small (lerp N f s p) ∧ 8192 * (lerp N f s p % 4294967296) ≤ blend (N p % 4294967296) (b % 4294967296) f ∧ 8192 * (lerp N f s p / 4294967296) ≤ blend (N p / 4294967296) (b / 4294967296) f
  have h := blend_pack (a := N p % W) (w := N p / W) (b := b % W) (x := b / W) (f := f)
  --> h : blend (N p % 4294967296 + N p / 4294967296 * 4294967296) (b % 4294967296 + b / 4294967296 * 4294967296) f = blend (N p % 4294967296) (b % 4294967296) f + blend (N p / 4294967296) (b / 4294967296) f * 4294967296
  simp only [Nat.mod_add_div'] at h
  --> h : blend (N p) b f = …
  rw [lerp_eq, lazy_blend, blend_congr e, h, Small]
  have l := blend_lt f ha.1 hb.1; have l' := blend_lt f ha.2 hb.2
  --> l : blend (N p % 4294967296) (b % 4294967296) f < 8192 * 524288
  --> l' : blend (N p / 4294967296) (b / 4294967296) f < 8192 * 524288  ⊢ (long)
  generalize blend (_ % W) .. = x, blend (_ / W) .. = y at *; clear * - l l'
  --> x y : ℕ;  l : x < 8192 * 524288;  l' : y < 8192 * 524288
  --> ⊢ (norm (x + y * 4294967296) % 4294967296 < 524288 ∧ norm (x + y * 4294967296) / 4294967296 < 524288) ∧ 8192 * (norm (x + y * 4294967296) % 4294967296) ≤ x ∧ 8192 * (norm (x + y * 4294967296) / 4294967296) ≤ y
  rw [show norm (x + y * W) = x / 8192 + y / 8192 * W by rw [norm_eq]; omega]; /-> ⊢ ((x / 8192 + y / 8192 * 4294967296) % 4294967296 < 524288 ∧ (x / 8192 + y / 8192 * 4294967296) / 4294967296 < 524288) ∧ 8192 * ((x / 8192 + y / 8192 * 4294967296) % 4294967296) ≤ x ∧ 8192 * ((x / 8192 + y / 8192 * 4294967296) / 4294967296) ≤ y -/ omega

abbrev Ln (b : ℕ) := Claim Small (lane b · * 4096) 1

abbrev Val := Claim (fun _ => True) id 1

abbrev Line (b x : ℕ) := Claim (fun _ => True) (fun w => lane b w + lane b w % 16384 * x + 1) 1

theorem Good.ln (G : Good F) (b) : Closed lerp (Ln b F) := by
  by_cases e : b = 0
  --> e : b = 0
  exacts [G.pairs 4096 0 0 (by simp [lane, e]), G.pairs 0 4096 0 (by simp [lane, e])]

theorem Good.val (G : Good F) : Closed lerp1 (Val F) := G.closed id id 1 0 0 (by simp) fun N f s p b _ _ e => by
  --> ⊢ True ∧ 8192 * id (lerp1 N f s p) ≤ blend (id (N p)) (id b) f ∧ 8192 * id (lerp1 N f s p) ≤ blend (id (N p)) (id b) f
  simp [lerp1_eq, lazy_blend, blend_congr e, Nat.mul_div_le]

theorem lane_pack (v : ℕ → ℕ) (h : v 0 < W) (hb : b < 2) : lane b (v 0 + v 1 * W) = v b := by
  interval_cases b <;> simp [lane] <;> omega

theorem mix4_lanes : 8192 * (lane b (mix4 a x f) / 16384) ≤ blend (lane b a / 16384) (lane b x / 16384) f ∧
    8192 * (lane b (mix4 a x f) % 16384) ≤ blend (lane b a % 16384) (lane b x % 16384) f := by
  have e (a) : high a = a % W / 16384 + a / W / 16384 * W ∧ both a 16384 = a % W % 16384 + a / W % 16384 * W := by
    rw [high, both]; /-> ⊢ (a % 4294967296 / 16384 * 16384 + a / 70368744177664 * 70368744177664) / 16384 = … ∧ a % 16384 + a / 4294967296 % 16384 * 4294967296 = … -/ omega
  have l0 := blend_lt (a := a % W / 16384) (b := x % W / 16384) (n := P18) f om om
  --> l0 : blend (a % 4294967296 / 16384) (x % 4294967296 / 16384) f < 8192 * 262144
  have l (a b) := blend_lt (a := a % 16384) (b := b % 16384) (n := 16384) f om om
  --> l : ∀ (a b : ℕ), blend (a % 16384) (b % 16384) f < 8192 * 16384
  have l1 := l (a % W) (x % W); have l2 := l (a / W) (x / W)
  --> l1 : blend (a % 4294967296 % 16384) (x % 4294967296 % 16384) f < 8192 * 16384
  --> l2 : blend (a / 4294967296 % 16384) (x / 4294967296 % 16384) f < 8192 * 16384
  simp only [mix4_eq, e, blend_pack]
  have e (x y) (h : x < W) : (x + y * W) / P45 = y / 8192 ∧ (x + y * W) % P31 = x % P31 ∧ (x + y * W) % P27 = x % P27 := om
  simp only [e _ _ (l0.trans om), e _ _ (l1.trans om), lane]
  rw [add_comm _ (_ * W), pack_div om, pack_mod om]; split <;> omega

theorem Good.line (G : Good F) (b x) : Closed lerp4 (Line b x F) := by
  refine G.closed (lane b · / 16384) (lane b · % 16384) 16384 (x + 1) 1 (fun w => by rw [mul_add]; omega) fun N f s p c _ _ e => ?_
  --> N : ℕ → ℕ;  f s p c : ℕ;  x✝¹ x✝ : True;  e : f % 8192 ≠ 0 → N (p + s) = c
  --> ⊢ True ∧ 8192 * (lane b (lerp4 N f s p) / 16384) ≤ blend (lane b (N p) / 16384) (lane b c / 16384) f ∧ 8192 * (lane b (lerp4 N f s p) % 16384) ≤ blend (lane b (N p) % 16384) (lane b c % 16384) f
  rw [lerp4_eq, maybe4_eq]; split
  --> h✝ : f = 0  ⊢ True ∧ 8192 * (lane b (N p) / 16384) ≤ … ∧ 8192 * (lane b (N p) % 16384) ≤ …
  · simp [*, blend, mul_comm]
  --> h✝ : ¬f = 0
  --> ⊢ True ∧ 8192 * (lane b (mix4 (N p / 1) (N (p + s) / 1) (f / 1)) / 16384) ≤ … ∧ 8192 * (lane b (mix4 (N p / 1) (N (p + s) / 1) (f / 1)) % 16384) ≤ …
  have e' (a) (g : ℕ → ℕ) := blend_congr (a := a) fun z => congrArg g (e z)
  --> e' : ∀ (a : ℕ) (g : ℕ → ℕ), blend a (g (N (p + s))) f = blend a (g c) f
  rw [← e' _ (lane b · / 16384), ← e' _ (lane b · % 16384)]; /-> ⊢ True ∧ … ≤ blend (lane b (N p) / 16384) (lane b (N (p + s)) / 16384) f ∧ … ≤ blend (lane b (N p) % 16384) (lane b (N (p + s)) % 16384) f -/ simpa using mix4_lanes

/-- The cell of the age in slot `m`. -/
def cl (V : ℕ → ℕ) (f : ℕ) (t : ℕ → ℕ) (m : ℕ) : ℕ := cell (V m) (t (arm f m))

def ix (V f t m) := cl V f t m % 32

def On (V f t m) := t (arm f m) = age ((V : ℕ → ℕ) m) (ix V f t m)

theorem age_mod : age L (x % 32) = age L x := by simp [age]

theorem shift (h : L % 64 + n < 64) : (∀ c, age (L + n) c = age L c + n) ∧ (∀ t, cell (L + n) (t + n) = cell L t) ∧
    nn (L + n) = nn L ∧ ∀ i, listok (L + n) i ↔ listok L i := by
  simp [age, cell, nn, listok, show (L + n) / 64 = L / 64 ∧ (L + n) % 64 = L % 64 + n from om, add_assoc, Nat.add_sub_add_right]

theorem mixok.mixes {t u v} (h : mixok i x u v f) (hi : i < 10) (e : x + n < 255 ∧ x ≤ u ∧ t ≤ x + n ∨ 255 ≤ u ∧ f = 0) :
    Mixes i t (u + n) (v + n) f := by
  have l : bel i t ≤ bel i (u + n) := bel_min (t := t) ▸ bel_mono hi om
  refine ⟨hi, h.lt, l, ?_⟩
  --> ⊢ 8192 * bel i t ≤ (8192 - ↑f) * bel i (u + n) + ↑f * bel i (v + n)
  obtain rfl | z := eq_or_ne f 0
  --> h : mixok i x u v 0;  e : x + n < 255 ∧ x ≤ u ∧ t ≤ x + n ∨ 255 ≤ u ∧ 0 = 0
  --> ⊢ 8192 * bel i t ≤ (8192 - ↑0) * bel i (u + n) + ↑0 * bel i (v + n)
  · simpa using l
  --> z : f ≠ 0
  obtain ⟨_, l0, _⟩ := rates hi
  --> left✝ : 0 < up i;  l0 : 0 < lam i;  right✝ : up i + lam i < 1
  have : 0 < 1 - lam i := by linarith
  have s (u) : xr i (u + n) ≤ xr i u * lam i ^ n := by
    simp only [xr_eq, pow_add]; /-> ⊢ (if u + n < 255 then lam i ^ u * lam i ^ n else 0) ≤ (if u < 255 then lam i ^ u else 0) * lam i ^ n -/ split_ifs <;> first | omega | positivity | rfl
  have hf : (0 : ℝ) ≤ 8192 - f := sub_nonneg.2 (mod_cast h.lt.le)
  grw [bel_mono (t' := x + n) hi om, bel_eq, bel_eq, bel_eq, s u, s v, xr_eq, if_pos om, pow_add]
  --> ⊢ 8192 * (up i / (1 - lam i) * (1 - lam i ^ x * lam i ^ n)) ≤ (8192 - ↑f) * (up i / (1 - lam i) * (1 - xr i u * lam i ^ n)) + ↑f * (up i / (1 - lam i) * (1 - xr i v * lam i ^ n))
  have m := h.mix.resolve_left z; rw [xr_eq i x, if_pos om] at m
  --> m : (8192 - ↑f) * xr i u + ↑f * xr i v < 8192 * lam i ^ x
  linear_combination up i / (1 - lam i) * lam i ^ n * m.le

variable [Ok]

section
variable (h : listok L i)
include h

theorem listok.get (t) (l : t < 128) : cellok (L / 64) t (CELL (L / 64 * 128 + t)) (TWIN (L / 64 * 128 + t)) :=
  (Ok.cells _ h.1 t l).resolve_left (by have := h.2; /-> this : LARM (L / 64) = i ∧ i < 10  ⊢ ¬9 < LARM (L / 64) -/ omega)

theorem cell_ok (t) : cellok (L / 64) (min (t - L % 64) 127) (cell L t) (twin L t) := h.get _ om

theorem cell_lt (t) : cell L t % 32 < nn L := by have := (cell_ok h t).le; rw [reach] at this; rw [nn]; /-> this : cell L t % 32 + min (cell L t / 32) 1 + 1 ≤ NN (L / 64)  ⊢ cell L t % 32 < NN (L / 64) -/ omega

theorem cell_age (l : x < nn L) (l' : x < 99) : cell L (age L x) % 32 = x := by
  simpa [cell, age] using (h.get x om).on.resolve_left l.not_ge

theorem age_pos (c) : L % 64 < age L c := by simpa [age] using (h.get (c % 32) om).pos

theorem cell_mixes (t) : Mixes i t (age L (cell L t % 32)) (age L (cell L t % 32 + 1)) (cell L t / 32) ∧
    Mixes i (t - 1) (age L (cell L t % 32)) (age L (cell L t % 32 + 1)) (twin L t) := by
  have c := cell_ok h t; have := c.old
  --> c : cellok (L / 64) (min (t - L % 64) 127) (cell L t) (twin L t)
  --> this : min (t - L % 64) 127 < 127 ∧ min (t - L % 64) 127 ≤ AGE (L / 64 * 32 + cell L t % 32) ∨ 255 ≤ AGE (L / 64 * 32 + cell L t % 32) ∧ cell L t = 0 ∧ twin L t = 0
  obtain ⟨-, rfl, hi⟩ := h
  --> hi : LARM (L / 64) < 10
  --> ⊢ Mixes (LARM (L / 64)) t (age L (cell L t % 32)) (age L (cell L t % 32 + 1)) (cell L t / 32) ∧ Mixes (LARM (L / 64)) (t - 1) (age L (cell L t % 32)) (age L (cell L t % 32 + 1)) (twin L t)
  simp only [age, Nat.mod_mod]; /-> ⊢ Mixes (LARM (L / 64)) t (AGE (L / 64 * 32 + cell L t % 32) + L % 64) (AGE (L / 64 * 32 + (cell L t % 32 + 1) % 32) + L % 64) (cell L t / 32) ∧ Mixes (LARM (L / 64)) (t - 1) (AGE (L / 64 * 32 + cell L t % 32) + L % 64) (AGE (L / 64 * 32 + (cell L t % 32 + 1) % 32) + L % 64) (twin L t) -/ exact ⟨c.mix.mixes hi om, c.twin.mixes hi om⟩

end

theorem next_ok (hf : f < NF) (m) (hm : m < 10 := by omega) : nextok f (FS f) m (nxt f m) := (Ok.fronts f hf).next m hm

theorem update_slot (hf : f < NF) (m n) (hm : m < 10 := by omega) (hn : n < 10 := by omega) :
    update t (arm f m) a (arm f n) = if n = m then a else t (arm f n) := by
  have := (next_ok hf m).slot_arm; have := (next_ok hf n).slot_arm; /-> this✝ : slot f (arm f m) = m;  this : slot f (arm f n) = n -/ grind

theorem sum_slots (hf : f < NF) (c : ℕ → ℕ) : ∑ m ∈ range 10, c (arm f m) = ∑ i ∈ range 10, c i := by
  have h (m) (hm : m ∈ range 10) := next_ok hf m (mem_range.1 hm)
  --> h : ∀ m ∈ range 10, nextok f (FS f) m (nxt f m)
  exact sum_nbij' (arm f) (slot f) (mem_range.2 <| h · · |>.arm_lt) (mem_range.2 <| h · · |>.slot_lt)
    (h · · |>.slot_arm) (h · · |>.arm_slot) fun _ _ => rfl

theorem ix_view {e} (he : e < NF) (hi : arm f m < 10) : ix (fun m => V (slot e (arm f m))) f t m = ix V e t (slot e (arm f m)) := by
  simp only [ix, cl, (next_ok he _ hi).arm_slot]

theorem lin_view {e} (hf : f < NF) (he : e < NF) :
    lin (fun m => σ (slot e (arm f m))) (ix (fun m => V (slot e (arm f m))) f t) 10 = lin σ (ix V e t) 10 := by
  refine (sum_slots hf fun i => cell (V (slot e i)) (t i) % 32 * σ (slot e i)).trans ?_
  --> ⊢ ∑ i ∈ range 10, cell (V (slot e i)) (t i) % 32 * σ (slot e i) = lin σ (ix V e t) 10
  rw [← sum_slots he, lin]; /-> ⊢ ∑ m ∈ range 10, cell (V (slot e (arm e m))) (t (arm e m)) % 32 * σ (slot e (arm e m)) = ∑ m ∈ range 10, ix V e t m * σ m -/ exact sum_ext fun m hm => by rw [(next_ok he m).slot_arm]; /-> m : ℕ;  hm : m < 10  ⊢ cell (V m) (t (arm e m)) % 32 * σ m = ix V e t m * σ m -/ rfl

/-- `u` is `t`, with the ages of the slots `S` moved to a corner of their cell. -/
structure Corner (V : ℕ → ℕ) (f : ℕ) (S : ℕ → Prop) (t u : ℕ → ℕ) : Prop where
  pt : ∀ m, S m → On V f u m
  lt : ∀ m, S m → ix V f u m < reach (cl V f t m)
  same : ∀ m < 10, ¬ S m → u (arm f m) = t (arm f m)

/-- Interpolating in the slots `S` gives a valid word, if the words at the corners are valid. -/
theorem nest_ok (hP : Closed op P) (hf : f < NF) (V σ : ℕ → ℕ) (m0 N : ℕ) (S : ℕ → Prop) {R wt sd : ℕ → ℕ} {p}
    (hS : ∀ m, S m → m < N ∧ listok (V m) (arm f m))
    (hw : ∀ e < n, wt e ≠ 0 → S (m0 + e) ∧ wt e % W = cl V f t (m0 + e) / 32 % W ∧ sd e = σ (m0 + e))
    (H : ∀ u q, q + lin σ (ix V f t) N = p + lin σ (ix V f u) N → Corner V f S t u → P (R q) u) (hN : N ≤ 10 := by omega) :
    P (nest op R wt sd n p) t := by
  induction n generalizing S t p with
  | zero =>
    --> hw : ∀ e < 0, wt e ≠ 0 → S (m0 + e) ∧ wt e % 4294967296 = cl V f t (m0 + e) / 32 % 4294967296 ∧ sd e = σ (m0 + e)
    --> ⊢ P (nest op R wt sd 0 p) t
    classical
    obtain ⟨u, U⟩ : ∃ u : ℕ → ℕ, ∀ m < 10, u (arm f m) = if S m then age (V m) (ix V f t m) else t (arm f m) :=
      ⟨fun i => let m := slot f i; if S m then age (V m) (ix V f t m) else t i, fun m hm => by simp only [(next_ok hf m).slot_arm]⟩
    have e (m) (hm : m < N) : ix V f u m = ix V f t m := by
      rw [ix, cl, U m om]; split
      --> h✝ : S m  ⊢ cell (V m) (age (V m) (ix V f t m)) % 32 = ix V f t m
      exacts [cell_age (hS m ‹_›).2 (cell_lt (hS m ‹_›).2 _) (by unfold ix; omega), rfl]
    rw [nest_eq, if_pos rfl]
    --> ⊢ P (R p) t
    refine hP.mono (fun i hi => ?_) (H u p (by rw [lin_congr e]) ⟨fun m s => ?_, fun m s => ?_, by simp +contextual [U]⟩)
    --> i : ℕ;  hi : i < 10  ⊢ bel i (t i) ≤ bel i (u i)
    · rw [← (next_ok hf i).arm_slot, U _ (next_ok hf i).slot_lt]; split
      --> h✝ : S (slot f i)
      --> ⊢ bel (arm f (slot f i)) (t (arm f (slot f i))) ≤ bel (arm f (slot f i)) (age (V (slot f i)) (ix V f t (slot f i)))
      exacts [(cell_mixes (hS _ ‹_›).2 _).1.2.2.1, le_rfl]
    --> m : ℕ;  s : S m  ⊢ On V f u m
    · have := (hS m s).1; /-> this : m < N -/ rw [On, e m this, U m om, if_pos s]
    --> m : ℕ;  s : S m  ⊢ ix V f u m < reach (cl V f t m)
    · rw [e m (hS m s).1, ix, reach]; /-> ⊢ cl V f t m % 32 < cl V f t m % 32 + min (cl V f t m / 32) 1 + 1 -/ omega
  | succ n ih =>
    --> ih : ∀ {t : ℕ → ℕ} (S : ℕ → Prop) {p : ℕ}, (∀ (m : ℕ), S m → m < N ∧ listok (V m) (arm f m)) → (∀ e < n, wt e ≠ 0 → S (m0 + e) ∧ wt e % 4294967296 = cl V f t (m0 + e) / 32 % 4294967296 ∧ sd e = σ (m0 + e)) → (∀ (u : ℕ → ℕ) (q : ℕ), q + lin σ (ix V f t) N = p + lin σ (ix V f u) N → Corner V f S t u → P (R q) u) → P (nest op R wt sd n p) t
    --> hw : ∀ e < n + 1, …  ⊢ P (nest op R wt sd (n + 1) p) t
    rw [nest_eq, if_neg (by simp), Nat.add_sub_cancel]
    --> ⊢ P (op (fun y => nest op R wt sd n y) (wt n) (sd n) p) t
    by_cases z : wt n = 0
    --> z : wt n = 0
    · refine hP.mix (i := 0) (u := t 0) (v := 0) (by simp [Mixes, z]) ?_ om
      --> ⊢ P (nest op R wt sd n p) (update t 0 (t 0))
      rw [update_eq_self]; /-> ⊢ P (nest op R wt sd n p) t -/ exact ih S hS (fun e _ => hw e om) H
    --> z : ¬wt n = 0
    obtain ⟨s, e1, e2⟩ := hw n om z
    --> s : S (m0 + n);  e1 : wt n % 4294967296 = cl V f t (m0 + n) / 32 % 4294967296;  e2 : sd n = σ (m0 + n)
    obtain ⟨l, L⟩ := hS _ s
    --> l : m0 + n < N;  L : listok (V (m0 + n)) (arm f (m0 + n))
    have key (b) (hb : ix V f t (m0 + n) + b < reach (cl V f t (m0 + n))) :
        P (nest op R wt sd n (p + b * sd n)) (update t (arm f (m0 + n)) (age (V (m0 + n)) (ix V f t (m0 + n) + b))) := by
      have e := cell_age L (hb.trans_le (cell_ok L _).le) (by rw [reach] at hb; /-> hb : ix V f t (m0 + n) + b < cl V f t (m0 + n) % 32 + min (cl V f t (m0 + n) / 32) 1 + 1  ⊢ ix V f t (m0 + n) + b < 99 -/ omega)
      --> e : cell (V (m0 + n)) (age (V (m0 + n)) (ix V f t (m0 + n) + b)) % 32 = ix V f t (m0 + n) + b
      generalize ha : age .. = a at e
      --> a : ℕ;  ha : age (V (m0 + n)) (ix V f t (m0 + n) + b) = a
      --> e : cell (V (m0 + n)) a % 32 = ix V f t (m0 + n) + b
      --> ⊢ P (nest op R wt sd n (p + b * sd n)) (update t (arm f (m0 + n)) a)
      have U (m hm) := update_slot (t := t) (a := a) hf (m0 + n) m om hm
      --> U : ∀ m < 10, update t (arm f (m0 + n)) a (arm f m) = if m = m0 + n then a else t (arm f m)
      refine ih (fun m => S m ∧ m ≠ m0 + n) (hS · ·.1) (fun e _ z => ?_) fun u q hq C => H u q ?_ ?_
      --> e : ℕ;  x✝ : e < n;  z : wt e ≠ 0
      --> ⊢ (S (m0 + e) ∧ m0 + e ≠ m0 + n) ∧ wt e % 4294967296 = cl V f (update t (arm f (m0 + n)) a) (m0 + e) / 32 % 4294967296 ∧ sd e = σ (m0 + e)
      · obtain ⟨s, h⟩ := hw e om z; rw [cl, U _ om, if_neg om]; /-> s : S (m0 + e);  h : wt e % 4294967296 = cl V f t (m0 + e) / 32 % 4294967296 ∧ sd e = σ (m0 + e)  ⊢ (S (m0 + e) ∧ m0 + e ≠ m0 + n) ∧ wt e % 4294967296 = cell (V (m0 + e)) (t (arm f (m0 + e))) / 32 % 4294967296 ∧ sd e = σ (m0 + e) -/ exact ⟨⟨s, om⟩, h⟩
      --> u : ℕ → ℕ;  q : ℕ
      --> hq : q + lin σ (ix V f (update t (arm f (m0 + n)) a)) N = p + b * sd n + lin σ (ix V f u) N
      --> C : Corner V f (fun m => S m ∧ m ≠ m0 + n) (update t (arm f (m0 + n)) a) u
      --> ⊢ q + lin σ (ix V f t) N = p + lin σ (ix V f u) N
      · suffices lin σ (ix V f (update t (arm f (m0 + n)) a)) N = lin σ (ix V f t) N + b * sd n by omega
        rw [lin, lin, e2, ← sum_ite_eq_of_mem' _ _ (b * σ ·) (mem_range.2 l), ← sum_add_distrib]
        --> ⊢ ∑ m ∈ range N, ix V f (update t (arm f (m0 + n)) a) m * σ m = ∑ x ∈ range N, (ix V f t x * σ x + if x = m0 + n then b * σ x else 0)
        exact sum_ext fun k hk => by rw [ix, cl, U k om]; split; /-> k : ℕ;  hk : k < N;  h✝ : k = m0 + n  ⊢ cell (V k) a % 32 * σ k = ix V f t k * σ k + b * σ k -/ exacts [by rw [‹k = _›, e, add_mul], rfl]
      --> u : ℕ → ℕ;  q : ℕ
      --> hq : q + lin σ (ix V f (update t (arm f (m0 + n)) a)) N = p + b * sd n + lin σ (ix V f u) N
      --> C : Corner V f (fun m => S m ∧ m ≠ m0 + n) (update t (arm f (m0 + n)) a) u  ⊢ Corner V f S t u
      have h := C.same (m0 + n) om (by simp); rw [update_self] at h
      --> h : u (arm f (m0 + n)) = a
      rw [← h, ← cl, ← ix] at e
      --> e : ix V f u (m0 + n) = ix V f t (m0 + n) + b
      refine ⟨fun m s => ?_, fun m s => ?_, fun m l s' => by rw [C.same m l (s' ·.1), U m l, if_neg (by rintro rfl; /-> l : m0 + n < 10;  s' : ¬S (m0 + n)  ⊢ False -/ exact s' s)]⟩
        <;> obtain rfl | ne := eq_or_ne m (m0 + n)
      --> ⊢ On V f u (m0 + n)
      · rw [On, e, h, ha]
      --> m : ℕ;  s : S m;  ne : m ≠ m0 + n  ⊢ On V f u m
      · exact C.pt m ⟨s, ne⟩
      --> ⊢ ix V f u (m0 + n) < reach (cl V f t (m0 + n))
      · omega
      --> m : ℕ;  s : S m;  ne : m ≠ m0 + n  ⊢ ix V f u m < reach (cl V f t m)
      · simpa only [cl, U m ((hS m s).1.trans_le hN), if_neg ne] using C.lt m ⟨s, ne⟩
    have M := (cell_mixes L (t (arm f (m0 + n)))).1; rw [← cl] at M
    --> M : Mixes (arm f (m0 + n)) (t (arm f (m0 + n))) (age (V (m0 + n)) (cl V f t (m0 + n) % 32)) (age (V (m0 + n)) (cl V f t (m0 + n) % 32 + 1)) (cl V f t (m0 + n) / 32)
    have e : cl V f t (m0 + n) / 32 = wt n % 8192 := by have := M.2.1; /-> this : cl V f t (m0 + n) / 32 < 8192 -/ omega
    unfold reach ix at key
    --> key : ∀ (b : ℕ), cl V f t (m0 + n) % 32 + b < cl V f t (m0 + n) % 32 + min (cl V f t (m0 + n) / 32) 1 + 1 → P (nest op R wt sd n (p + b * sd n)) (update t (arm f (m0 + n)) (age (V (m0 + n)) (cl V f t (m0 + n) % 32 + b)))
    exact hP.mix (e ▸ M) (by simpa using key 0 om) fun _ => by simpa using key 1 om

end Numerics
end
end

section -- U.Multi

/-! Crude bounds for states with several good arms. -/
noncomputable section
namespace Numerics
open Function Finset
variable {F : Fn} {y : ℕ → ℝ} {S i a j : ℕ} {v : ℝ}

def ind (S i : ℕ) : ℝ := if bit S i then 1 else bel i 255

theorem cube_ind (S) : Cube (ind S) := fun i h => by unfold ind; split; /-> h✝ : bit S i  ⊢ Prob 1 -/ exacts [prob1, prob_bel h]

theorem nx_ind (h : i < 10) : nx (ind S) i = if bit S i then stay i else bel i 255 := by
  unfold nx ind; /-> ⊢ (up i + lam i * if bit S i then 1 else bel i 255) = if bit S i then stay i else bel i 255 -/ split <;> linarith [bel_fix h, lam_eq i]

structure MInv (F : Fn) : Prop where
  good : Good F
  mm : ∀ S < 1024, S ≠ 0 → -MM S ≤ F (ind S)
  bt : ∀ a < 10, BT a ≤ F (bv (update (fun _ => 255) a 0))

/-- The deficit after seeing that arm `a` is good, from its own origin. -/
def Gam (F : Fn) (a : ℕ) (y : ℕ → ℝ) : ℝ := F (update y a 1) + (DE a - ONE)

theorem Good.gam (h : Good F) (a) : Good (Gam F a) := (h.set a prob1).add _

theorem MInv.bt_le (h : MInv F) (ha : a < 10) {t} (e : t a = 0) : BT a ≤ F (bv t) :=
  (h.bt a ha).trans (h.good.mono (cube_bv _) (cube_bv _) (by grind [bv, bel_le]))

theorem not_bit : ¬ bit 0 i := by simp [bit]

variable [Ok]

theorem bit_set (hS : S < 1024) (ha : a < 10) (i) (hi : i < 10) : bit (SET S a) i ↔ i = a ∨ bit S i := by
  rw [bit, (Ok.sets S hS a ha).2 i hi]; /-> ⊢ (if i = a then 1 else S / 2 ^ i % 2) = 1 ↔ i = a ∨ bit S i -/ split <;> simp [*]

theorem set_ne (ha : a < 10) : SET 0 a ≠ 0 := fun e =>
  not_bit (e ▸ (bit_set (by simp) ha a ha).2 (.inl rfl))

theorem MInv.mexp_le (h : MInv F) (ha : a < 10) (n) (hn : n ≤ 10) (T) (hT : T < 1024) (hy : Cube y)
    (e : ∀ i < 10, ¬ bit T i → y i ≤ if i = a then 0 else if i < n ∧ bit S i then stay i else bel i 255) :
    -mexp S a n T ≤ F y := by
  induction n generalizing T y with
  | zero =>
    --> hn : 0 ≤ 10
    --> e : ∀ i < 10, ¬bit T i → y i ≤ if i = a then 0 else if i < 0 ∧ bit S i then stay i else bel i 255
    --> ⊢ -mexp S a 0 T ≤ F y
    rw [mexp_eq, if_pos rfl]; split
    --> h✝ : T = 0  ⊢ - -↑(BT a) ≤ F y
    · subst T; rw [neg_neg]
      --> hT : 0 < 1024
      --> e : ∀ i < 10, ¬bit 0 i → y i ≤ if i = a then 0 else if i < 0 ∧ bit S i then stay i else bel i 255
      --> ⊢ ↑(BT a) ≤ F y
      refine (h.bt a ha).trans (h.good.mono hy (cube_bv _) fun i hi => ?_)
      --> i : ℕ;  hi : i < 10  ⊢ y i ≤ bv (update (fun x => 255) a 0) i
      have := e i hi not_bit; /-> this : y i ≤ if i = a then 0 else if i < 0 ∧ bit S i then stay i else bel i 255 -/ grind [bv, bel_zero]
    --> h✝ : ¬T = 0  ⊢ -MM T ≤ F y
    · refine (h.mm T hT ‹_›).trans (h.good.mono hy (cube_ind _) fun i hi => ?_)
      --> i : ℕ;  hi : i < 10  ⊢ y i ≤ ind T i
      have := e i hi; have := (hy i hi).2; have := (prob_bel (t := 255) hi).1; /-> this✝¹ : ¬bit T i → y i ≤ if i = a then 0 else if i < 0 ∧ bit S i then stay i else bel i 255;  this✝ : y i ≤ 1;  this : 0 ≤ bel i 255 -/ grind [ind]
  | succ n ih =>
    --> ih : ∀ {y : ℕ → ℝ}, n ≤ 10 → ∀ T < 1024, Cube y → (∀ i < 10, ¬bit T i → y i ≤ if i = a then 0 else if i < n ∧ bit S i then stay i else bel i 255) → -mexp S a n T ≤ F y
    --> hn : n + 1 ≤ 10
    --> e : ∀ i < 10, ¬bit T i → y i ≤ if i = a then 0 else if i < n + 1 ∧ bit S i then stay i else bel i 255
    --> ⊢ -mexp S a (n + 1) T ≤ F y
    rw [mexp_eq, if_neg (by simp), Nat.add_sub_cancel]; split
    --> h✝ : bit S n ∧ n ≠ a  ⊢ -(lam n * mexp S a n (SET T n) + (1 - lam n) * mexp S a n T) ≤ F y
    · have hb := bit_set hT hn
      --> hb : ∀ i < 10, bit (SET T n) i ↔ i = n ∨ bit T i
      obtain ⟨_, _, _⟩ := rates hn
      --> left✝¹ : 0 < up n;  left✝ : 0 < lam n;  right✝ : up n + lam n < 1
      have h1 := ih (by omega) _ (Ok.sets T hT n hn).1 (hy.set n prob1) fun i hi => by
        --> i : ℕ;  hi : i < 10
        --> ⊢ ¬bit (SET T n) i → update y n 1 i ≤ if i = a then 0 else if i < n ∧ bit S i then stay i else bel i 255
        have := e i hi; rw [hb i hi]; /-> this : ¬bit T i → y i ≤ if i = a then 0 else if i < n + 1 ∧ bit S i then stay i else bel i 255  ⊢ ¬(i = n ∨ bit T i) → update y n 1 i ≤ if i = a then 0 else if i < n ∧ bit S i then stay i else bel i 255 -/ grind
      --> h1 : -mexp S a n (SET T n) ≤ F (update y n 1)
      by_cases b : bit T n
      --> b : bit T n
      · have h0 := ih (by omega) _ hT hy fun i hi => by have := e i hi; /-> i : ℕ;  hi : i < 10;  this : ¬bit T i → y i ≤ if i = a then 0 else if i < n + 1 ∧ bit S i then stay i else bel i 255  ⊢ ¬bit T i → y i ≤ if i = a then 0 else if i < n ∧ bit S i then stay i else bel i 255 -/ grind
        --> h0 : -mexp S a n T ≤ F y
        have := (hy n hn).2
        --> this : y n ≤ 1
        nlinarith [h.good.mono hy (hy.set n prob1) (by grind)]
      --> b : ¬bit T n
      · have h0 := ih (by omega) _ hT (hy.set n (prob_bel (t := 255) hn)) fun i hi => by have := e i hi; /-> i : ℕ;  hi : i < 10;  this : ¬bit T i → y i ≤ if i = a then 0 else if i < n + 1 ∧ bit S i then stay i else bel i 255  ⊢ ¬bit T i → update y n (bel n 255) i ≤ if i = a then 0 else if i < n ∧ bit S i then stay i else bel i 255 -/ grind
        --> h0 : -mexp S a n T ≤ F (update y n (bel n 255))
        have := e n hn b; rw [if_neg (by tauto), if_pos (by grind)] at this
        --> this : y n ≤ stay n
        have := h.good.mix (p := lam n) hy hn ⟨by linarith, by linarith⟩ (prob_bel (t := 255) hn) prob1
          (by linarith [bel_fix hn, lam_eq n])
        --> this : (1 - lam n) * F (update y n (bel n 255)) + lam n * F (update y n 1) ≤ F y
        nlinarith
    --> h✝ : ¬(bit S n ∧ n ≠ a)  ⊢ -mexp S a n T ≤ F y
    · exact ih (by omega) _ hT hy fun i hi => by have := e i hi; grind

theorem MInv.seen (h : MInv F) (ha : a < 10) (hy : Cube y) (e : ∀ i < 10, y i ≤ nx (ind S) i) :
    -mexp S a 10 0 ≤ F (update y a 0) ∧ -mexp S a 10 (SET 0 a) ≤ F (update y a 1) := by
  refine ⟨h.mexp_le ha _ le_rfl _ (by simp) (hy.set _ prob0) ?_,
    h.mexp_le ha _ le_rfl _ (Ok.sets 0 (by simp) a ha).1 (hy.set _ prob1) ?_⟩
  --> ⊢ ∀ i < 10, ¬bit 0 i → update y a 0 i ≤ if i = a then 0 else if i < 10 ∧ bit S i then stay i else bel i 255
  all_goals
    intro i hi; have := e i hi; rw [nx_ind hi] at this
    by_cases e : i = a <;> simp [bit_set, ha, hi, e, this]

theorem mm_step {I : Fn → Prop} (h : Step I F) (hI : ∀ G, I G → MInv G) (S) (hS : S < 1024) (h0 : S ≠ 0) :
    -MM S ≤ F (ind S) := by
  have m (a ha) := (Ok.multi S hS a ha).resolve_left h0
  --> m : ∀ a < 10, 0 < MM S + 4294967296 ∧ mq S a (if bit S a then stay a else bel a 255) < MM S + 1134556200
  refine h (cube_ind S) (cube_ind S).nx (by simp) (by linarith [m 0 (by simp)]) fun G hG a ha => ?_
  --> G : Fn;  hG : I G;  a : ℕ;  ha : a < 10  ⊢ -MM S ≤ Qd G a (nx (ind S) a) (nx (ind S))
  obtain ⟨_, _⟩ := (hI G hG).seen ha (cube_ind S).nx fun _ _ => le_rfl
  --> left✝ : -mexp S a 10 0 ≤ G (update (nx (ind S)) a 0)
  --> right✝ : -mexp S a 10 (SET 0 a) ≤ G (update (nx (ind S)) a 1)
  obtain ⟨_, _⟩ := (cube_ind S).nx a ha
  --> left✝ : 0 ≤ nx (ind S) a;  right✝ : nx (ind S) a ≤ 1
  have := (m a ha).2; rw [← nx_ind ha, mq] at this
  --> this : nx (ind S) a * (1700000000 + mexp S a 10 (SET 0 a)) + (1 - nx (ind S) a) * mexp S a 10 0 < MM S + 1134556200
  unfold Qd; /-> ⊢ -MM S ≤ (1 - nx (ind S) a) * G (update (nx (ind S)) a 0) + nx (ind S) a * G (update (nx (ind S)) a 1) + (1134556200 - nx (ind S) a * 1700000000) -/ nlinarith

theorem MInv.gam (h : MInv F) (ha : a < 10) (t) : 0 ≤ Gam F a (bv t) := by
  have := h.good.mono ((cube_bv t).set a prob1) (cube_ind (SET 0 a)) fun i hi => by
    --> i : ℕ;  hi : i < 10  ⊢ update (bv t) a 1 i ≤ ind (SET 0 a) i
    by_cases e : i = a <;> simp [ind, bit_set, ha, hi, e, not_bit, bv, bel_le]
  --> this : F (ind (SET 0 a)) ≤ F (update (bv t) a 1)
  unfold Gam; /-> ⊢ 0 ≤ F (update (bv t) a 1) + (↑(DE a) - 1700000000) -/ linarith [h.mm _ (Ok.sets 0 (by simp) a ha).1 (set_ne ha), (Ok.floors a ha).1]

/-- Below the cap, no arm is better than one that was good yesterday. -/
theorem MInv.stays (h : MInv F) (hj : j < 10) (ha : a < 10) (hy : Cube y) (e : y j = stay j)
    (e' : ∀ i < 10, i ≠ j → y i ≤ bel i 255) (hc : v ≤ RK (j * 4 + 3) - DE j + ONE) (hv : v ≤ Qd F j (y j) y) :
    v ≤ Qd F a (y a) y := by
  obtain rfl | f := (Ok.floors j hj).2 a ha
  --> hj : a < 10;  e : y a = stay a;  e' : ∀ i < 10, i ≠ a → y i ≤ bel i 255
  --> hc : v ≤ ↑(RK (a * 4 + 3)) - ↑(DE a) + 1700000000;  hv : v ≤ Qd F a (y a) y
  · exact hv
  --> f : bel a 255 * (mexp (SET 0 j) a 10 (SET 0 a) + (2 + stay j) * 1700000000 + ↑(RK (j * 4 + 3)) - 1134556200 - ↑(DE j)) < stay j * 1700000000
  obtain rfl | ne := eq_or_ne a j
  --> hj : a < 10;  e : y a = stay a;  e' : ∀ i < 10, i ≠ a → y i ≤ bel i 255
  --> hc : v ≤ ↑(RK (a * 4 + 3)) - ↑(DE a) + 1700000000;  hv : v ≤ Qd F a (y a) y
  --> f : bel a 255 * (mexp (SET 0 a) a 10 (SET 0 a) + (2 + stay a) * 1700000000 + ↑(RK (a * 4 + 3)) - 1134556200 - ↑(DE a)) < stay a * 1700000000
  · exact hv
  --> ne : a ≠ j
  have h1 := (h.seen (S := SET 0 j) ha hy fun i hi => by
    --> i : ℕ;  hi : i < 10  ⊢ y i ≤ nx (ind (SET 0 j)) i
    by_cases q : i = j <;> simp [nx_ind, bit_set, hj, hi, q, not_bit, e, e']).2
  --> h1 : -mexp (SET 0 j) a 10 (SET 0 a) ≤ F (update y a 1)
  have h0 := h.good.mono (hy.set a prob0) hy (by have := (hy a ha).1; /-> this : 0 ≤ y a  ⊢ ∀ i < 10, update y a 0 i ≤ y i -/ grind)
  --> h0 : F y ≤ F (update y a 0)
  have h2 := h.good.mix hy hj (hy j hj) prob0 prob1 (by simp)
  --> h2 : (1 - y j) * F (update y j 0) + y j * F (update y j 1) ≤ F y
  obtain ⟨p0, p1⟩ := hy a ha
  --> p0 : 0 ≤ y a;  p1 : y a ≤ 1
  have := (hy j hj).1; have := e' a ha ne
  --> this✝ : 0 ≤ y j;  this : y a ≤ bel a 255
  push_cast [← e] at f
  --> f : bel a 255 * (mexp (SET 0 j) a 10 (SET 0 a) + (2 + y j) * 1700000000 + ↑(RK (j * 4 + 3)) - 1134556200 - ↑(DE j)) < y j * 1700000000
  generalize hX : mexp (SET 0 j) a 10 (SET 0 a) + _ + _ - _ - _ = X at f
  --> X : ℝ
  --> hX : mexp (SET 0 j) a 10 (SET 0 a) + (2 + y j) * 1700000000 + ↑(RK (j * 4 + 3)) - 1134556200 - ↑(DE j) = X
  --> f : bel a 255 * X < y j * 1700000000
  have : y a * X ≤ y j * ONE := by rcases le_total X 0 with _ | _ <;> nlinarith
  unfold Qd at hv ⊢
  --> hv : v ≤ (1 - y j) * F (update y j 0) + y j * F (update y j 1) + (1134556200 - y j * 1700000000)
  --> ⊢ v ≤ (1 - y a) * F (update y a 0) + y a * F (update y a 1) + (1134556200 - y a * 1700000000)
  have h3 : v + y j * ONE - GG ≤ F (update y a 0) := by linarith
  have h4 : v + y j * ONE - GG + ONE - X ≤ F (update y a 1) := by linarith
  nlinarith

end Numerics
end
end

section -- U.Front


/-! Fronts, the claims of words, and the bound for pulling an arm of the front again. -/
noncomputable section
namespace Numerics
open Function Finset
variable {a b d f m n v y : ℕ} {t : ℕ → ℕ} {F : Fn}

structure Front (d f : ℕ) (t : ℕ → ℕ) : Prop where
  lt : f < NF
  sd : SD (FS f) = d
  new : ∀ m < 10, 9 ≤ m + d → t (arm f m) = 9 - m

structure Fits (d f : ℕ) (t : ℕ → ℕ) : Prop extends Front d f t where
  old : ∀ m, m + d < 9 → min (d + 2) 7 ≤ t (arm f m)

/-- The ages after pulling the arm in slot `m`. -/
def aged (f m : ℕ) (t : ℕ → ℕ) : ℕ → ℕ := update (fun i => t i + 1) (arm f m) 0

def Act (F : Fn) (f : ℕ) (t : ℕ → ℕ) (m : ℕ) : ℝ :=
  Qd F (arm f m) (bel (arm f m) (t (arm f m) + 1)) (bv (aged f m t))

def YInv (F : Fn) : Prop := ∀ {d f t}, Fits d f t → d < 6 → ∀ n < 7,
  ((YC (f * 7 + n) * 8192 + SIG n * ∑ m ∈ range (9 - d), yy (arm f m) (t (arm f m))) * 128 : ℕ) ≤
    Qd F (arm f 9) (bel (arm f 9) (d + 1)) (bv t) + P31

def NodeOK (F : Fn) (a b v : ℕ) (t : ℕ → ℕ) : Prop := ∀ τ, (v + v % 16384 * xx a τ + 1 : ℕ) ≤ Qd F a (bel a (τ + b)) (bv t)

theorem node_iff : NodeOK F a b (lane b v) t ↔ ∀ τ, Line b (xx a τ) (Qd F a (bel a (τ + b))) v t := by simp [NodeOK, Claim]

def kk (a b : ℕ) : ℕ := if b = 0 then P30 else LQ a

def dr (a v y : ℕ) : ℕ := PH a * (v + DE a - y) / P30

def CoreOK (F : Fn) (a b τ : ℕ) := Claim Small (fun w => w % W * (P30 + xx a τ * kk a b) + w / W * P48 + P35) P35 (Qd F a (bel a (τ + b)))

theorem le_scaled {x : ℝ} (h : (b : ℝ) ≤ n * x) (l : a * n ≤ b := by omega) (p : 0 < n := by omega) : (a : ℝ) ≤ x := by
  rify at l p; /-> l : ↑a * ↑n ≤ ↑b;  p : 0 < ↑n -/ nlinarith

theorem le_real {x : ℝ} (h : (b : ℝ) ≤ x) (l : a ≤ b := by omega) : (a : ℝ) ≤ x := (Nat.cast_le.2 l).trans h

variable [Ok]

theorem xx_ok (ha : a < 10) (τ) (hb : b < 2) : xx a τ < P17 ∧ kk a b ≤ P30 ∧ (xx a τ * kk a b : ℕ) ≤ XMAX * P30 * xr a (τ + b) ∧ xr a (τ + b) ≤ 1 := by
  obtain ⟨h0, h1⟩ := Ok.slopes a ha (min τ 255) om
  --> h0 : ↑(XX (a * 256 + min τ 255)) ≤ 131071 * xr a (min τ 255)
  --> h1 : ↑(XX (a * 256 + min τ 255) * LQ a) ≤ ↑(131071 * 1073741824) * xr a (min τ 255 + 1)
  obtain ⟨_, l, _⟩ := rates ha
  --> left✝ : 0 < up a;  l : 0 < lam a;  right✝ : up a + lam a < 1
  replace l (t) : xr a t ≤ 1 := by rw [xr_eq]; split; /-> h✝ : t < 255  ⊢ lam a ^ t ≤ 1 -/ exacts [pow_le_one₀ l.le (by linarith), by simp]
  have := (Ok.arms a ha).bt
  --> this : PH a < 536870912 ∧ LQ a < 1073741824 ∧ PH a * (BT a + DE a) / 1073741824 + 2 ≤ BT a + 1134556200
  refine ⟨by rw [xx]; rify; linarith [l (min τ 255)], by rw [kk]; split <;> omega, ?_, l _⟩
  --> ⊢ ↑(xx a τ * kk a b) ≤ 131071 * 1073741824 * xr a (τ + b)
  rw [← xr_min]; /-> ⊢ ↑(xx a τ * kk a b) ≤ 131071 * 1073741824 * xr a (min τ 255 + b) -/ interval_cases b <;> simp only [kk, xx, ↓reduceIte, one_ne_zero, add_zero] <;> push_cast at h1 ⊢ <;> linarith

/-- Raising `v` to `BT a` keeps the subtraction in a word from stopping at zero. -/
theorem fin_line (h : MInv F) (ha : a < 10) (e : t a = 0) (hv : v ≤ F (bv t)) (hy : y ≤ Gam F a (bv t)) (τ) (hb : b < 2) :
    ((v + GG1 - dr a v y + 1) * P47 + dr a v y * (P30 + xx a τ * kk a b) : ℕ) ≤ (P47 : ℕ) * Qd F a (bel a (τ + b)) (bv t) := by
  obtain ⟨ph, -, bt, -⟩ := Ok.arms a ha
  --> ph : 140737488355328 * bel a 255 < ↑(131071 * PH a)
  --> bt : PH a < 536870912 ∧ LQ a < 1073741824 ∧ PH a * (BT a + DE a) / 1073741824 + 2 ≤ BT a + 1134556200
  have k (b c y z) (l : b ≤ c) (l' : y ≤ z) : dr a c z + b ≤ dr a b y + c := by
    have : PH a * (c + DE a - z) ≤ PH a * (b + DE a - y) + PH a * (c - b) := by rw [← mul_add]; /-> ⊢ PH a * (c + DE a - z) ≤ PH a * (b + DE a - y + (c - b)) -/ exact Nat.mul_le_mul_left _ om
    have : PH a * (c - b) ≤ P30 * (c - b) := Nat.mul_le_mul_right _ om
    unfold dr; /-> ⊢ PH a * (c + DE a - z) / 1073741824 + b ≤ PH a * (b + DE a - y) / 1073741824 + c -/ omega
  wlog l : BT a ≤ v generalizing v
  --> this : ∀ {v : ℕ}, ↑v ≤ F (bv t) → BT a ≤ v → ↑((v + 1134556198 - dr a v y + 1) * 140737488355328 + dr a v y * (1073741824 + xx a τ * kk a b)) ≤ ↑140737488355328 * Qd F a (bel a (τ + b)) (bv t)
  --> l : ¬BT a ≤ v
  · have l : dr a v y ≤ dr a (BT a) y := by unfold dr; gcongr; /-> ⊢ v ≤ BT a -/ omega
    exact le_real (this (h.bt_le ha e) le_rfl) (add_le_add (by have := k v (BT a) y y; omega) (by grw [l]))
  --> l : BT a ≤ v
  replace l : dr a v y ≤ v + GG1 := by have := k _ _ 0 y l om; rw [dr.eq_1 a (BT a), Nat.sub_zero] at this; /-> this : dr a v y + BT a ≤ PH a * (BT a + DE a) / 1073741824 + v -/ omega
  have d : v + DE a ≤ v + DE a - y + y := om
  have d' : PH a * (v + DE a - y) ≤ (dr a v y + 1) * P30 := by unfold dr; /-> ⊢ PH a * (v + DE a - y) ≤ (PH a * (v + DE a - y) / 1073741824 + 1) * 1073741824 -/ omega
  obtain ⟨-, -, z, x1⟩ := xx_ok ha τ hb
  --> z : ↑(xx a τ * kk a b) ≤ 131071 * 1073741824 * xr a (τ + b);  x1 : xr a (τ + b) ≤ 1
  obtain ⟨p0, p1⟩ := prob_bel (t := τ + b) ha
  --> p0 : 0 ≤ bel a (τ + b);  p1 : bel a (τ + b) ≤ 1
  have p : bel a (τ + b) = bel a 255 * (1 - xr a (τ + b)) := by simp [bel_eq, xr_eq a 255]
  generalize v + DE a - y = D, xx a τ * _ = Z, dr a v y = T at *
  --> D Z T : ℕ;  l : T ≤ v + 1134556198;  d : v + DE a ≤ D + y;  d' : PH a * D ≤ (T + 1) * 1073741824
  --> z : ↑Z ≤ 131071 * 1073741824 * xr a (τ + b)
  --> ⊢ ↑((v + 1134556198 - T + 1) * 140737488355328 + T * (1073741824 + Z)) ≤ …
  rw [Qd, update_eq_self_iff.2 (by rw [bv, e, bel_zero])]; unfold Gam at hy
  --> hy : ↑y ≤ F (update (bv t) a 1) + (↑(DE a) - 1700000000)
  --> ⊢ … ≤ ↑140737488355328 * ((1 - bel a (τ + b)) * F (bv t) + bel a (τ + b) * F (update (bv t) a 1) + (1134556200 - bel a (τ + b) * 1700000000))
  rify at d d'; push_cast [l] at ph ⊢; rw [← sub_nonneg] at x1 p1
  --> x1 : 0 ≤ 1 - xr a (τ + b);  p1 : 0 ≤ 1 - bel a (τ + b);  d : ↑v + ↑(DE a) ≤ ↑D + ↑y
  --> d' : ↑(PH a) * ↑D ≤ (↑T + 1) * 1073741824;  ph : 140737488355328 * bel a 255 < 131071 * ↑(PH a)
  --> ⊢ (↑v + 1134556198 - ↑T + 1) * 140737488355328 + ↑T * (1073741824 + ↑Z) ≤ 140737488355328 * …
  have : P47 * bel a (τ + b) * D ≤ (T + 1) * (XMAX * P30 - Z) := by
    rw [p]; /-> ⊢ 140737488355328 * (bel a 255 * (1 - xr a (τ + b))) * ↑D ≤ (↑T + 1) * (131071 * 1073741824 - ↑Z) -/ linear_combination (1 - xr a (τ + b)) * ((D : ℝ) * ph.le + XMAX * d') + (T + 1 : ℝ) * z
  linear_combination this + P47 * (bel a (τ + b) * (d + hy) + (1 - bel a (τ + b)) * hv) + Z.cast_nonneg (α := ℝ)

theorem node_le {c z k : ℕ} (hk : k ≤ P30) (h : v = (c * 16384 + y * k / n) % W) :
    (v + v % 16384 * z) * n ≤ c * 16384 * n + y * (P30 + z * k) := by
  have l := Nat.div_mul_le_self (y * k) n
  --> l : y * k / n * n ≤ y * k
  generalize y * k / n = s at *
  --> s : ℕ;  h : v = (c * 16384 + s) % 4294967296;  l : s * n ≤ y * k
  linear_combination (1 + z) * l + y * hk + n * (om : v ≤ c * 16384 + s) + n * z * (om : v % 16384 ≤ s)

theorem fin_ok (h : MInv F) (ha : a < 10) (e : t a = 0) (hv : v ≤ F (bv t)) (hy : y ≤ Gam F a (bv t)) (hb : b < 2) :
    NodeOK F a b (fin v (dr a v y) (kk a b) % W) t := fun τ =>
  le_scaled (fin_line h ha e hv hy τ hb) (by
    --> ⊢ (fin v (dr a v y) (kk a b) % 4294967296 + fin v (dr a v y) (kk a b) % 4294967296 % 16384 * xx a τ + 1) * 140737488355328 ≤ (v + 1134556198 - dr a v y + 1) * 140737488355328 + dr a v y * (1073741824 + xx a τ * kk a b)
    have := node_le (z := xx a τ) (xx_ok ha τ hb).2.1 (congrArg (· % W) (fin_eq v (dr a v y) _))
    --> this : (fin v (dr a v y) (kk a b) % 4294967296 + fin v (dr a v y) (kk a b) % 4294967296 % 16384 * xx a τ) * 140737488355328 ≤ (v + 1134556198 - dr a v y) / 16384 * 16384 * 140737488355328 + dr a v y * (1073741824 + xx a τ * kk a b)
    linear_combination this + P47 * Nat.div_mul_le_self (v + GG1 - dr a v y) 16384)

theorem cfin_ok (h : MInv F) (ha : a < 10) (e : t a = 0) (hv : v ≤ F (bv t)) (hy : y ≤ Gam F a (bv t)) (hb : b < 2) (τ)
    (l : n % W ≤ cfin v (dr a v y) % W ∧ n / W ≤ cfin v (dr a v y) / W) : CoreOK F a b τ (n % P51) t := by
  have := fin_line h ha e hv hy τ hb
  --> this : ↑((v + 1134556198 - dr a v y + 1) * 140737488355328 + dr a v y * (1073741824 + xx a τ * kk a b)) ≤ ↑140737488355328 * Qd F a (bel a (τ + b)) (bv t)
  rw [cfin_eq, add_comm (_ % P19), pack_div om, pack_mod om] at l
  --> l : n % 4294967296 ≤ dr a v y / 4096 % 524288 ∧ n / 4294967296 ≤ (v + 1134556198 - dr a v y) / 8192
  rw [CoreOK, Claim, Small]; clear * - l this
  --> ⊢ (n % 2251799813685248 % 4294967296 < 524288 ∧ n % 2251799813685248 / 4294967296 < 524288) ∧ ↑(n % 2251799813685248 % 4294967296 * (1073741824 + xx a τ * kk a b) + n % 2251799813685248 / 4294967296 * 281474976710656 + 34359738368) ≤ ↑34359738368 * Qd F a (bel a (τ + b)) (bv t)
  generalize P30 + _ = z, v + GG1 - _ = c at *; generalize dr a v y = T at *
  --> z c T : ℕ;  l : n % 4294967296 ≤ T / 4096 % 524288 ∧ n / 4294967296 ≤ c / 8192
  --> this : ↑((c + 1) * 140737488355328 + T * z) ≤ ↑140737488355328 * Qd F a (bel a (τ + b)) (bv t)
  --> ⊢ … ∧ ↑(n % 2251799813685248 % 4294967296 * z + … + 34359738368) ≤ …
  have h : n % P51 % W * 4096 ≤ T ∧ n % P51 / W * 8192 ≤ c := om
  refine ⟨om, le_scaled (n := 4096) (this.trans (by push_cast; linarith only)) (by linear_combination z * h.1 + P47 * h.2)⟩

theorem Front.shape (h : Front d f t) : shapeok (FS f) d := h.sd ▸ Ok.shapes _ (Ok.fronts f h.lt).lt

theorem Front.sa (h : Front d f t) (m) (hm : m + d < 9 ∨ m = 9 := by omega) : sarm (FS f) m = arm f m := by
  have := (next_ok h.lt m).same; have := h.sd; /-> this✝ : 8 < m + SD (FS f) ∧ m < 9 ∨ arm f m = sarm (FS f) m;  this : SD (FS f) = d -/ omega

theorem Front.dims (h : Front d f t) : NH (FS f) + SZ (FS f) + d = 9 ∧ SZ (FS f) < 2 ∧ d < 7 := by
  have := h.shape.z; have := h.shape.d_lt; rw [NH_eq, h.sd]; /-> this✝ : SZ (FS f) < 2;  this : d < 7  ⊢ 9 - d - SZ (FS f) + SZ (FS f) + d = 9 ∧ SZ (FS f) < 2 ∧ d < 7 -/ omega

theorem Front.lst (h : Front d f t) (l : lists b (FS f)) (m) (hm : m + d < 9 := by omega) : listok (li b m) (arm f m) :=
  h.sa m ▸ l.ok m (h.sd ▸ om)

theorem Front.group (h : Front d f t) (B) (e : B / 16 = FS f := by omega) : groupok B (FS f) d := by
  have := (Ok.fronts f h.lt).lt; rw [← h.sd, ← e]; /-> this : FS f < 19720  ⊢ groupok B (B / 16) (SD (B / 16)) -/ exact Ok.groups B om

omit [Ok] in theorem Front.of (h : Front d f t) {u : ℕ → ℕ} (e : ∀ m < 10, 9 ≤ m + d → u (arm f m) = t (arm f m)) : Front d f u :=
  ⟨h.lt, h.sd, fun m l l' => (e m l l').trans (h.new m l l')⟩

theorem Front.consts (h : Front d f t) (P : Pt f n m) : (∀ v y, drop (n * 22) v y = dr (arm f 9) v y) ∧
    ∀ b, (if b = 0 then P30 else fp (n * 22) 20 % P30) = kk (arm f 9) b := by
  simp [drop_eq, dr, kk, ← fld_eq, P.box.ok.arm, P.sh, h.sa 9]

theorem old_slot (hf : f < NF) (m k) (hk : k + SD (FS (nxt f m)) < 9 := by omega) (hm : m < 10 := by omega) :
    ∃ n, n + SD (FS (nxt f m)) < 10 ∧ n ≠ m ∧ arm (nxt f m) k = arm f n := by
  have N := next_ok hf m
  --> N : nextok f (FS f) m (nxt f m)
  have E := next_ok N.lt k
  --> E : nextok (nxt f m) (FS (nxt f m)) k (nxt (nxt f m) k)
  have A := (next_ok hf _ E.arm_lt).arm_slot
  --> A : arm f (slot f (arm (nxt f m) k)) = arm (nxt f m) k
  refine ⟨_, (N.move k om).old.resolve_left om, fun e => ?_, A.symm⟩
  --> e : slot f (arm (nxt f m) k) = m  ⊢ False
  have := E.slot_arm; rw [← A, e, ← N.last, (next_ok N.lt 9).slot_arm] at this; /-> this : 9 = k -/ omega

namespace Fits
variable (h : Fits d f t)
include h

theorem next (m) (hm : m < 10 := by omega) : Fits (min (9 - m) (min (d + 1) 6)) (nxt f m) (aged f m t) := by
  have N := next_ok h.lt m
  --> N : nextok f (FS f) m (nxt f m)
  have D := N.depth; rw [h.sd] at D
  --> D : SD (FS (nxt f m)) = min (9 - m) (min (d + 1) 6)
  have := h.shape.d_lt
  --> this : d < 7
  refine ⟨⟨N.lt, D, fun k hk l => ?_⟩, fun k hk => ?_⟩
  swap
  --> k : ℕ;  hk : k + min (9 - m) (min (d + 1) 6) < 9
  --> ⊢ min (min (9 - m) (min (d + 1) 6) + 2) 7 ≤ aged f m t (arm (nxt f m) k)
  · obtain ⟨n, _, ne, e⟩ := old_slot h.lt m k
    --> n : ℕ;  left✝ : n + SD (FS (nxt f m)) < 10;  ne : n ≠ m;  e : arm (nxt f m) k = arm f n
    rw [e, aged, update_slot h.lt m n, if_neg ne]
    --> ⊢ min (min (9 - m) (min (d + 1) 6) + 2) 7 ≤ t (arm f n) + 1
    have := h.old n; have := h.new n; /-> this✝ : n + d < 9 → min (d + 2) 7 ≤ t (arm f n);  this : n < 10 → 9 ≤ n + d → t (arm f n) = 9 - n -/ omega
  --> k : ℕ;  hk : k < 10;  l : 9 ≤ k + min (9 - m) (min (d + 1) 6)  ⊢ aged f m t (arm (nxt f m) k) = 9 - k
  · obtain rfl | ne := eq_or_ne k 9
    --> hk : 9 < 10;  l : 9 ≤ 9 + min (9 - m) (min (d + 1) 6)  ⊢ aged f m t (arm (nxt f m) 9) = 9 - 9
    · rw [N.last, aged, update_self]
    --> ne : k ≠ 9
    · rw [(N.move k om).same.resolve_left om, skip, if_neg om, aged, update_slot h.lt m (k + 1), if_neg om, h.new _ om om]
      --> ⊢ 9 - (k + 1) + 1 = 9 - k
      omega

theorem step {I} (S : Step I F) (hv : v ≤ W) (H : ∀ G, I G → ∀ m < 10, v ≤ Act G f t m) : v ≤ F (bv t) := by
  refine S (cube_bv t) (cube_bv fun i => t i + 1) (fun i => bel_inc) (mod_cast hv) fun G hG a ha => ?_
  --> G : Fn;  hG : I G;  a : ℕ;  ha : a < 10
  --> ⊢ ↑v ≤ Qd G a (bv (fun i => t i + 1) a) (bv fun i => t i + 1)
  have N := next_ok h.lt a
  --> N : nextok f (FS f) a (nxt f a)
  simpa only [Act, aged, N.arm_slot, Qd, bv_update, update_idem, bv] using H G hG _ N.slot_lt

theorem ysum (u : ℕ → ℕ) (z) (e : ∀ k < d + 1, u (arm f (9 - d + k)) = if k < d + z then d - k + z else d + 1) :
    ∑ m ∈ range (9 - d), yy (arm f m) (u (arm f m)) + yfront f d z = ∑ i ∈ range 10, yy i (u i) := by
  have := h.shape.d_lt
  --> this : d < 7
  rw [← sum_slots h.lt, show 10 = 9 - d + (d + 1) from om, sum_range_add, yfront_eq]
  --> ⊢ … + ∑ k ∈ range (d + 1), yy (arm f (9 - d + k)) (if k < d + z then d - k + z else d + 1) = ∑ x ∈ range (9 - d), yy (arm f x) (u (arm f x)) + ∑ x ∈ range (d + 1), yy (arm f (9 - d + x)) (u (arm f (9 - d + x)))
  exact congrArg _ (sum_ext fun k hk => by rw [e k hk])

theorem again (Y : YInv F) (hm : m < 10) (h4 : 4 ≤ m) (h9 : 9 ≤ m + d) :
    ((YF f + 1 + SIG d * ∑ k ∈ range (9 - d), yy (arm f k) (t (arm f k) + 1)) * 128 : ℕ) ≤ Act F f t m := by
  have N := next_ok h.lt m
  --> N : nextok f (FS f) m (nxt f m)
  have E := h.next m; rw [min_eq_left om] at E
  --> E : Fits (9 - m) (nxt f m) (aged f m t)
  have e : t (arm f m) + 1 = 9 - m + 1 := by rw [h.new m hm h9]
  have := h.shape.d_lt
  --> this : d < 7
  have y := Y E om d this
  --> y : ↑((YC (nxt f m * 7 + d) * 8192 + SIG d * ∑ m_1 ∈ range (9 - (9 - m)), yy (arm (nxt f m) m_1) (aged f m t (arm (nxt f m) m_1))) * 128) ≤ Qd F (arm (nxt f m) 9) (bel (arm (nxt f m) 9) (9 - m + 1)) (bv (aged f m t)) + 2147483648
  have U (k) (hk : k < 9) : aged f m t (arm (nxt f m) k) = t (arm (nxt f m) k) + 1 := by
    rw [aged, ← N.last, update_slot N.lt 9 k, if_neg om]
  have h1 := h.ysum (fun i => t i + 1) 1 fun k hk => by rw [h.new _ om om, if_pos hk]; /-> k : ℕ;  hk : k < d + 1  ⊢ 9 - (9 - d + k) + 1 = d - k + 1 -/ omega
  --> h1 : ∑ m ∈ range (9 - d), yy (arm f m) (t (arm f m) + 1) + yfront f d 1 = ∑ i ∈ range 10, yy i (t i + 1)
  rw [← E.ysum (fun i => t i + 1) 0 fun k hk => by
    --> k : ℕ;  hk : k < 9 - m + 1
    --> ⊢ t (arm (nxt f m) (9 - (9 - m) + k)) + 1 = if k < 9 - m + 0 then 9 - m - k + 0 else 9 - m + 1
    split
    --> h✝ : k < 9 - m + 0  ⊢ t (arm (nxt f m) (9 - (9 - m) + k)) + 1 = 9 - m - k + 0
    · rw [← U _ om, E.new _ om om]; /-> ⊢ 9 - (9 - (9 - m) + k) = 9 - m - k + 0 -/ omega
    --> h✝ : ¬k < 9 - m + 0  ⊢ t (arm (nxt f m) (9 - (9 - m) + k)) + 1 = 9 - m + 1
    · rw [show 9 - (9 - m) + k = 9 from om, N.last, e]] at h1
  --> h1 : … = ∑ m_1 ∈ range (9 - (9 - m)), yy (arm (nxt f m) m_1) (t (arm (nxt f m) m_1) + 1) + yfront (nxt f m) (9 - m) 0
  have h2 := (N.y.resolve_left om).resolve_left (h.sd ▸ om)
  --> h2 : YF f + 16777216 + SIG (SD (FS f)) * Y0 (nxt f m) < YC (nxt f m * 7 + SD (FS f)) * 8192 + SIG (SD (FS f)) * Y1 f
  rw [Y0_eq, Y1_eq, h.sd, E.sd] at h2
  --> h2 : YF f + 16777216 + SIG d * yfront (nxt f m) (9 - m) 0 < YC (nxt f m * 7 + d) * 8192 + SIG d * yfront f d 1
  rw [sum_ext fun k hk => by rw [U k om], N.last] at y
  --> y : ↑((YC (nxt f m * 7 + d) * 8192 + SIG d * ∑ m_1 ∈ range (9 - (9 - m)), yy (arm (nxt f m) m_1) (t (arm (nxt f m) m_1) + 1)) * 128) ≤ Qd F (arm f m) (bel (arm f m) (9 - m + 1)) (bv (aged f m t)) + 2147483648
  rw [Act, e]; refine le_of_add_le_add_right (le_trans ?_ y); norm_cast
  --> ⊢ … * 128 + 2147483648 ≤ (YC (nxt f m * 7 + d) * 8192 + SIG d * ∑ m_1 ∈ range (9 - (9 - m)), yy (arm (nxt f m) m_1) (t (arm (nxt f m) m_1) + 1)) * 128
  linear_combination 128 * Nat.add_one_le_of_lt h2 + 128 * SIG d * h1

end Fits

end Numerics
end
end

section -- U.At

/-! Nodes, and the links from a box to the one that it is interpolated from. -/
noncomputable section
namespace Numerics
open Function Finset
variable {d f B T s x k k' b m n : ℕ} {t V : ℕ → ℕ}

/-- Word `x` of box `B`, in slice `s`, has the ages `t` after `k` more days. -/
structure At (d f B s x k : ℕ) (t : ℕ → ℕ) : Prop extends Front d f t, Pt f B x where
  hs : s < slices (FS f)
  ages : ∀ m, m + d < 9 → nage B s x m + k = t (arm f m)

variable [Ok]

theorem Live.small (h : Live B) (V f t n) (l : n ≤ 8 := by omega) : lin (tst B) (ix V f t) n < P30 :=
  lt_of_le_of_lt ((sum_le_sum fun m _ => Nat.mul_le_mul_right _ (by unfold ix; omega)).trans (sum_le_sum_of_subset (range_mono l))) h.ok.small.1

namespace Pt
variable (P : Pt f B x)
include P

theorem nlo (s m) (h : m < 3 ∧ m < NH (FS f) := by omega) : nage B 0 (x % st B 3) m = nage B s x m := by
  simp [nage, nh, P.sh, h, dig_mod P.box x m 3]

theorem nhi (s m) (h : 3 ≤ m ∧ m < NH (FS f) ∧ m < 9 := by omega) : nage B 0 (x / st B 3 * st B 3) m = nage B s x m := by
  simp [nage, nh, P.sh, h, dig_hi P.box x 3 m]

omit [Ok] in theorem nz (s y) : nage B s y (NH (FS f)) = age (li B (NH (FS f))) s := by simp [nage, nh, P.sh]

theorem link0 {y} (m n) (h : ∀ e < n, tcell B s y k (m + e) = cl V f t (m + e)) (l : m + n ≤ 8 := by omega) :
    lin (tst B) (ix V f t) m + link B s y k m n 0 = lin (tst B) (ix V f t) (m + n) := by
  rw [lin, lin, sum_range_add, link_eq, if_pos rfl]
  --> ⊢ ∑ m ∈ range m, ix V f t m * tst B m + ∑ k_1 ∈ range n, tcell B s y k (m + k_1) % 32 * fld B (m + k_1 + 8) = ∑ x ∈ range m, ix V f t x * tst B x + ∑ x ∈ range n, ix V f t (m + x) * tst B (m + x)
  exact congrArg _ (sum_ext fun e he => by rw [h e he, P.box.ok.links _ om, ix])

variable (h : Front d f t) (h8 : NH (FS f) ≤ 8)
include h h8

theorem lows (e : ∀ m, m + d < 9 → tcell B s x k m = cl V f t m) :
    llink B (x % st B 3) k 0 % W = lin (tst B) (ix V f t) (min 3 (NH (FS f))) ∧
    ∀ m < min 3 (NH (FS f)), llink B (x % st B 3) k (m + 1) = cl V f t m / 32 := by
  have := h.dims
  --> this : NH (FS f) + SZ (FS f) + d = 9 ∧ SZ (FS f) < 2 ∧ d < 7
  replace e (m) (l : m < min 3 (NH (FS f))) : tcell B 0 (x % st B 3) k m = cl V f t m := by rw [← e m om, tcell_eq, tcell_eq, P.nlo s m]
  have := P.link0 0 (min 3 (NH (FS f))) fun m l => e _ om
  --> this : lin (tst B) (ix V f t) 0 + link B 0 (x % st B 3) k 0 (min 3 (NH (FS f))) 0 = lin (tst B) (ix V f t) (0 + min 3 (NH (FS f)))
  simp only [llink_eq, nh, P.sh, zero_add, lin_zero] at this ⊢
  --> this : link B 0 (x % st B 3) k 0 (min 3 (NH (FS f))) 0 = lin (tst B) (ix V f t) (min 3 (NH (FS f)))
  --> ⊢ link B 0 (x % st B 3) k 0 (min 3 (NH (FS f))) 0 % 4294967296 = … ∧ ∀ m < min 3 (NH (FS f)), link B 0 (x % st B 3) k 0 (min 3 (NH (FS f))) (m + 1) = cl V f t m / 32
  exact ⟨by have := P.box.small V f t (min 3 (NH (FS f))); omega, fun m l => by rw [link_eq, if_neg om, if_neg om]; /-> m : ℕ;  l : m < min 3 (NH (FS f))  ⊢ tcell B 0 (x % st B 3) k (0 + (m + 1 - 1)) / 32 = cl V f t m / 32 -/ simp [e m l]⟩

theorem highs (e : ∀ m, m + d < 9 → 3 ≤ m → tcell B s x k m = cl V f t m) :
    lin (tst B) (ix V f t) (min 3 (NH (FS f))) + hlink B (x / st B 3 * st B 3) k 0 % W =
      (if BC ≤ TG B then CBASE f else fld (TG B) 0 + (f - FB (FS f)) * st (TG B) 9) + lin (tst B) (ix V f t) (NH (FS f)) ∧
    ∀ m, hlink B (x / st B 3 * st B 3) k (m + 1) = if 3 + m < NH (FS f) then cl V f t (3 + m) / 32 else 0 := by
  have := h.dims
  --> this : NH (FS f) + SZ (FS f) + d = 9 ∧ SZ (FS f) < 2 ∧ d < 7
  replace e (m) (l : m < NH (FS f) - 3) : tcell B 0 (x / st B 3 * st B 3) k (3 + m) = cl V f t (3 + m) := by
    rw [← e _ om om, tcell_eq, tcell_eq, P.nhi s (3 + m)]
  simp only [hlink_eq, nh, P.sh, P.hi.fr, P.hi.ord]
  refine ⟨?_, fun m => by have := e m; rw [link_eq, if_neg om]; clear * - this; /-> m : ℕ;  this : m < NH (FS f) - 3 → tcell B 0 (x / st B 3 * st B 3) k (3 + m) = cl V f t (3 + m)  ⊢ ((if NH (FS f) - 3 < m + 1 then 0 else tcell B 0 (x / st B 3 * st B 3) k (3 + (m + 1 - 1)) / 32) + if m + 1 ≠ 0 then 0 else if 1932560 ≤ TG B then CBASE f else …) = … -/ grind only⟩
  --> ⊢ … + (link B 0 (x / st B 3 * st B 3) k 3 (NH (FS f) - 3) 0 + if 0 ≠ 0 then 0 else if 1932560 ≤ TG B then CBASE f else …) % 4294967296 = (if 1932560 ≤ TG B then CBASE f else fld (TG B) 0 + (f - FB (FS f)) * st (TG B) 9) + lin (tst B) (ix V f t) (NH (FS f))
  have := P.link0 3 _ e; have := P.box.small V f t (NH (FS f)); have := Ok.bases f h.lt
  --> this✝¹ : lin (tst B) (ix V f t) 3 + link B 0 (x / st B 3 * st B 3) k 3 (NH (FS f) - 3) 0 = lin (tst B) (ix V f t) (3 + (NH (FS f) - 3))
  --> this✝ : lin (tst B) (ix V f t) (NH (FS f)) < 1073741824;  this : CBASE f < 1073741824
  have := P.sh ▸ P.box.ok.small.2
  --> this : fld (TG B) 0 + NO (SD (FS f)) * st (TG B) 9 < 1073741824
  have := Nat.mul_le_mul_right (st (TG B) 9) (Nat.sub_le_iff_le_add'.2 (Ok.fronts f h.lt).mem.2.le)
  --> this : (f - FB (FS f)) * st (TG B) 9 ≤ NO (SD (FS f)) * st (TG B) 9
  rw [if_neg om]
  --> ⊢ … + (… + …) % 4294967296 = …
  obtain l | l := le_total 3 (NH (FS f))
  --> l : 3 ≤ NH (FS f)
  · rw [min_eq_left l, Nat.add_sub_cancel' l] at *; /-> this✝³ : lin (tst B) (ix V f t) 3 + link B 0 (x / st B 3 * st B 3) k 3 (NH (FS f) - 3) 0 = lin (tst B) (ix V f t) (NH (FS f))  ⊢ lin (tst B) (ix V f t) 3 + … = … -/ split <;> omega
  --> l : NH (FS f) ≤ 3
  · rw [min_eq_right l, Nat.sub_eq_zero_of_le l, Nat.add_zero] at *; /-> e : ∀ m < 0, tcell B 0 (x / st B 3 * st B 3) k (3 + m) = cl V f t (3 + m);  this✝³ : lin (tst B) (ix V f t) 3 + link B 0 (x / st B 3 * st B 3) k 3 0 0 = lin (tst B) (ix V f t) 3  ⊢ lin (tst B) (ix V f t) (NH (FS f)) + (link B 0 (x / st B 3 * st B 3) k 3 0 0 + …) % 4294967296 = … -/ split <;> omega

omit h8 in theorem slice (d0 : d ≠ 0) (e : SZ (FS f) ≠ 0 → tcell B s x (b + 1) (NH (FS f)) = cl V f t (NH (FS f))) :
    lin (tst B) (ix V f t) (NH (FS f)) + (if SZ (FS f) = 0 then 0 else zlink B s (b * 2) % W) = lin (tst B) (ix V f t) (9 - d) ∧
    (SZ (FS f) ≠ 0 → zlink B s (b * 2 + 1) = cl V f t (NH (FS f)) / 32) := by
  have := h.dims
  --> this : NH (FS f) + SZ (FS f) + d = 9 ∧ SZ (FS f) < 2 ∧ d < 7
  rw [show 9 - d = NH (FS f) + SZ (FS f) from om]
  --> ⊢ … = lin (tst B) (ix V f t) (NH (FS f) + SZ (FS f)) ∧ …
  obtain z | z : SZ (FS f) = 0 ∨ SZ (FS f) = 1 := om
  · simp [z]
  replace e := e om; rw [tcell_eq, P.nz, ← P.nz s 0, ← tcell_eq] at e
  --> e : tcell B s 0 (b + 1) (NH (FS f)) = cl V f t (NH (FS f))
  have := P.link0 (NH (FS f)) 1 fun | 0, _ => e
  --> this : lin (tst B) (ix V f t) (NH (FS f)) + link B s 0 (b + 1) (NH (FS f)) 1 0 = lin (tst B) (ix V f t) (NH (FS f) + 1)
  have := P.box.small V f t (NH (FS f) + 1)
  --> this : lin (tst B) (ix V f t) (NH (FS f) + 1) < 1073741824
  simp [zlink_eq, nh, P.sh, z, link_eq _ _ _ _ _ _ 1, pack_div, e]; /-> ⊢ lin (tst B) (ix V f t) (NH (FS f)) + link B s 0 (b + 1) (NH (FS f)) 1 0 % 4294967296 = lin (tst B) (ix V f t) (NH (FS f) + 1) -/ omega

end Pt

theorem tst_st (h : TG B = T) (l : T < BC := by omega) : tst B = st T := funext fun _ => by rw [tst_eq, h, if_neg om]

theorem Front.at (h : Front d f t) (e : B / 16 = FS f) (hs : s < slices (FS f)) (hk : k < 3)
    (o : ∀ m < NH (FS f), On (li B · + k) f t m) (z : SZ (FS f) = 1 → age (li B (NH (FS f))) s + k = t (arm f (NH (FS f)))) :
    At d f B s ((f - FB (FS f)) * st B 9 + lin (st B) (ix (li B · + k) f t) (NH (FS f))) k t := by
  have G := h.group B; have := h.dims
  --> G : groupok B (FS f) d;  this : NH (FS f) + SZ (FS f) + d = 9 ∧ SZ (FS f) < 2 ∧ d < 7
  have S (m hm) := shift (L := li B m) (n := k) (by have := G.box.box.ok.shifts m hm; /-> m : ℕ;  hm : m < 10;  this : li B m % 64 < 60  ⊢ li B m % 64 + k < 64 -/ omega)
  --> S : ∀ m < 10, (∀ (c : ℕ), age (li B m + k) c = age (li B m) c + k) ∧ (∀ (t : ℕ), cell (li B m + k) (t + k) = cell (li B m) t) ∧ nn (li B m + k) = nn (li B m) ∧ ∀ (i : ℕ), listok (li B m + k) i ↔ listok (li B m) i
  obtain ⟨P, D⟩ := G.box.index (c := ix (li B · + k) f t) (n := NH (FS f)) h.lt
    (fun m l => (cell_lt (((S m om).2.2.2 _).2 (h.lst G.ls m)) _).trans_le ((S m om).2.2.1 ▸ G.full m l)) rfl
  --> P : Pt f B ((f - FB (FS f)) * st B 9 + lin (st B) (ix (fun x => li B x + k) f t) (NH (FS f)))
  --> D : ∀ m < NH (FS f), dig B ((f - FB (FS f)) * st B 9 + lin (st B) (ix (fun x => li B x + k) f t) (NH (FS f))) m = ix (fun x => li B x + k) f t m
  refine ⟨h, P, hs, fun m l => ?_⟩
  --> m : ℕ;  l : m + d < 9  ⊢ nage B s … m + k = t (arm f m)
  rw [nage, nh, P.sh]; split
  --> h✝ : m < NH (FS f)  ⊢ age (li B m) (dig B … m) + k = t (arm f m)
  · rw [D m om, o m om, (S m om).1]
  --> h✝ : ¬m < NH (FS f)  ⊢ age (li B m) s + k = t (arm f m)
  · rw [show m = NH (FS f) from om, z om]

/-- Interpolation from the nodes of a group. -/
theorem At.near {op P} (A : At d f B s x (k + k') t) (hP : Closed op P) (tg : TG B = T) (e : T / 16 = FS f) (m0) {R wt sd : ℕ → ℕ}
    (l : k' < 3 ∧ d < 6 ∧ m0 + n ≤ NH (FS f) ∧ NH (FS f) ≤ 8) (z : age (li T (NH (FS f))) s = age (li B (NH (FS f))) s + k)
    (hw : ∀ m < n, wt m = weight (llink B (x % st B 3) k) (hlink B (x / st B 3 * st B 3) k) (m0 + m) ∧ sd m = fp (B * 22) (m0 + m + 8))
    (H : ∀ y u, At d f T s y k' u → P (R (fld T 0 + y)) u) :
    P (nest op R wt sd n (llink B (x % st B 3) k 0 % W + hlink B (x / st B 3 * st B 3) k 0 % W)) t := by
  have G := A.group T; have := A.dims; have := (Ok.fronts f A.lt).lt
  --> G : groupok T (FS f) d;  this✝ : NH (FS f) + SZ (FS f) + d = 9 ∧ SZ (FS f) < 2 ∧ d < 7
  --> this : FS f < 19720
  have S (m hm) := shift (L := li T m) (n := k') (by have := G.box.box.ok.shifts m hm; /-> m : ℕ;  hm : m < 10;  this : li T m % 64 < 60  ⊢ li T m % 64 + k' < 64 -/ omega)
  --> S : ∀ m < 10, (∀ (c : ℕ), age (li T m + k') c = age (li T m) c + k') ∧ (∀ (t : ℕ), cell (li T m + k') (t + k') = cell (li T m) t) ∧ nn (li T m + k') = nn (li T m) ∧ ∀ (i : ℕ), listok (li T m + k') i ↔ listok (li T m) i
  have c (m) (l : m + d < 9) : tcell B s x k m = cl (li T · + k') f t m := by rw [tcell_eq, cl, ← A.ages m l, ← add_assoc, (S m om).2.1, tg]
  obtain ⟨l0, l1⟩ := A.lows A.1 om c
  --> l0 : llink B (x % st B 3) k 0 % 4294967296 = lin (tst B) (ix (fun x => li T x + k') f t) (min 3 (NH (FS f)))
  --> l1 : ∀ m < min 3 (NH (FS f)), llink B (x % st B 3) k (m + 1) = cl (fun x => li T x + k') f t m / 32
  obtain ⟨h0, h1⟩ := A.highs A.1 om fun m l _ => c m l
  --> h0 : lin (tst B) (ix (fun x => li T x + k') f t) (min 3 (NH (FS f))) + hlink B (x / st B 3 * st B 3) k 0 % 4294967296 = (if 1932560 ≤ TG B then CBASE f else fld (TG B) 0 + (f - FB (FS f)) * st (TG B) 9) + lin (tst B) (ix (fun x => li T x + k') f t) (NH (FS f))
  --> h1 : ∀ (m : ℕ), hlink B (x / st B 3 * st B 3) k (m + 1) = if 3 + m < NH (FS f) then cl (fun x => li T x + k') f t (3 + m) / 32 else 0
  refine nest_ok hP A.lt (li T · + k') (tst B) m0 (NH (FS f)) (· < NH (FS f)) (fun m l => ⟨l, ((S m om).2.2.2 _).2 (A.lst G.ls m)⟩)
    (fun m l _ => ⟨om, ?_, (hw m l).2.trans (A.box.ok.links _ om)⟩) fun u q hq C => ?_
  --> m : ℕ;  l : m < n;  x✝ : wt m ≠ 0
  --> ⊢ wt m % 4294967296 = cl (fun x => li T x + k') f t (m0 + m) / 32 % 4294967296
  · rw [(hw m l).1, weight_eq]; split
    --> h✝ : m0 + m < 3
    --> ⊢ llink B (x % st B 3) k (m0 + m + 1) % 4294967296 = cl (fun x => li T x + k') f t (m0 + m) / 32 % 4294967296
    · rw [l1 _ om]
    --> h✝ : ¬m0 + m < 3  ⊢ hlink B (x / st B 3 * st B 3) k (m0 + m - 2) % 4294967296 = …
    · rw [show m0 + m - 2 = m0 + m - 3 + 1 from om, h1, if_pos om, Nat.add_sub_cancel' om]
  --> u : ℕ → ℕ;  q : ℕ
  --> hq : q + lin (tst B) (ix (fun x => li T x + k') f t) (NH (FS f)) = llink B (x % st B 3) k 0 % 4294967296 + hlink B (x / st B 3 * st B 3) k 0 % 4294967296 + lin (tst B) (ix (fun x => li T x + k') f u) (NH (FS f))
  --> C : Corner (fun x => li T x + k') f (fun x => x < NH (FS f)) t u  ⊢ P (R q) u
  convert H _ u ((A.of fun m l _ => C.same m l om).at e A.hs om C.pt fun _ => by
    --> x✝ : SZ (FS f) = 1  ⊢ age (li T (NH (FS f))) s + k' = u (arm f (NH (FS f)))
    rw [C.same _ om om, ← A.ages _ om, A.nz, z, add_assoc]) using 2
  --> ⊢ q = fld T 0 + ((f - FB (FS f)) * st T 9 + lin (st T) (ix (fun x => li T x + k') f u) (NH (FS f)))
  rw [if_neg om, tg] at h0; rw [← tst_st tg] at h0 ⊢; /-> h0 : … = fld T 0 + (f - FB (FS f)) * tst B 9 + …  ⊢ q = fld T 0 + ((f - FB (FS f)) * tst B 9 + lin (tst B) (ix (fun x => li T x + k') f u) (NH (FS f))) -/ omega

theorem At.fits (A : At d f B s x (b + 1) t) (e : B / 16 = FS f) : Fits d f t := ⟨A.1, fun m l => by
  --> ⊢ min (d + 2) 7 ≤ t (arm f m)
  have : d < nage B s x m := ((A.group B).old m om).trans_lt (age_pos (A.lst (A.group B).ls m) _)
  have := A.ages m l; /-> this : nage B s x m + (b + 1) = t (arm f m) -/ omega⟩

theorem Front.at' (h : Front d f t) (e : B / 16 = FS f) (hk : k < 3) (o : ∀ m < 9 - d, On (li B · + k) f t m) :
    At d f B (SZ (FS f) * ix (li B · + k) f t (NH (FS f))) ((f - FB (FS f)) * st B 9 + lin (st B) (ix (li B · + k) f t) (NH (FS f))) k t := by
  have G := h.group B; have := h.dims
  --> G : groupok B (FS f) d;  this : NH (FS f) + SZ (FS f) + d = 9 ∧ SZ (FS f) < 2 ∧ d < 7
  have S := shift (L := li B (NH (FS f))) (n := k) (by have := G.box.box.ok.shifts (NH (FS f)); /-> this : NH (FS f) < 10 → li B (NH (FS f)) % 64 < 60  ⊢ li B (NH (FS f)) % 64 + k < 64 -/ omega)
  --> S : (∀ (c : ℕ), age (li B (NH (FS f)) + k) c = age (li B (NH (FS f))) c + k) ∧ (∀ (t : ℕ), cell (li B (NH (FS f)) + k) (t + k) = cell (li B (NH (FS f))) t) ∧ nn (li B (NH (FS f)) + k) = nn (li B (NH (FS f))) ∧ ∀ (i : ℕ), listok (li B (NH (FS f)) + k) i ↔ listok (li B (NH (FS f))) i
  refine h.at e ?_ hk (fun m l => o m om) fun z => by rw [o _ om, z, S.1, one_mul]
  --> ⊢ SZ (FS f) * ix (fun x => li B x + k) f t (NH (FS f)) < slices (FS f)
  obtain z | z : SZ (FS f) = 0 ∨ SZ (FS f) = 1 := om
  · simp [z, slices]
  rw [z, one_mul]; /-> ⊢ ix (fun x => li B x + k) f t (NH (FS f)) < slices (FS f) -/ exact (cell_lt ((S.2.2.2 _).2 (h.lst G.ls (NH (FS f)))) _).trans_le (by have := G.z; /-> this : SZ (FS f) = 0 ∨ nn (li B (NH (FS f))) ≤ slices (FS f)  ⊢ nn (li B (NH (FS f)) + k) ≤ slices (FS f) -/ omega)

end Numerics
end
end

section -- U.Src

/-! The sources, interpolated at the ages of a front. -/
noncomputable section
namespace Numerics
open Function Finset
variable {B M a b d e f i k m n o p r s w x K : ℕ} {t T R c σ : ℕ → ℕ} {F : Fn}

def SrcInv (F : Fn) : Prop := ∀ a < 10, ∀ t : ℕ → ℕ, (∀ m < 9, On (li (root a)) (FB (S0 a)) t m) → t a = 0 →
  (src (SB a + lin (sst a) (ix (li (root a)) (FB (S0 a)) t) 10) * 4096 : ℕ) ≤ Gam F a (bv t)

theorem src_lt (p) : src p < P19 := by simp only [src_eq, quarter_eq]; /-> ⊢ (if p % 2 = 0 then if p / 2 % 2 = 0 then SRC (p / 4) else SRC (p / 4) / 4294967296 else (if p / 2 % 2 = 0 then SRC (p / 4) else SRC (p / 4) / 4294967296) / 65536) % 65536 * 8 < 524288 -/ omega

/-- A word holds two points of slot 0. -/
def hv (c : ℕ → ℕ) (m : ℕ) : ℕ := if m = 0 then c m / 2 else c m

theorem lin_hv (σ c n) (h : 0 < n := by omega) : lin σ (hv c) n + c 0 * σ 0 = lin σ c n + c 0 / 2 * σ 0 := by
  obtain _ | n := n; /-> h : 0 < 0  ⊢ lin σ (hv c) 0 + c 0 * σ 0 = lin σ c 0 + c 0 / 2 * σ 0 -/ omega
  --> h : 0 < n + 1  ⊢ lin σ (hv c) (n + 1) + c 0 * σ 0 = lin σ c (n + 1) + c 0 / 2 * σ 0
  simp [lin, sum_range_succ', hv]; /-> ⊢ ∑ x ∈ range n, c (x + 1) * σ (x + 1) + c 0 / 2 * σ 0 + c 0 * σ 0 = ∑ x ∈ range n, c (x + 1) * σ (x + 1) + c 0 * σ 0 + c 0 / 2 * σ 0 -/ omega

theorem share_sum (w) (h : f < 8192) : share2 w f 0 + share2 w f 1 = w :=
  Nat.sub_add_cancel (Nat.div_le_of_le_mul (by nlinarith))

def Part (F : Fn) (K f w u : ℕ) (t : ℕ → ℕ) : Prop := u % W ≤ 524287 * w ∧ (blend (u % W) (u / W) f * K : ℕ) ≤ w * 8192 * F (bv t)

theorem Good.parts (G : Good F) (l : w ≤ 8192) (c v : ℕ → ℕ) (e : Mixes i (t i) (c 0) (c 1) f)
    (h : ∀ e < 2, share2 w f e ≤ 8192 → Part F K p (share2 w f e) (v e) (update t i (c e))) : Part F K p w (v 1 + v 0) t := by
  have s := share_sum w e.2.1
  --> s : share2 w f 0 + share2 w f 1 = w
  have s' : share2 w f 1 * 8192 ≤ w * f := Nat.div_mul_le_self ..
  obtain ⟨a0, h0⟩ := h 0 om om; obtain ⟨a1, h1⟩ := h 1 om om
  --> a0 : v 0 % 4294967296 ≤ 524287 * share2 w f 0
  --> h0 : ↑(blend (v 0 % 4294967296) (v 0 / 4294967296) p * K) ≤ ↑(share2 w f 0) * 8192 * F (bv (update t i (c 0)))
  --> a1 : v 1 % 4294967296 ≤ 524287 * share2 w f 1
  --> h1 : ↑(blend (v 1 % 4294967296) (v 1 / 4294967296) p * K) ≤ ↑(share2 w f 1) * 8192 * F (bv (update t i (c 1)))
  have m := mul_le_mul_of_nonneg_left (G.mixes e) w.cast_nonneg
  --> m : ↑w * ((8192 - ↑f) * F (bv (update t i (c 0))) + ↑f * F (bv (update t i (c 1)))) ≤ ↑w * (8192 * F (bv t))
  have o : F (bv (update t i (c 0))) ≤ F (bv t) := G.older fun k _ => by rw [update_apply]; split; /-> k : ℕ;  x✝ : k < 10;  h✝ : k = i  ⊢ bel k (t k) ≤ bel k (c 0) -/ exacts [‹k = i› ▸ e.2.2.1, le_rfl]
  rw [Part, show (v 1 + v 0) % W = v 1 % W + v 0 % W from om, show (v 1 + v 0) / W = v 1 / W + v 0 / W from om]
  --> ⊢ v 1 % 4294967296 + v 0 % 4294967296 ≤ 524287 * w ∧ ↑(blend (v 1 % 4294967296 + v 0 % 4294967296) (v 1 / 4294967296 + v 0 / 4294967296) p * K) ≤ ↑w * 8192 * F (bv t)
  refine ⟨om, le_real (Nat.cast_add (R := ℝ) .. ▸ (add_le_add h0 h1).trans ?_) (by simp only [blend]; /-> ⊢ (… * (8192 - p % 8192) + … * (p % 8192)) * K ≤ (v 0 % 4294967296 * (8192 - p % 8192) + v 0 / 4294967296 * (p % 8192)) * K + (v 1 % 4294967296 * (8192 - p % 8192) + v 1 / 4294967296 * (p % 8192)) * K -/ linarith only)⟩
  --> ⊢ ↑(share2 w f 0) * 8192 * F (bv (update t i (c 0))) + ↑(share2 w f 1) * 8192 * F (bv (update t i (c 1))) ≤ ↑w * 8192 * F (bv t)
  generalize F (bv (update t i (c 0))) = X, F (bv (update t i (c 1))) = Y, share2 w f 0 = a, share2 w f 1 = b at *
  --> X Y : ℝ;  a b : ℕ;  s : a + b = w;  s' : b * 8192 ≤ w * f;  a0 : v 0 % 4294967296 ≤ 524287 * a
  --> h0 : ↑(blend (v 0 % 4294967296) (v 0 / 4294967296) p * K) ≤ ↑a * 8192 * X
  --> a1 : v 1 % 4294967296 ≤ 524287 * b
  --> h1 : ↑(blend (v 1 % 4294967296) (v 1 / 4294967296) p * K) ≤ ↑b * 8192 * Y
  --> m : ↑w * ((8192 - ↑f) * X + ↑f * Y) ≤ ↑w * (8192 * F (bv t));  o : X ≤ F (bv t)
  --> ⊢ ↑a * 8192 * X + ↑b * 8192 * Y ≤ ↑w * 8192 * F (bv t)
  rify at s s'; rw [eq_sub_of_add_eq s]
  --> s : ↑a + ↑b = ↑w;  s' : ↑b * 8192 ≤ ↑w * ↑f
  --> ⊢ (↑w - ↑b) * 8192 * X + ↑b * 8192 * Y ≤ ↑w * 8192 * F (bv t)
  rcases le_total X Y with h | h <;> nlinarith only [h, s', m, o, w.cast_nonneg (α := ℝ), b.cast_nonneg (α := ℝ)]

variable [Ok]

theorem cube_ok {get L g : ℕ → ℕ} (G : Good F) (hf : f < NF) (C : cubeok B M k) (hM : Live M) (hb : b < 2) (hr : r < P30)
    (hL : ∀ e < b * 5 + 7, L e = gword B x k e) (hg : ∀ w, get w = g (w % W) + g (w / W) * W ∧ g (w % W) ≤ g w)
    (ht : ∀ m < 3, listok (li M m) (arm f m) ∧ t (arm f m) + 1 = age (li B m) (dig B x m) + k + b)
    (H : ∀ u, (∀ m < 3, On (li M) f u m ∧ hv (ix (li M) f u) m < rad M m) → (∀ m < 10, 3 ≤ m → u (arm f m) = t (arm f m)) →
      Claim (· < P19) (· * K) 1 F (g (lane (ix (li M) f u 0 % 2) (T (r + lin (st M) (hv (ix (li M) f u)) 3)))) u) :
    n * K = P26 → (cube T get L (B * 22) r b / n : ℕ) ≤ F (bv t) := by
  intro hn
  --> hn : n * K = 67108864
  refine le_scaled (n := P26) (b := cube T get L (B * 22) r b * K) ?_ (by grw [← hn, ← mul_assoc, Nat.div_mul_le_self])
  --> ⊢ ↑(cube T get L (B * 22) r b * K) ≤ ↑67108864 * F (bv t)
  obtain ⟨c, ec⟩ : ∃ c : ℕ → ℕ, ∀ m, gcell B x k m % 32 = c m := ⟨_, fun _ => rfl⟩
  have X (m) (l : m < 3) : Mixes (arm f m) (t (arm f m)) (age (li M m) (c m + 0)) (age (li M m) (c m + 1)) (gfrac B x k m b) := by
    obtain ⟨l, e⟩ := ht m l
    --> l : listok (li M m) (arm f m);  e : t (arm f m) + 1 = age (li B m) (dig B x m) + k + b
    have := cell_mixes l (age (li B m) (dig B x m) + k)
    rw [← ec, gfrac_eq, gcell_eq, C.tg]; split
    --> h✝ : b = 0
    --> ⊢ Mixes (arm f m) (t (arm f m)) (age (li M m) (cell (li M m) (age (li B m) (dig B x m) + k) % 32 + 0)) (age (li M m) (cell (li M m) (age (li B m) (dig B x m) + k) % 32 + 1)) (twin (li M m) (age (li B m) (dig B x m) + k))
    exacts [(om : age (li B m) (dig B x m) + k - 1 = t (arm f m)) ▸ this.2, (om : age (li B m) (dig B x m) + k = t (arm f m)) ▸ this.1]
  have Y (m) (l : m < 3) (e : ℕ → ℕ) (he : e m < 2) : cell (li M m) (age (li M m) (c m + e m)) % 32 = c m + e m ∧ hv (c + e) m < rad M m := by
    have := C.cells m l (dig B x m % 32) om
    --> this : cell (li M m) (age (li B m) (dig B x m % 32) + k) % 32 + 2 ≤ min (nn (li M m)) (rad M m * if m = 0 then 2 else 1)
    have h := ec m; rw [gcell_eq, C.tg, ← age_mod] at h
    --> h : cell (li M m) (age (li B m) (dig B x m % 32) + k) % 32 = c m
    exact ⟨cell_age (ht m l).1 om om, by rw [hv, Pi.add_apply]; /-> ⊢ (if m = 0 then (c m + e m) / 2 else c m + e m) < rad M m -/ split_ifs at * <;> omega⟩
  have L0 : L 0 = lin (st M) (hv (c + 0)) 3 := by simp [hL, gword_eq, ec, lin_succ, lin_zero, hv, C.tg, st_zero hM]
  have L1 : L 1 = c 0 % 2 := by simp [hL, gword_eq, ← ec]
  have l : r + L 0 < W := by have := (dig_lin hM fun m l => (Y m l 0 two_pos).2).1; have := hM.ok.grid.2.2.1; /-> this✝ : lin (st M) (hv (c + 0)) 3 < st M 3;  this : fld M 3 % 65536 = st M 3 -/ omega
  have U (t a m n) (h : m < 10) (h' : n < 10) := update_slot (t := t) (a := a) hf m n
  --> U : ∀ (t : ℕ → ℕ) (a m n : ℕ), m < 10 → n < 10 → update t (arm f m) a (arm f n) = if n = m then a else t (arm f n)
  have key : Part F K (gfrac B x k 0 b) 8192 _ t := G.parts om (fun e => age _ (c 2 + e)) (fun e2 =>
      let v e := get (pair T (L 1) (r + L 0 + e * st M 1 + e2 * st M 2)) * (share2 (share2 8192 (gfrac B x k 2 b) e2) (gfrac B x k 1 b) e % 65536)
      v 1 + v 0) (X 2 om) fun e2 l2 l => by
    --> e2 : ℕ;  l2 : e2 < 2;  l : share2 8192 (gfrac B x k 2 b) e2 ≤ 8192
    --> ⊢ Part F K (gfrac B x k 0 b) (share2 8192 (gfrac B x k 2 b) e2) (let v := fun e => get (pair T (L 1) (r + L 0 + e * st M 1 + e2 * st M 2)) * (share2 (share2 8192 (gfrac B x k 2 b) e2) (gfrac B x k 1 b) e % 65536); v 1 + v 0) (update t (arm f 2) (age (li M 2) (c 2 + e2)))
    extract_lets v
    --> v : ℕ → ℕ  ⊢ Part F K (gfrac B x k 0 b) (share2 8192 (gfrac B x k 2 b) e2) (v 1 + v 0) …
    refine G.parts l (fun e => age _ (c 1 + e)) v (by rw [U _ _ 2 1 om om]; exact X 1 om) fun e1 l1 l => ?_
    --> e1 : ℕ;  l1 : e1 < 2;  l : share2 (share2 8192 (gfrac B x k 2 b) e2) (gfrac B x k 1 b) e1 ≤ 8192
    --> ⊢ Part F K (gfrac B x k 0 b) (share2 (share2 8192 (gfrac B x k 2 b) e2) (gfrac B x k 1 b) e1) (v e1) (update … (arm f 1) (age (li M 1) (c 1 + e1)))
    have m := G.mixes (t := update (update t (arm f 2) (age (li M 2) (c 2 + e2))) (arm f 1) (age (li M 1) (c 1 + e1)))
      (by rw [U _ _ 1 0 om om, U _ _ 2 0 om om]; /-> ⊢ Mixes (arm f 0) (if 0 = 1 then age (li M 1) (c 1 + e1) else if 0 = 2 then age (li M 2) (c 2 + e2) else t (arm f 0)) ?m.816 ?m.817 ?m.788 -/ exact X 0 om)
    simp only [v, (hg _).1, Nat.mod_eq_of_lt (b := 65536) (l.trans_lt om)]
    --> ⊢ Part F K (gfrac B x k 0 b) … ((g (pair T (L 1) (r + L 0 + e1 * st M 1 + e2 * st M 2) % 4294967296) + g (pair T (L 1) (r + L 0 + e1 * st M 1 + e2 * st M 2) / 4294967296) * 4294967296) * share2 (share2 8192 (gfrac B x k 2 b) e2) (gfrac B x k 1 b) e1) …
    generalize hu : update (update t _ _) _ _ = u at m ⊢; generalize hw : pair .. = w
    --> u : ℕ → ℕ
    --> hu : update (update t (arm f 2) (age (li M 2) (c 2 + e2))) (arm f 1) (age (li M 1) (c 1 + e1)) = u
    --> m : (8192 - ↑(gfrac B x k 0 b)) * F (bv (update u (arm f 0) (age (li M 0) (c 0 + 0)))) + ↑(gfrac B x k 0 b) * F (bv (update u (arm f 0) (age (li M 0) (c 0 + 1)))) ≤ 8192 * F (bv u)
    --> w : ℕ;  hw : pair T (L 1) (r + L 0 + e1 * st M 1 + e2 * st M 2) = w
    --> ⊢ Part F K (gfrac B x k 0 b) … ((g (w % 4294967296) + g (w / 4294967296) * 4294967296) * …) u
    have h (e0) (l0 : e0 < 2) : Claim (· < P19) (· * K) 1 F (g (lane e0 w)) (update u (arm f 0) (age (li M 0) (c 0 + e0))) := by
      let e (m : ℕ) := if m = 0 then e0 else if m = 1 then e1 else e2
      replace Y (m l) := Y m l e (by unfold e; /-> m : ℕ;  l : m < 3  ⊢ (if m = 0 then e0 else if m = 1 then e1 else e2) < 2 -/ split_ifs <;> assumption)
      --> Y : ∀ m < 3, cell (li M m) (age (li M m) (c m + e m)) % 32 = c m + e m ∧ hv (c + e) m < rad M m
      generalize hy : update u _ _ = y
      --> y : ℕ → ℕ;  hy : update u (arm f 0) (age (li M 0) (c 0 + e0)) = y
      --> ⊢ Claim (fun x => x < 524288) (fun x => x * K) 1 F (g (lane e0 w)) y
      have E (m) (l : m < 10) : y (arm f m) = if m < 3 then age (li M m) (c m + e m) else t (arm f m) := by
        interval_cases m <;> simp [← hy, ← hu, U, e]
      have I (m) (l : m < 3) : ix (li M) f y m = c m + e m := by rw [ix, cl, E m om, if_pos l, (Y m l).1]
      have h := H y (fun m l => by rw [On, hv, I m l, E m om]; exact ⟨if_pos l, (Y m l).2⟩) fun m l _ => by rw [E m l, if_neg om]
      --> h : Claim (fun x => x < 524288) (fun x => x * K) 1 F (g (lane (ix (li M) f y 0 % 2) (T (r + lin (st M) (hv (ix (li M) f y)) 3)))) y
      refine (fun l => ⟨lt_of_le_of_lt l h.1, le_real h.2 (Nat.mul_le_mul_right K l)⟩) ?_
      --> ⊢ g (lane e0 w) ≤ g (lane (ix (li M) f y 0 % 2) (T (r + lin (st M) (hv (ix (li M) f y)) 3)))
      rw [pair_eq, L1] at hw; generalize hp : _ + e2 * _ = p at hw
      --> p : ℕ;  hp : r + L 0 + e1 * st M 1 + e2 * st M 2 = p
      --> hw : (have v := T p; if c 0 % 2 = 0 then v else v / 4294967296 % 4294967296 + T (p + 1) % 4294967296 * 4294967296) = w
      rw [show r + lin _ _ 3 = p + (c 0 % 2 + e0) / 2 by
        simp [← hp, L0, lin_succ, lin_zero, hv, I, e, st_zero hM, add_mul]; omega, I 0 om, show e 0 = e0 from rfl, Nat.add_mod, ← hw]
      --> ⊢ g (lane e0 (have v := T p; if c 0 % 2 = 0 then v else v / 4294967296 % 4294967296 + T (p + 1) % 4294967296 * 4294967296)) ≤ g (lane ((c 0 % 2 + e0 % 2) % 2) (T (p + (c 0 % 2 + e0) / 2)))
      obtain z | z := (c 0).mod_two_eq_zero_or_one <;> interval_cases e0 <;> simp [z, e, lane, (hg _).2, Nat.add_mul_div_right]
    obtain ⟨l0, h0⟩ := h 0 om; obtain ⟨-, h1⟩ := h 1 om
    --> l0 : g (lane 0 w) < 524288
    --> h0 : ↑((fun x => x * K) (g (lane 0 w))) ≤ ↑1 * F (bv (update u (arm f 0) (age (li M 0) (c 0 + 0))))
    --> h1 : ↑((fun x => x * K) (g (lane 1 w))) ≤ ↑1 * F (bv (update u (arm f 0) (age (li M 0) (c 0 + 1))))
    have lt := (X 0 om).2.1
    --> lt : gfrac B x k 0 b < 8192
    simp [lane] at l0 h0 h1 m; clear * - l l0 h0 h1 m lt
    --> l0 : g (w % 4294967296) < 524288
    --> h0 : ↑(g (w % 4294967296)) * ↑K ≤ F (bv (update u (arm f 0) (age (li M 0) (c 0))))
    --> h1 : ↑(g (w / 4294967296)) * ↑K ≤ F (bv (update u (arm f 0) (age (li M 0) (c 0 + 1))))
    --> m : (8192 - ↑(gfrac B x k 0 b)) * F (bv (update u (arm f 0) (age (li M 0) (c 0)))) + … ≤ 8192 * F (bv u)
    generalize share2 .. = s, g (w % W) = y, g (w / W) = z, gfrac B x k 0 b = q at *
    --> s y z q : ℕ;  l : s ≤ 8192;  lt : q < 8192;  l0 : y < 524288
    --> h0 : ↑y * ↑K ≤ F (bv (update u (arm f 0) (age (li M 0) (c 0))))
    --> h1 : ↑z * ↑K ≤ F (bv (update u (arm f 0) (age (li M 0) (c 0 + 1))))
    --> m : (8192 - ↑q) * … + ↑q * … ≤ 8192 * F (bv u)  ⊢ Part F K q s ((y + z * 4294967296) * s) u
    have : y * s ≤ 524287 * s := Nat.mul_le_mul_right _ om
    rw [Part, show (y + z * W) * s = z * s * W + y * s by ring, pack_div om, pack_mod om, blend, Nat.mod_eq_of_lt lt]
    --> ⊢ y * s ≤ 524287 * s ∧ ↑((y * s * (8192 - q) + z * s * q) * K) ≤ ↑s * 8192 * F (bv u)
    have p : (0 : ℝ) ≤ 8192 - q := sub_nonneg.2 (mod_cast lt.le)
    exact ⟨this, by push_cast [lt.le]; /-> ⊢ (↑y * ↑s * (8192 - ↑q) + ↑z * ↑s * ↑q) * ↑K ≤ ↑s * 8192 * F (bv u) -/ linear_combination (s : ℝ) * (m + (8192 - q) * h0 + (q : ℝ) * h1)⟩
  --> key : Part F K (gfrac B x k 0 b) 8192 ((let v := fun e => get (pair T (L 1) (r + L 0 + e * st M 1 + 1 * st M 2)) * (share2 (share2 8192 (gfrac B x k 2 b) 1) (gfrac B x k 1 b) e % 65536); v 1 + v 0) + let v := fun e => get (pair T (L 1) (r + L 0 + e * st M 1 + 0 * st M 2)) * (share2 (share2 8192 (gfrac B x k 2 b) 0) (gfrac B x k 1 b) e % 65536); v 1 + v 0) t
  refine le_real (key.2.trans (by norm_num)) (le_of_eq ?_)
  have lt (e) : fld B e < W := Nat.mod_lt _ om
  have := lt 17; have := lt 18
  --> this✝ : fld B 17 < 4294967296;  this : fld B 18 < 4294967296  ⊢ (long)
  have e (y) (h : y < 1000000000000) := Nat.mod_eq_of_lt h
  --> e : ∀ y < 1000000000000, y % 1000000000000 = y  ⊢ (long)
  simp (disch := omega) only [cube_eq, e, ← fld_eq, Nat.mod_eq_of_lt l, fun e => hL (b * 5 + e), C.strides]
  clear * - hb
  interval_cases b <;> simp only [gword_eq, Nat.reduceMul, Nat.reduceAdd, Nat.reduceSub, Nat.reduceDiv, Nat.reduceMod, Nat.reduceEqDiff, ↓reduceIte] <;> ring_nf

theorem other_slot (hf : f < NF) (he : e < NF) (h : arm e 9 = arm f 9) (hm : m < 9) :
    slot e (arm f m) < 9 ∧ arm e (slot e (arm f m)) = arm f m := by
  have N := next_ok he _ (next_ok hf m).arm_lt
  --> N : nextok e (FS e) (arm f m) (nxt e (arm f m))
  have := N.arm_slot; have := N.slot_lt; have := (next_ok hf m).slot_arm; have := (next_ok hf 9).slot_arm; /-> this✝² : arm e (slot e (arm f m)) = arm f m;  this✝¹ : slot e (arm f m) < 10;  this✝ : slot f (arm f m) = m;  this : slot f (arm f 9) = 9 -/ grind only

theorem root_front (ha : a < 10) (e : t a = 0) : Front 0 (FB (S0 a)) t :=
  have R := Ok.roots a ha
  ⟨R.lt, R.d, fun m _ _ => by rwa [show m = 9 from om, R.last]⟩

theorem root_div (ha : a < 10) (p) (hp : p < 16 := by omega) : (root a + p) / 16 = FS (FB (S0 a)) := by
  rw [root, pack_div hp, (Ok.roots a ha).fs]

theorem root_list (ha : a < 10) (hm : m < 9) : listok (li (root a) m) (arm (FB (S0 a)) m) :=
  have h := root_front (t := 0) ha rfl
  h.lst (h.group _ (root_div ha 0)).ls m

theorem src_list (hf : f < NF) (hm : m < 9) : listok (slist f m) (arm f m) := by
  have R := Ok.roots _ (next_ok hf 9).arm_lt
  --> R : rootok (arm f 9) (FB (S0 (arm f 9)))
  obtain ⟨l, e⟩ := other_slot hf R.lt R.last hm
  --> l : slot (FB (S0 (arm f 9))) (arm f m) < 9
  --> e : arm (FB (S0 (arm f 9))) (slot (FB (S0 (arm f 9))) (arm f m)) = arm f m
  simpa only [slist_eq, e] using root_list (next_ok hf 9).arm_lt l

theorem Front.frlist (h : Front d f t) (m) (l : d ≠ 0 ∧ m + d < 9 := by omega) : listok (li (frbox (FS f)) m) (arm f m) := by
  have := h.sd; rw [((Ok.fxs f h.lt).2.resolve_left om m om).1]; /-> this : SD (FS f) = d  ⊢ listok (slist f m) (arm f m) -/ exact src_list h.lt om

theorem fpair_ok (G : Good F) (H : SrcInv F) (h : Front d f t) (hb : b < 2) (o : ∀ m < 9 - d, On (slist f) f t m)
    (e : p + b * sview f 0 = lin (sview f) (ix (slist f) f t) (9 - d)) : Ln b (Gam F (arm f 9)) (fpair f p) t := by
  have ha := (next_ok h.lt 9).arm_lt
  --> ha : arm f 9 < 10
  have R := Ok.roots _ ha
  --> R : rootok (arm f 9) (FB (S0 (arm f 9)))
  have hd := h.dims
  --> hd : NH (FS f) + SZ (FS f) + d = 9 ∧ SZ (FS f) < 2 ∧ d < 7
  have X := (Ok.fxs f h.lt).1
  --> X : ∀ e < 14, fx f e = fxword f e
  simp only [fxword_eq, h.sd] at X
  --> X : ∀ e < 14, fx f e = if e < 12 then if 8 < 9 - d + e % 6 then 0 else if e < 6 then cell (slist f (9 - d + e % 6)) (9 - (9 - d + e % 6)) / 32 else sview f (9 - d + e % 6) else if e = 12 then sview f 0 else SB (arm f 9) + ∑ x ∈ range (d + 1), cell (slist f (9 - d + x)) (d - x) % 32 * sview f (9 - d + x)
  rw [fpair_eq]
  --> ⊢ Ln b (Gam F (arm f 9)) (nest lerp (fun y => src y + src (y + fx f 12) * 4294967296) (fun e => fx f e) (fun e => fx f (e + 6)) 6 (fx f 13 + p)) t
  refine nest_ok ((G.gam _).ln b) h.lt (slist f) (sview f) (9 - d) 10 (fun m => 9 - d ≤ m ∧ m < 9) (fun m s => ⟨om, src_list h.lt s.2⟩) (fun k hk => ?_) fun u q hq C => ?_
  --> k : ℕ;  hk : k < 6
  --> ⊢ fx f k ≠ 0 → (9 - d ≤ 9 - d + k ∧ 9 - d + k < 9) ∧ fx f k % 4294967296 = cl (slist f) f t (9 - d + k) / 32 % 4294967296 ∧ fx f (k + 6) = sview f (9 - d + k)
  · rw [X k om, X _ om, if_pos om, if_pos (c := k + 6 < 12) om]
    simp only [Nat.add_mod_right, Nat.mod_eq_of_lt hk]; split; /-> h✝ : 8 < 9 - d + k  ⊢ 0 ≠ 0 → (9 - d ≤ 9 - d + k ∧ 9 - d + k < 9) ∧ 0 % 4294967296 = … ∧ 0 = sview f (9 - d + k) -/ simp
    --> h✝ : ¬8 < 9 - d + k
    --> ⊢ cell (slist f (9 - d + k)) (9 - (9 - d + k)) / 32 ≠ 0 → (9 - d ≤ 9 - d + k ∧ 9 - d + k < 9) ∧ cell (slist f (9 - d + k)) (9 - (9 - d + k)) / 32 % 4294967296 = … ∧ (if k + 6 < 6 then cell (slist f (9 - d + k)) (9 - (9 - d + k)) / 32 else sview f (9 - d + k)) = sview f (9 - d + k)
    rw [if_neg om, cl, h.new _ om om]; /-> ⊢ … → (9 - d ≤ 9 - d + k ∧ 9 - d + k < 9) ∧ … = … % 4294967296 ∧ sview f (9 - d + k) = sview f (9 - d + k) -/ omega
  --> u : ℕ → ℕ;  q : ℕ
  --> hq : q + lin (sview f) (ix (slist f) f t) 10 = fx f 13 + p + lin (sview f) (ix (slist f) f u) 10
  --> C : Corner (slist f) f (fun m => 9 - d ≤ m ∧ m < 9) t u
  --> ⊢ Ln b (Gam F (arm f 9)) (src q + src (q + fx f 12) * 4294967296) u
  have v := H _ ha u (fun m l => by
    --> m : ℕ;  l : m < 9  ⊢ On (li (root (arm f 9))) (FB (S0 (arm f 9))) u m
    obtain ⟨l', e⟩ := other_slot R.lt h.lt R.last.symm l
    --> l' : slot f (arm (FB (S0 (arm f 9))) m) < 9
    --> e : arm f (slot f (arm (FB (S0 (arm f 9))) m)) = arm (FB (S0 (arm f 9))) m
    generalize slot .. = k at *
    --> k : ℕ;  l' : k < 9;  e : arm f k = arm (FB (S0 (arm f 9))) m
    have : On (slist f) f u k := if c : 9 - d ≤ k then C.pt k om else by rw [On, ix, cl, C.same k om om]; /-> c : ¬9 - d ≤ k  ⊢ t (arm f k) = age (slist f k) (cell (slist f k) (t (arm f k)) % 32) -/ exact o k om
    rwa [On, ix, cl, slist_eq, e, (next_ok R.lt m).slot_arm] at this) (by rw [C.same 9 om om, h.new 9 om om])
  --> v : ↑(src (SB (arm f 9) + lin (sst (arm f 9)) (ix (li (root (arm f 9))) (FB (S0 (arm f 9))) u) 10) * 4096) ≤ Gam F (arm f 9) (bv u)
  simp only [← lin_view h.lt R.lt, ← sview_eq, ← slist_eq] at v
  --> v : ↑(src (SB (arm f 9) + lin (fun m => sview f m) (ix (fun m => slist f m) f u) 10) * 4096) ≤ Gam F (arm f 9) (bv u)
  rw [X 13 om, if_neg om, if_neg om, sum_ext fun k hk => by rw [show d - k = t (arm f (9 - d + k)) by rw [h.new] <;> omega, ← cl, ← ix]] at hq
  --> hq : … = SB (arm f 9) + ∑ m ∈ range (d + 1), ix (slist f) f t (9 - d + m) * sview f (9 - d + m) + p + lin (sview f) (ix (slist f) f u) 10
  conv_lhs at hq => rw [lin, show 10 = 9 - d + (d + 1) from om, sum_range_add, ← lin]
  --> hq : q + (lin (sview f) (ix (slist f) f t) (9 - d) + ∑ x ∈ range (d + 1), ix (slist f) f t (9 - d + x) * sview f (9 - d + x)) = …
  rw [show SB _ + lin (sview f) (ix (slist f) f u) 10 = q + b * sview f 0 from om] at v
  --> v : ↑(src (q + b * sview f 0) * 4096) ≤ Gam F (arm f 9) (bv u)
  have := src_lt q; have := src_lt (q + sview f 0)
  --> this✝ : src q < 524288;  this : src (q + sview f 0) < 524288
  rw [X 12 om, if_neg om, if_pos rfl]
  --> ⊢ Ln b (Gam F (arm f 9)) (src q + src (q + sview f 0) * 4294967296) u
  exact ⟨⟨om, om⟩, le_real (v.trans (by simp)) (by interval_cases b <;> simp [lane] <;> omega)⟩

theorem fr_ok (G : Good F) (H : SrcInv F) (h : Front d f t) (d0 : d ≠ 0) (K : kind M (FS f) 1 1 o r) (e : frbox (FS f) = M)
    (hT : Has T o (frword R)) (hR : Recs R r flword zero fhword)
    (ht : ∀ m < 9 - d, On (li M) f t m ∧ hv (ix (li M) f t) m < rad M m)
    (hp : p = fld M 0 + ((f - FB (FS f)) * st M 9 + lin (st M) (hv (ix (li M) f t)) (9 - d))) :
    Ln (ix (li M) f t 0 % 2) (Gam F (arm f 9)) (T p) t := by
  have := h.dims; have hf := h.lt
  --> this : NH (FS f) + SZ (FS f) + d = 9 ∧ SZ (FS f) < 2 ∧ d < 7;  hf : f < 792100
  have X := (Ok.fxs f hf).2; rw [h.sd, e] at X; replace X := X.resolve_left d0
  --> X : ∀ m < 9 - d, li M m = slist f m ∧ SV (FS f * 10 + m) = sview f m
  obtain ⟨P, D⟩ := K.index hf (ht · · |>.2) rfl
  --> P : Pt f M ((f - FB (FS f)) * st M 9 + lin (st M) (hv (ix (li M) f t)) (9 - d))
  --> D : ∀ m < 9 - d, dig M ((f - FB (FS f)) * st M 9 + lin (st M) (hv (ix (li M) f t)) (9 - d)) m = hv (ix (li M) f t) m
  generalize _ + lin .. = x at *
  --> x : ℕ;  hp : p = fld M 0 + x;  P : Pt f M x;  D : ∀ m < 9 - d, dig M x m = hv (ix (li M) f t) m
  rw [hp, K.get hT P.hx, frword_eq, K.get_hi hR P.hx 0 om, K.get_lo hR (Nat.mod_lt _ (st_pos K.box 3)) 0 om, fhword_eq, flword_eq,
    P.hi.fr, pack_div om, pack_mod om, dep, K.sh, h.sd]
  --> ⊢ Ln (ix (li M) f t 0 % 2) (Gam F (arm f 9)) (fpair f (∑ m ∈ range 3, fterm M (x % st M 3) m + ∑ k ∈ range (6 - d), fterm M (x / st M 3 * st M 3) (3 + k))) t
  have I (m) (l : m < 9 - d) : ix (slist f) f t m = ix (li M) f t m := by rw [ix, cl, ← (X m l).1]; /-> ⊢ cell (li M m) (t (arm f m)) % 32 = ix (li M) f t m -/ rfl
  refine fpair_ok G H h om (fun m l => by rw [On, I m l, ← (X m l).1]; exact (ht m l).1) ?_
  --> ⊢ … + … + ix (li M) f t 0 % 2 * sview f 0 = lin (sview f) (ix (slist f) f t) (9 - d)
  rw [sum_ext fun m l => by rw [fterm, K.sh, dig_mod K.box x m 3, D m om, (X m om).2],
    sum_ext (n := 6 - d) fun m l => by rw [fterm, K.sh, dig_hi K.box x 3 (3 + m), D _ om, (X _ om).2], lin_congr I, lin,
    show 9 - d = 3 + (6 - d) from om, sum_range_add _ 3]
  --> ⊢ ∑ m ∈ range 3, (hv (ix (li M) f t) m * if m = 0 then 2 else 1) * sview f m + ∑ m ∈ range (6 - d), (hv (ix (li M) f t) (3 + m) * if 3 + m = 0 then 2 else 1) * sview f (3 + m) + ix (li M) f t 0 % 2 * sview f 0 = ∑ x ∈ range 3, ix (li M) f t x * sview f x + ∑ x ∈ range (6 - d), ix (li M) f t (3 + x) * sview f (3 + x)
  simp [sum_range_succ, hv]; /-> ⊢ ix (li M) f t 0 / 2 * 2 * sview f 0 + ix (li M) f t 1 * sview f 1 + ix (li M) f t 2 * sview f 2 + … + ix (li M) f t 0 % 2 * sview f 0 = ix (li M) f t 0 * sview f 0 + ix (li M) f t 1 * sview f 1 + ix (li M) f t 2 * sview f 2 + ∑ x ∈ range (6 - d), ix (li M) f t (3 + x) * sview f (3 + x) -/ linear_combination sview f 0 * Nat.div_add_mod (ix (li M) f t 0) 2

end Numerics
end
end

section -- U.Core

/-! The core. -/
noncomputable section
namespace Numerics
open Function Finset
variable {f l m : ℕ} {t C : ℕ → ℕ} {F : Fn}

def CoreInv (F : Fn) : Prop := ∀ {f t}, Front 6 f t → (∀ m < 3, On (li (BC + FS f)) f t m) →
  ∀ b < 2, ∀ τ, CoreOK F (arm f 9) b τ (CORE (CBASE f + lin (cst (FS f)) (ix (li (BC + FS f)) f t) 3) % P51) t

theorem Good.core (G : Good F) (h : m < 10) (b τ) : Closed lerp (CoreOK F m b τ) := (G.qd _ (prob_bel h)).pairs _ _ _ fun _ => rfl

theorem low_lt : m % W < W := om

theorem lin_cut (n) (h : ∀ m < 10, n ≤ m → C m = 0) (l : n ≤ 10 := by omega) : lin C t 10 = lin C t n :=
  (sum_subset (range_mono l) (by simp +contextual [h])).symm

/-- Node `l` of the core's front `f` has the ages `t`. -/
structure Cax (f l : ℕ) (t : ℕ → ℕ) : Prop extends Fits 6 f t where
  hl : l < st (BC + FS f) 3
  ages : ∀ m < 3, t (arm f m) = age (li (BC + FS f) m) (dig (BC + FS f) l m)

variable [Ok]

theorem Front.core (h : Front 6 f t) : coreok f (FS f) := (Ok.cores f h.lt).resolve_left (not_not.2 h.sd)

theorem Front.deep (h : Front 6 f t) : deepok (FS f) (BC + FS f) := (Ok.deeps _ (Ok.fronts f h.lt).lt).resolve_left (not_not.2 h.sd)

theorem Pt.bound (P : Pt f m l) : fld m 0 + l < P30 := by have := P.box.ok.data.fits; have := P.hx; /-> this✝ : fld m 0 % 64 = 0 ∧ fld m 0 + st m 10 < 1073741824;  this : l < st m 10 -/ omega

namespace Cax
variable (h : Cax f l t)
include h

theorem word (e) (he : e < 24) : cw f l e = cword (BC + FS f) l e := by
  have := h.deep.box.box.ok.grid.2.2.1; have := h.hl
  --> this✝ : fld (1932560 + FS f) 3 % 65536 = st (1932560 + FS f) 3;  this : l < st (1932560 + FS f) 3
  rw [cw_eq, h.core.words.2.2, Nat.mod_eq_of_lt om]
  --> ⊢ lo RC ((1932560 + FS f) * 22) 24 l e = cword (1932560 + FS f) l e
  exact h.deep.box.get_lo (ψ := zero) (χ := zero) (by simp [Recs, RC_eq, CRC_eq, crec_eq]) h.hl e he

theorem older (k) (hk : k < 4) : cage (BC + FS f) l k = t (arm f k) + 1 := by
  interval_cases k <;> simp [cage_eq, h.ages, h.new]

theorem gam_ok (G : Good F) (H : SrcInv F) : cgam f l ≤ Gam F (arm f 9) (bv t) := by
  have D := h.deep
  --> D : deepok (FS f) (1932560 + FS f)
  have e : frbox (FS f) = BG + FS f := by simp [frbox, h.sd]
  simp only [cgam_eq, h.core.words]
  --> ⊢ ↑(cube FC (fun v => v) (fun e => cw f l (e + 16)) ((1932560 + FS f) * 22) (fld (1912840 + FS f) 0 + (f - FB (FS f)) * st (1912840 + FS f) 9) 0 / 16384) ≤ Gam F (arm f 9) (bv t)
  refine cube_ok (x := l) (K := 4096) (g := (·)) (G.gam _) h.lt D.cube D.src.box two_pos
    (by simpa [lin_zero] using (D.src.index (c := 0) (n := 0) h.lt nofun rfl).1.bound) (fun e _ => ?_) (fun w => ?_) (fun m l => ⟨e ▸ h.frlist m, by rw [h.ages m l]⟩)
    (fun u h1 h2 => ?_) om
  --> e : ℕ;  x✝ : e < 0 * 5 + 7  ⊢ cw f l (e + 16) = gword (1932560 + FS f) l 1 e
  · rw [h.word _ om, cword_eq, if_neg om, if_pos om, Nat.add_sub_cancel]
  --> w : ℕ  ⊢ w = w % 4294967296 + w / 4294967296 * 4294967296 ∧ w % 4294967296 ≤ w
  · omega
  --> u : ℕ → ℕ
  --> h1 : ∀ m < 3, On (li (1912840 + FS f)) f u m ∧ hv (ix (li (1912840 + FS f)) f u) m < rad (1912840 + FS f) m
  --> h2 : ∀ m < 10, 3 ≤ m → u (arm f m) = t (arm f m)
  --> ⊢ Claim (fun x => x < 524288) (fun x => x * 4096) 1 (Gam F (arm f 9)) (lane (ix (li (1912840 + FS f)) f u 0 % 2) (FC (fld (1912840 + FS f) 0 + … + lin (st (1912840 + FS f)) (hv (ix (li (1912840 + FS f)) f u)) 3))) u
  obtain ⟨⟨_, _⟩, v⟩ := fr_ok (T := FC) (R := RG) G H (h.of fun m l _ => h2 m l om) om D.src e (by simp [Has, FC_eq, tiled_eq, CFC_eq])
    (by simp [Recs, RG_eq, frec_eq]) h1 (add_assoc ..)
  --> v : ↑((fun x => lane (ix (li (1912840 + FS f)) f u 0 % 2) x * 4096) (FC (fld (1912840 + FS f) 0 + (f - FB (FS f)) * st (1912840 + FS f) 9 + lin (st (1912840 + FS f)) (hv (ix (li (1912840 + FS f)) f u)) (9 - 6)))) ≤ ↑1 * Gam F (arm f 9) (bv u)
  --> left✝ : FC (fld (1912840 + FS f) 0 + (f - FB (FS f)) * st (1912840 + FS f) 9 + lin (st (1912840 + FS f)) (hv (ix (li (1912840 + FS f)) f u)) (9 - 6)) % 4294967296 < 524288
  --> right✝ : FC (fld (1912840 + FS f) 0 + (f - FB (FS f)) * st (1912840 + FS f) 9 + lin (st (1912840 + FS f)) (hv (ix (li (1912840 + FS f)) f u)) (9 - 6)) / 4294967296 < 524288
  exact ⟨by rw [lane]; split <;> assumption, v⟩

theorem act_ok (G : Good F) (H : CoreInv F) (hC : ∀ y, C y = CORE y ∨ C y = 0) (hm : m < 4) : cact C f l m ≤ Act F f t m := by
  have N := next_ok h.lt m
  --> N : nextok f (FS f) m (nxt f m)
  have E := h.next m; rw [show min (9 - m) (min (6 + 1) 6) = 6 from om] at E
  --> E : Fits 6 (nxt f m) (aged f m t)
  have K := h.core.kids m hm; have M := h.core.moves m hm
  --> K : ∀ k < 4, cf f m = CBASE (nxt f m) ∧ CLI (FS f) m k = clist f m k ∧ CST (FS f) m k = cview f m k
  --> M : ∀ k < 10, if k < 4 ∧ k ≠ m then slot (nxt f m) (arm f k) < 3 else 2 < slot (nxt f m) (arm f k)
  have c (k) (l' : k < 4) (ne : k ≠ m) : ccell (BC + FS f) l m k = cl (clist f m) f (aged f m t) k := by
    rw [ccell_eq, h.deep.box.sh, (K k l').2.1, h.older k l', cl, aged, update_slot h.lt m k, if_neg ne]
  have w (k) (l' : k < 4) : cw f l (m * 4 + k) = clink (BC + FS f) l m k := by rw [h.word _ om, cword_eq, if_pos om, pack_div l', pack_mod l']
  have Z (k) (l : k < 10) (l' : k = m ∨ 3 < k) : cview f m k = 0 := by have := M k l; rw [if_neg om] at this; /-> this : 2 < slot (nxt f m) (arm f k) -/ rw [cview_eq, cst_eq, if_pos this]
  have ex : (if m < 3 then cw f l (m * 5) % W else cf f 5) = xx (arm f m) (t (arm f m) + 1) := by
    split
    --> h✝ : m < 3  ⊢ cw f l (m * 5) % 4294967296 = xx (arm f m) (t (arm f m) + 1)
    · rw [show m * 5 = m * 4 + m from om, w m hm, clink_eq, if_neg om, if_pos rfl, h.deep.box.sh, h.sa m, h.older m hm,
        Nat.mod_eq_of_lt ((xx_ok N.arm_lt _ two_pos).1.trans om)]
    --> h✝ : ¬m < 3  ⊢ cf f 5 = xx (arm f m) (t (arm f m) + 1)
    · simp [show m = 3 from om, h.core.words, h.new]
  simp only [cact_eq, ex]
  generalize hu : nest _ _ _ _ _ _ = u
  --> u : ℕ
  --> hu : nest lerp (fun y => C y % 2251799813685248) (fun k => if k = m then 0 else cw f l (m * 4 + k)) (fun k => cw f l (m * 4 + k) / 4294967296) 3 (cf f m + cw f l (m * 4 + 3) % 4294967296) = u
  --> ⊢ ↑(u / 4294967296 * 8192 + u % 4294967296 * xx (arm f m) (t (arm f m) + 1) / 32) ≤ Act F f t m
  suffices CoreOK F (arm f m) 0 (t (arm f m) + 1) u (aged f m t) from le_scaled this.2 (by
    --> this : CoreOK F (arm f m) 0 (t (arm f m) + 1) u (aged f m t)
    --> ⊢ … * 34359738368 ≤ (fun w => w % 4294967296 * (1073741824 + xx (arm f m) (t (arm f m) + 1) * kk (arm f m) 0) + w / 4294967296 * 281474976710656 + 34359738368) u
    clear * -; simp only [kk, if_true, mul_add, ← mul_assoc]; /-> ⊢ … ≤ u % 4294967296 * 1073741824 + u % 4294967296 * xx (arm f m) (t (arm f m) + 1) * 1073741824 + u / 4294967296 * 281474976710656 + 34359738368 -/ omega)
  subst hu
  --> ⊢ CoreOK F (arm f m) 0 (t (arm f m) + 1) (nest lerp (fun y => C y % 2251799813685248) (fun k => if k = m then 0 else cw f l (m * 4 + k)) (fun k => cw f l (m * 4 + k) / 4294967296) 3 (cf f m + cw f l (m * 4 + 3) % 4294967296)) (aged f m t)
  refine nest_ok (G.core N.arm_lt ..) h.lt (clist f m) (cview f m) 0 4 (fun k => k < 4 ∧ k ≠ m) (fun k s => ⟨s.1, ?_⟩) (fun k hk => ?_) fun u q hq U => ?_
  --> k : ℕ;  s : k < 4 ∧ k ≠ m  ⊢ listok (clist f m k) (arm f k)
  · have := M k om; rw [if_pos s] at this
    --> this : slot (nxt f m) (arm f k) < 3
    simpa only [clist_eq, (next_ok N.lt _ (next_ok h.lt k).arm_lt).arm_slot] using E.lst E.deep.ls (slot (nxt f m) (arm f k))
  --> k : ℕ;  hk : k < 3
  --> ⊢ (if k = m then 0 else cw f l (m * 4 + k)) ≠ 0 → (0 + k < 4 ∧ 0 + k ≠ m) ∧ (if k = m then 0 else cw f l (m * 4 + k)) % 4294967296 = cl (clist f m) f (aged f m t) (0 + k) / 32 % 4294967296 ∧ cw f l (m * 4 + k) / 4294967296 = cview f m (0 + k)
  · split; /-> h✝ : k = m  ⊢ 0 ≠ 0 → (0 + k < 4 ∧ 0 + k ≠ m) ∧ 0 % 4294967296 = … ∧ … -/ simp
    --> h✝ : ¬k = m
    --> ⊢ cw f l (m * 4 + k) ≠ 0 → (0 + k < 4 ∧ 0 + k ≠ m) ∧ cw f l (m * 4 + k) % 4294967296 = … ∧ …
    have := (cell_mixes (E.lst E.deep.ls (slot (nxt f m) (arm f k)) (by have := M k om; rw [if_pos om] at this; omega)) (aged f m t (arm f k))).1.2.1
    --> this : cell (li (1932560 + FS (nxt f m)) (slot (nxt f m) (arm f k))) (aged f m t (arm f k)) / 32 < 8192
    rw [← clist_eq, ← cl] at this
    --> this : cl (clist f m) f (aged f m t) k / 32 < 8192
    rw [w k om, clink_eq, if_neg om, if_neg om, c k om om, h.deep.box.sh, (K k om).2.2, zero_add]; split <;> omega
  --> u : ℕ → ℕ;  q : ℕ
  --> hq : q + lin (cview f m) (ix (clist f m) f (aged f m t)) 4 = cf f m + cw f l (m * 4 + 3) % 4294967296 + lin (cview f m) (ix (clist f m) f u) 4
  --> U : Corner (clist f m) f (fun k => k < 4 ∧ k ≠ m) (aged f m t) u
  --> ⊢ CoreOK F (arm f m) 0 (t (arm f m) + 1) (C q % 2251799813685248) u
  have e : cw f l (m * 4 + 3) = lin (cview f m) (ix (clist f m) f (aged f m t)) 4 := by
    rw [w 3 om, clink_eq, if_pos rfl, h.deep.box.sh]
    --> ⊢ ∑ e ∈ range 4, ccell (1932560 + FS f) l m e % 32 * CST (FS f) m e = …
    refine sum_ext fun k l => ?_
    --> h : Cax f l✝ t;  c : ∀ k < 4, k ≠ m → ccell (1932560 + FS f) l✝ m k = cl (clist f m) f (aged f m t) k
    --> w : ∀ k < 4, cw f l✝ (m * 4 + k) = clink (1932560 + FS f) l✝ m k
    --> ex : (if m < 3 then cw f l✝ (m * 5) % 4294967296 else cf f 5) = xx (arm f m) (t (arm f m) + 1)
    --> hq : … = cf f m + cw f l✝ (m * 4 + 3) % 4294967296 + …;  k : ℕ;  l : k < 4
    --> ⊢ ccell (1932560 + FS f) l✝ m k % 32 * CST (FS f) m k = ix (clist f m) f (aged f m t) k * cview f m k
    by_cases e : k = m
    --> e : k = m
    · simp [K k l, Z k om om]
    --> e : ¬k = m
    · rw [c k l e, (K k l).2.2, ix]
  have v (u) : lin (cview f m) (ix (clist f m) f u) 4 = lin (cst (FS (nxt f m))) (ix (li (BC + FS (nxt f m))) (nxt f m) u) 3 := by
    rw [← lin_cut 4 fun k l _ => Z k l om, ← lin_cut 3 fun k _ _ => by rw [cst_eq, if_pos om]]
    --> ⊢ lin (cview f m) (ix (clist f m) f u) 10 = lin (cst (FS (nxt f m))) … 10
    simp only [← lin_view h.lt N.lt, ← cview_eq, ← clist_eq]
  have g := E.group (FS (nxt f m) * 16)
  --> g : groupok (FS (nxt f m) * 16) (FS (nxt f m)) 6
  have s := g.box.box.small (li (BC + FS (nxt f m))) (nxt f m) (aged f m t) 3
  --> s : lin (tst (FS (nxt f m) * 16)) (ix (li (1932560 + FS (nxt f m))) (nxt f m) (aged f m t)) 3 < 1073741824
  rw [show tst _ = cst (FS (nxt f m)) from funext fun _ => by simp [tst_eq, g.tg.2.resolve_left om, g.box.sh]] at s
  --> s : lin (cst (FS (nxt f m))) (ix (li (1932560 + FS (nxt f m))) (nxt f m) (aged f m t)) 3 < 1073741824
  rw [e, v, v, (K 0 om).1] at hq
  --> hq : q + lin (cst (FS (nxt f m))) (ix (li (1932560 + FS (nxt f m))) (nxt f m) (aged f m t)) 3 = CBASE (nxt f m) + lin (cst (FS (nxt f m))) (ix (li (1932560 + FS (nxt f m))) (nxt f m) (aged f m t)) 3 % 4294967296 + lin (cst (FS (nxt f m))) (ix (li (1932560 + FS (nxt f m))) (nxt f m) u) 3
  have X (k) (l : k < 10) : ∃ n < 10, arm f n = arm (nxt f m) k ∧ (k < 3 ↔ n < 4 ∧ n ≠ m) := by
    have A := next_ok h.lt _ (next_ok N.lt k).arm_lt
    --> A : nextok f (FS f) (arm (nxt f m) k) (nxt f (arm (nxt f m) k))
    have := M _ A.slot_lt; rw [A.arm_slot, (next_ok N.lt k).slot_arm] at this
    --> this : if slot f (arm (nxt f m) k) < 4 ∧ slot f (arm (nxt f m) k) ≠ m then k < 3 else 2 < k
    exact ⟨_, A.slot_lt, A.arm_slot, by split at this <;> omega⟩
  have := H (t := u) (E.of fun k l _ => by obtain ⟨n, l, e, _⟩ := X k l; exact e ▸ U.same n l om) (fun k l => by
    --> h : Cax f l✝ t;  c : ∀ k < 4, k ≠ m → ccell (1932560 + FS f) l✝ m k = cl (clist f m) f (aged f m t) k
    --> w : ∀ k < 4, cw f l✝ (m * 4 + k) = clink (1932560 + FS f) l✝ m k
    --> ex : (if m < 3 then cw f l✝ (m * 5) % 4294967296 else cf f 5) = xx (arm f m) (t (arm f m) + 1)
    --> e : cw f l✝ (m * 4 + 3) = lin (cview f m) (ix (clist f m) f (aged f m t)) 4;  k : ℕ;  l : k < 3
    --> ⊢ On (li (1932560 + FS (nxt f m))) (nxt f m) u k
    obtain ⟨n, -, e, _⟩ := X k om
    --> n : ℕ;  e : arm f n = arm (nxt f m) k;  right✝ : k < 3 ↔ n < 4 ∧ n ≠ m
    simpa only [On, ix, cl, clist_eq, e, (next_ok N.lt k).slot_arm] using U.pt n om) 0 om (t (arm f m) + 1)
  --> this : CoreOK F (arm (nxt f m) 9) 0 (t (arm f m) + 1) (CORE (CBASE (nxt f m) + lin (cst (FS (nxt f m))) (ix (li (1932560 + FS (nxt f m))) (nxt f m) u) 3) % 2251799813685248) u
  rw [N.last, show CBASE _ + lin _ _ 3 = q from om] at this
  --> this : CoreOK F (arm f m) 0 (t (arm f m) + 1) (CORE q % 2251799813685248) u
  obtain e | e := hC q <;> rw [e]
  --> e : C q = CORE q  ⊢ CoreOK F (arm f m) 0 (t (arm f m) + 1) (CORE q % 2251799813685248) u
  exacts [this, ⟨by simp [Small], le_real this.2 (by simp)⟩]

end Cax

theorem core_step {I : Fn → Prop} (S : Step I F) (hI : ∀ G, I G → Good G ∧ CoreInv G ∧ YInv G) (M : MInv F) (H : SrcInv F) :
    CoreInv F := by
  intro f t h o b hb τ
  --> f : ℕ;  t : ℕ → ℕ;  h : Front 6 f t;  o : ∀ m < 3, On (li (1932560 + FS f)) f t m;  b : ℕ;  hb : b < 2
  --> τ : ℕ
  --> ⊢ CoreOK F (arm f 9) b τ (CORE (CBASE f + lin (cst (FS f)) (ix (li (1932560 + FS f)) f t) 3) % 2251799813685248) t
  have D := h.deep
  --> D : deepok (FS f) (1932560 + FS f)
  have r (m) (l : m < 3) : ix (li (BC + FS f)) f t m < _ := (cell_lt (h.lst D.ls m) _).trans_le (D.full m l).1
  --> r : ∀ m < 3, ix (li (1932560 + FS f)) f t m < rad (1932560 + FS f) m
  obtain ⟨l, e⟩ := dig_lin D.box.box r
  --> l : lin (st (1932560 + FS f)) (ix (li (1932560 + FS f)) f t) 3 < st (1932560 + FS f) 3
  --> e : ∀ m < 3, dig (1932560 + FS f) (lin (st (1932560 + FS f)) (ix (li (1932560 + FS f)) f t) 3) m = ix (li (1932560 + FS f)) f t m
  have X : Cax f _ t := ⟨⟨h, fun m l => o m om ▸ (D.full m om).2 _ (Nat.mod_lt _ om)⟩, l, fun m l => e m l ▸ o m l⟩
  --> X : Cax f (lin (st (1932560 + FS f)) (ix (li (1932560 + FS f)) f t) 3) t
  have P := (h.core.pos _ (r 2 om)).all _ (dig_lin D.box.box fun m _ => r m om).1
  --> P : placed f (lin (st (1932560 + FS f)) (ix (li (1932560 + FS f)) f t) 2 + ix (li (1932560 + FS f)) f t 2 * st (1932560 + FS f) 2) (lin (st (1932560 + FS f)) (ix (li (1932560 + FS f)) f t) 2 + (ix (li (1932560 + FS f)) f t 2 * cst (FS f) 2 + CBASE f))
  generalize hp : CBASE f + _ = p
  --> p : ℕ;  hp : CBASE f + lin (cst (FS f)) (ix (li (1932560 + FS f)) f t) 3 = p
  --> ⊢ CoreOK F (arm f 9) b τ (CORE p % 2251799813685248) t
  rw [← lin_succ, show _ + (_ + CBASE f) = p by simp only [← hp, lin_succ, lin_zero, D.strides]; omega] at P
  --> P : placed f (lin (st (1932560 + FS f)) (ix (li (1932560 + FS f)) f t) (2 + 1)) p
  obtain ⟨C, hC, l⟩ : ∃ C : ℕ → ℕ, (∀ y, C y = CORE y ∨ C y = 0) ∧ let v := ccore C (crow p) (ccol p); CORE p % W ≤ v % W ∧ CORE p / W ≤ v / W := by
    rw [CORE_eq]; split
    --> h✝ : p < 75319296
    --> ⊢ ∃ C, (∀ (y : ℕ), C y = CORE y ∨ C y = 0) ∧ have v := ccore C (crow p) (ccol p); (have f := fun top => ccore (fun y => if y < p then CORE y else 0) (crow p) (ccol p); MT p) % 4294967296 ≤ v % 4294967296 ∧ (have f := fun top => ccore (fun y => if y < p then CORE y else 0) (crow p) (ccol p); MT p) / 4294967296 ≤ v / 4294967296
    · exact ⟨CORE, by simp, (Ok.cut p om).lo, (Ok.cut p om).hi⟩
    --> h✝ : ¬p < 75319296
    --> ⊢ ∃ C, (∀ (y : ℕ), C y = CORE y ∨ C y = 0) ∧ have v := ccore C (crow p) (ccol p); (have f := fun top => ccore (fun y => if y < p then CORE y else 0) (crow p) (ccol p); f (p - 1)) % 4294967296 ≤ v % 4294967296 ∧ (have f := fun top => ccore (fun y => if y < p then CORE y else 0) (crow p) (ccol p); f (p - 1)) / 4294967296 ≤ v / 4294967296
    · exact ⟨_, fun _ => ite_eq_or_eq .., le_rfl, le_rfl⟩
  rw [P.r, P.c, ccore_eq, h.core.words.2.2, (h.consts (D.box.index h.lt r rfl).1).1] at l
  --> l : let v := cfin (cbest C f (lin (st (1932560 + FS f)) (ix (li (1932560 + FS f)) f t) (2 + 1))) (dr (arm f 9) (cbest C f (lin (st (1932560 + FS f)) (ix (li (1932560 + FS f)) f t) (2 + 1))) (cgam f (lin (st (1932560 + FS f)) (ix (li (1932560 + FS f)) f t) (2 + 1)))); …
  refine cfin_ok M (next_ok h.lt 9).arm_lt (h.new 9 om om) (X.step S (by rw [cbest_eq]; exact low_lt.le) fun G hG m hm => ?_) (X.gam_ok M.good H) hb τ l
  --> G : Fn;  hG : I G;  m : ℕ;  hm : m < 10
  --> ⊢ ↑(cbest C f (lin (st (1932560 + FS f)) (ix (li (1932560 + FS f)) f t) (2 + 1))) ≤ Act G f t m
  obtain ⟨g, c, y⟩ := hI G hG
  --> g : Good G;  c : CoreInv G;  y : YInv G
  rw [cbest_eq]; refine le_real ?_ (Nat.mod_le ..)
  --> ⊢ ↑(min ((YF f + cw f … 23) * 128) (min (min (cact C f (lin (st (1932560 + FS f)) (ix (li (1932560 + FS f)) f t) (2 + 1)) 0) (cact C f (lin (st (1932560 + FS f)) (ix (li (1932560 + FS f)) f t) (2 + 1)) 1)) (min (cact C f (lin (st (1932560 + FS f)) (ix (li (1932560 + FS f)) f t) (2 + 1)) 2) (cact C f (lin (st (1932560 + FS f)) (ix (li (1932560 + FS f)) f t) (2 + 1)) 3)))) ≤ Act G f t m
  by_cases l : m < 4
  --> l : m < 4
  · exact le_real (X.act_ok g c hC l) (by interval_cases m <;> simp)
  --> l : ¬m < 4
  rw [X.word 23 om, cword_eq, if_neg om, if_neg om, sum_ext fun m hm => by rw [X.older m om, D.box.sh, h.sa m]]
  --> ⊢ ↑(min ((YF f + SIG 6 * ∑ m ∈ range 3, yy (arm f m) (t (arm f m) + 1)) * 128) …) ≤ Act G f t m
  exact le_real (X.again y hm om om) (min_le_of_left_le (by simp))

end Numerics
end
end

section -- U.Tabs

/-! The tables of a run, and the parts of a node that are interpolated. -/
noncomputable section
namespace Numerics
open Function Finset
variable {j z d f B s x b n : ℕ} {t : ℕ → ℕ} {F : Fn}

def Tab (j s z d : ℕ) : ℕ → ℕ := if z = 0 then [A1, A2, A3, A4, A5].getD (d - 1) A6 j else [B1, B2, B3, B4, B5].getD (d - 1) B6 j s

def ETab (j s z d : ℕ) : ℕ → ℕ := if z = 0 then [EA1, EA2, EA3, EA4, EA5].getD (d - 1) EA6 j else [EB1, EB2, EB3, EB4, EB5].getD (d - 1) EB6 j s

def Eit (j s z d : ℕ) := either (Tab j s z d) (ETab j s z d) (span 0 (j * 14 + (z * 7 + d)) 1 * 64 - 1)

def Row (j s z : ℕ) : ℕ → ℕ := if z = 0 then AROW j else BROW j s

theorem recs (j) : Recs (RU j) (CO 1 (j * 14)) ulword uzword uhword ∧
    Recs (RW j) (CO 3 (j * 14)) wlword zlink (fun g x e => hlink g x (e / 6 + 1) (e % 6)) ∧
    Recs (RE j) (CO 5 (j * 14)) (llink · · 0) zero (hlink · · 0) ∧ Recs (RF j) (CO 7 (j * 14)) flword zero fhword ∧
    Has (FR j) (CO 6 (j * 14)) (frword (RF j)) := by
  locals [Recs, Has, tiled_eq, urec_eq, wrec_eq, erec_eq, frec_eq]

theorem has (j) (h : z = 0 ∧ s = 0 ∨ z = 1) : Has (Row j s z) (CO 2 (j * 14 + z * 7)) (rowword z (RW j) (FR j) s) ∧
    Has (Tab j s z 6) (CO 0 (j * 14 + (z * 7 + 6))) (deepword z (RU j) s) := by
  obtain h | h := h <;> locals [h, Has, tiled_eq, Row, Tab]

theorem has_mid (j) (h : z = 0 ∧ s = 0 ∨ z = 1) (d) (h0 : 0 < d := by omega) (h6 : d < 6 := by omega) :
    Has (Tab j s z d) (CO 0 (j * 14 + (z * 7 + d))) (bell z d (RU j) (Row j s z) (Eit j s z (d + 1)) (Eit j 0 0 (d + 1)) s) ∧
    Has (ETab j s z d) (CO 4 (j * 14 + (z * 7 + d))) (expand (9 - d - z) (RE j) (Tab j s z d)) := by
  obtain h | h := h <;> interval_cases d <;> locals [h, Has, tiled_eq, Row, Tab, ETab, Eit]

def NodeInv (F : Fn) : Prop := ∀ {d f B s x b t}, At d f B s x (b + 1) t → B / 16 = FS f → b < 2 → d ≠ 0 →
  NodeOK F (arm f 9) b (lane b (Tab (SJ (FS f)) s (SZ (FS f)) d (fld B 0 + x))) t

theorem Claim.mod {φ} (h : Claim Small φ n F x t) : Claim Small φ n F (x % P51) t := by
  rwa [Nat.mod_eq_of_lt (by have := h.1.2; /-> this : x / 4294967296 < 524288  ⊢ x < 2251799813685248 -/ omega)]

variable [Ok]

theorem Front.slices (h : Front d f t) (hs : s < slices (FS f)) : (SZ (FS f) = 0 ∧ s = 0 ∨ SZ (FS f) = 1) ∧ SJ (FS f) < 10 ∧ s < NZ (SJ (FS f)) := by
  have := h.shape.z; have := h.shape.j; have := h.shape.pos; have := (Ok.fronts f h.lt).lt
  --> this✝² : SZ (FS f) < 2;  this✝¹ : SJ (FS f) = FS f / 1972;  this✝ : 0 < NO d ∧ 0 < NZ (SJ (FS f))
  --> this : FS f < 19720
  rw [slices_eq] at hs; /-> hs : s < SZ (FS f) * (NZ (SJ (FS f)) - 1) + 1 -/ interval_cases SZ (FS f) <;> omega

theorem row_ok {R M} (G : Good F) (H : SrcInv F) (h : Front d f t) (K : midok B (FS f) R M) (e : frbox (FS f) = M) (P : Pt f R x)
    (hs : s < slices (FS f)) (hb : b < 2 ∧ d ≠ 0 ∧ d < 6 ∧ dep B = d) (h0 : ∀ m < 3, On (li M) f t m ∧ dig R x m = hv (ix (li M) f t) m)
    (h1 : ∀ m, m + d < 9 → 3 ≤ m → nage R s x m + (b + 1) = t (arm f m)) :
    ∃ w, rowlane (SZ (FS f)) (RW (SJ (FS f))) (FR (SJ (FS f))) s (R * 22) (x / st R 3) (x % st R 3) b = both (w / 8) 65536 ∧
      Ln (ix (li M) f t 0 % 2) (Gam F (arm f 9)) w t := by
  obtain ⟨-, r, -, rf, fr⟩ := recs (SJ (FS f))
  --> r : Recs (RW (SJ (FS f))) (CO 3 (SJ (FS f) * 14)) wlword zlink fun g x e => hlink g x (e / 6 + 1) (e % 6)
  --> rf : Recs (RF (SJ (FS f))) (CO 7 (SJ (FS f) * 14)) flword zero fhword
  --> fr : Has (FR (SJ (FS f))) (CO 6 (SJ (FS f) * 14)) (frword (RF (SJ (FS f))))
  have := h.dims; have T := tst_st K.tg.1 K.tg.2
  --> this : NH (FS f) + SZ (FS f) + d = 9 ∧ SZ (FS f) < 2 ∧ d < 7;  T : tst R = st M
  have c (m) (l : m + d < 9) (l' : 3 ≤ m) : tcell R s x (b + 1) m = cl (li M) f t m := by rw [tcell_eq, h1 m l l', K.tg.1, cl]
  have rc (m) (l : m + d < 9) (l' : 3 ≤ m) : reach (cl (li M) f t m) ≤ rad M m := by
    have S := K.slots m om
    --> S : rowok B R M m
    rw [cl, ← h1 m l l', nage, (S.same.resolve_left om).1, ← age_mod]; /-> ⊢ reach (cell (li M m) (age (li B m) ((if m < nh R then dig R x m else s) % 32) + (b + 1))) ≤ rad M m -/ exact (S.cells.resolve_left om).resolve_left om b om _ om
  obtain ⟨e0, e1⟩ := P.highs h om c
  --> e0 : lin (tst R) (ix (li M) f t) (min 3 (NH (FS f))) + hlink R (x / st R 3 * st R 3) (b + 1) 0 % 4294967296 = (if 1932560 ≤ TG R then CBASE f else fld (TG R) 0 + (f - FB (FS f)) * st (TG R) 9) + lin (tst R) (ix (li M) f t) (NH (FS f))
  --> e1 : ∀ (m : ℕ), hlink R (x / st R 3 * st R 3) (b + 1) (m + 1) = if 3 + m < NH (FS f) then cl (li M) f t (3 + m) / 32 else 0
  refine ⟨_, rowlane_eq .., nest_ok ((G.gam _).ln _) h.lt (li M) (tst R) 3 (9 - d) (fun m => 3 ≤ m ∧ m < NH (FS f))
    (fun m _ => ⟨om, e ▸ h.frlist m⟩) (fun m l => ?_) fun u q hq U => nest_ok ((G.gam _).ln _) h.lt (li M) (tst R) (NH (FS f)) (9 - d)
    (fun m => NH (FS f) ≤ m ∧ m < 9 - d) (fun m _ => ⟨om, e ▸ h.frlist m⟩) (fun m l _ => ?_) fun v p hp V => ?_⟩
  --> m : ℕ;  l : m < 5 - SZ (FS f)
  --> ⊢ hi (RW (SJ (FS f))) (R * 22) 12 (x / st R 3) (b * 6 + (m + 1)) ≠ 0 → (3 ≤ 3 + m ∧ 3 + m < NH (FS f)) ∧ hi (RW (SJ (FS f))) (R * 22) 12 (x / st R 3) (b * 6 + (m + 1)) % 4294967296 = cl (li M) f t (3 + m) / 32 % 4294967296 ∧ fp (R * 22) (3 + m + 8) = tst R (3 + m)
  · rw [K.row.get_hi r P.hx _ om, pack_div om, pack_mod om, e1]; split
    --> h✝ : 3 + m < NH (FS f)
    --> ⊢ cl (li M) f t (3 + m) / 32 ≠ 0 → (3 ≤ 3 + m ∧ 3 + m < NH (FS f)) ∧ … = cl (li M) f t (3 + m) / 32 % 4294967296 ∧ …
    exacts [fun _ => ⟨om, rfl, P.box.ok.links _ om⟩, om]
  --> u : ℕ → ℕ;  q : ℕ
  --> hq : q + lin (tst R) (ix (li M) f t) (9 - d) = (lo (RW (SJ (FS f))) (R * 22) 1 (x % st R 3) 0 % 4294967296 + hi (RW (SJ (FS f))) (R * 22) 12 (x / st R 3) (b * 6) % 4294967296 + if SZ (FS f) = 0 then 0 else zs (RW (SJ (FS f))) (R * 22) s (b * 2) % 4294967296) + lin (tst R) (ix (li M) f u) (9 - d)
  --> U : Corner (li M) f (fun m => 3 ≤ m ∧ m < NH (FS f)) t u;  m : ℕ;  l : m < SZ (FS f)
  --> x✝ : zs (RW (SJ (FS f))) (R * 22) s (b * 2 + 1) ≠ 0
  --> ⊢ (NH (FS f) ≤ NH (FS f) + m ∧ NH (FS f) + m < 9 - d) ∧ zs (RW (SJ (FS f))) (R * 22) s (b * 2 + 1) % 4294967296 = cl (li M) f u (NH (FS f) + m) / 32 % 4294967296 ∧ fp (R * 22) 16 = tst R (NH (FS f) + m)
  · obtain rfl : m = 0 := om
    --> ⊢ (NH (FS f) ≤ NH (FS f) + 0 ∧ NH (FS f) + 0 < 9 - d) ∧ … = cl (li M) f u (NH (FS f) + 0) / 32 % 4294967296 ∧ fp (R * 22) 16 = tst R (NH (FS f) + 0)
    rw [K.row.get_z r hs _ om, (P.slice h om fun _ => c _ om om).2 om]; rw [cl, ← U.same _ om om]; /-> ⊢ … ∧ cell (li M (NH (FS f))) (u (arm f (NH (FS f)))) / 32 % 4294967296 = … ∧ … -/ exact ⟨om, rfl, P.sh ▸ P.box.ok.z⟩
  --> u : ℕ → ℕ;  q : ℕ
  --> hq : q + lin (tst R) (ix (li M) f t) (9 - d) = (lo (RW (SJ (FS f))) (R * 22) 1 (x % st R 3) 0 % 4294967296 + hi (RW (SJ (FS f))) (R * 22) 12 (x / st R 3) (b * 6) % 4294967296 + if SZ (FS f) = 0 then 0 else zs (RW (SJ (FS f))) (R * 22) s (b * 2) % 4294967296) + lin (tst R) (ix (li M) f u) (9 - d)
  --> U : Corner (li M) f (fun m => 3 ≤ m ∧ m < NH (FS f)) t u;  v : ℕ → ℕ;  p : ℕ
  --> hp : p + lin (tst R) (ix (li M) f u) (9 - d) = q + lin (tst R) (ix (li M) f v) (9 - d)
  --> V : Corner (li M) f (fun m => NH (FS f) ≤ m ∧ m < 9 - d) u v
  --> ⊢ Ln (ix (li M) f t 0 % 2) (Gam F (arm f 9)) (FR (SJ (FS f)) p % 2251799813685248) v
  have S (m) (l : m < 10) (l' : m < 3 ∨ 9 ≤ m + d) := (V.same m l om).trans (U.same m l om)
  --> S : ∀ m < 10, m < 3 ∨ 9 ≤ m + d → v (arm f m) = t (arm f m)
  have I : ix (li M) f v 0 = ix (li M) f t 0 := by simp [ix, cl, S]
  refine Claim.mod <| I ▸ fr_ok G H (h.of fun m l _ => S m l om) om K.src e fr rf (fun m l => ?_) ?_
  --> m : ℕ;  l : m < 9 - d  ⊢ On (li M) f v m ∧ hv (ix (li M) f v) m < rad M m
  · by_cases l : m < 3
    --> l : m < 3
    · have := dig_lt P.box x m; rw [(h0 m l).2] at this
      --> this : hv (ix (li M) f t) m < rad R m
      simpa only [On, hv, ix, cl, S m om om] using And.intro (h0 m l).1 (this.trans_le ((K.slots m om).low.resolve_left om).2)
    --> l : ¬m < 3
    rw [hv, if_neg om]; refine And.imp_right (lt_of_lt_of_le · (rc m om om)) ?_
    --> ⊢ On (li M) f v m ∧ ix (li M) f v m < reach (cl (li M) f t m)
    by_cases l : m < NH (FS f)
    --> l : m < NH (FS f)
    · simpa only [On, ix, cl, V.same m om om] using And.intro (U.pt m om) (U.lt m om)
    --> l : ¬m < NH (FS f)
    · simpa only [cl, U.same m om om] using And.intro (V.pt m om) (V.lt m om)
  --> ⊢ p = fld M 0 + ((f - FB (FS f)) * st M 9 + lin (st M) (hv (ix (li M) f v)) (9 - d))
  rw [K.row.get_hi r P.hx _ om, K.row.get_z r hs _ om, K.row.get_lo r (Nat.mod_lt _ (st_pos P.box 3)) _ om, wlword_eq,
    sum_ext fun m l => by rw [dig_mod P.box x m 3, (h0 m l).2], ← lin, K.tg.1, Nat.mul_div_cancel _ om, Nat.mul_mod_left] at hq
  --> hq : … = (lin (st M) (hv (ix (li M) f t)) 3 % 4294967296 + hlink R (x / st R 3 * st R 3) (b + 1) 0 % 4294967296 + if SZ (FS f) = 0 then 0 else zlink R s (b * 2) % 4294967296) + lin (tst R) (ix (li M) f u) (9 - d)
  have e2 := (P.slice h om fun _ => c _ om om).1
  --> e2 : (lin (tst R) (ix (li M) f t) (NH (FS f)) + if SZ (FS f) = 0 then 0 else zlink R s (b * 2) % 4294967296) = lin (tst R) (ix (li M) f t) (9 - d)
  have e3 := lin_hv (st M) (ix (li M) f t) 3; have e4 := lin_hv (st M) (ix (li M) f v) (9 - d)
  --> e3 : lin (st M) (hv (ix (li M) f t)) 3 + ix (li M) f t 0 * st M 0 = lin (st M) (ix (li M) f t) 3 + ix (li M) f t 0 / 2 * st M 0
  --> e4 : lin (st M) (hv (ix (li M) f v)) (9 - d) + ix (li M) f v 0 * st M 0 = lin (st M) (ix (li M) f v) (9 - d) + ix (li M) f v 0 / 2 * st M 0
  have e5 := P.box.small (li M) f t 3
  --> e5 : lin (tst R) (ix (li M) f t) 3 < 1073741824
  rw [K.tg.1, if_neg K.tg.2.not_ge, min_eq_left om] at e0
  --> e0 : lin (tst R) (ix (li M) f t) 3 + … = fld M 0 + (f - FB (FS f)) * st M 9 + …
  simp only [T, st_zero K.src.box] at e0 e2 e3 e4 e5 hp hq; omega

namespace At
variable (A : At d f B s x (b + 1) t) (G : Good F) (hb : b < 2)
include A G hb

theorem words (e : B / 16 = FS f) : let R := RU (SJ (FS f))
    (∀ e < if d % 6 = 0 then 8 else 16, lo R (B * 22) (if d % 6 = 0 then 8 else 16) (x % st B 3) e = ulword B (x % st B 3) e) ∧
    (∀ e < 4, zs R (B * 22) s e = uzword B s e) ∧ ∀ e < HW B, hi R (B * 22) (HW B) (x / st B 3) e = uhword B (x / st B 3 * st B 3) e :=
  have K := (A.group B).box
  ⟨K.get_lo (recs _).1 (Nat.mod_lt _ (st_pos A.box 3)), K.get_z (recs _).1 A.hs, K.hw ▸ K.get_hi (recs _).1 A.hx⟩

theorem gam_ok (e : B / 16 = FS f) (H : SrcInv F) (hd : d ≠ 0 ∧ d < 6) :
    (cube (Row (SJ (FS f)) s (SZ (FS f))) (fun w => both (if b = 0 then w else w / 65536) 65536) (fun e => ul d (RU (SJ (FS f))) (B * 22) (x % st B 3) (e + 4))
      (B * 22) (uh d (RU (SJ (FS f))) (B * 22) (x / st B 3) (10 - d)) b / 2048 : ℕ) ≤ Gam F (arm f 9) (bv t) := by
  have K := (A.group B).mid.resolve_left om
  --> K : midok B (FS f) (315520 + B) (1893120 + FS f)
  obtain ⟨w0, -, w1⟩ := A.words G hb e
  --> w0 : ∀ e < if d % 6 = 0 then 8 else 16, lo (RU (SJ (FS f))) (B * 22) (if d % 6 = 0 then 8 else 16) (x % st B 3) e = ulword B (x % st B 3) e
  --> w1 : ∀ e < HW B, hi (RU (SJ (FS f))) (B * 22) (HW B) (x / st B 3) e = uhword B (x / st B 3 * st B 3) e
  have dp : dep B = d := by rw [dep, A.sh, A.sd]
  rw [(A.group B).box.hw, if_neg om, if_neg om] at w1; rw [if_neg om] at w0
  --> w0 : ∀ e < 16, lo (RU (SJ (FS f))) (B * 22) 16 (x % st B 3) e = ulword B (x % st B 3) e
  --> w1 : ∀ e < 11 - d, hi (RU (SJ (FS f))) (B * 22) (11 - d) (x / st B 3) e = uhword B (x / st B 3 * st B 3) e
  rw [uh_eq, if_neg om, w1 _ om, uhword_eq, if_neg om, if_neg om, if_neg om, Nat.mul_div_cancel _ (st_pos A.box 3)]
  --> ⊢ ↑(cube (Row (SJ (FS f)) s (SZ (FS f))) … … (B * 22) (fld (315520 + B) 0 + x / st B 3 * st (315520 + B) 3) b / 2048) ≤ Gam F (arm f 9) (bv t)
  have fb : frbox (FS f) = BF + FS f := by rw [frbox, A.sd, if_neg om]
  generalize NG + B = R, BF + FS f = M at *
  --> R M : ℕ;  K : midok B (FS f) R M;  fb : frbox (FS f) = M
  --> ⊢ ↑(cube (Row (SJ (FS f)) s (SZ (FS f))) … … (B * 22) (fld R 0 + x / st B 3 * st R 3) b / 2048) ≤ Gam F (arm f 9) (bv t)
  have L := K.row.box
  --> L : Live R
  have S (m l l') := (K.slots m l).same.resolve_left (not_lt.2 l')
  --> S : ∀ m < 10, 3 ≤ m → li R m = li B m ∧ rad R m = rad B m
  have E (m) (l : m < 3) := ((K.slots m om).low.resolve_left om).1
  --> E : ∀ m < 3, li R m = li M m
  have D (y) (l : y < st R 3) := div_same A.box L (S · · · |>.2) (pack_div (q := x / st B 3) l)
  --> D : ∀ y < st R 3, ∀ (m : ℕ), 3 ≤ m → m ≤ 10 → (x / st B 3 * st R 3 + y) / st R m = x / st B m
  have P (y l) : Pt f R (x / st B 3 * st R 3 + y) := ⟨L, K.row.sh, Nat.lt_of_div_eq_zero (st_pos L 10) (by rw [D y l 10 om om, Nat.div_eq_of_lt A.hx]),
    (D y l 9 om om).trans A.ord, by rw [front, D y l 9 om om, K.row.sh, ← A.sh, ← front, A.fr]⟩
  refine cube_ok (x := x % st B 3) (K := 32768) (g := fun w => (if b = 0 then w else w / 65536) % 65536) (G.gam _) A.lt K.cube L hb
    (P 0 (st_pos L 3)).bound (fun e _ => ?_) (fun w => ?_) (fun m l => ⟨E m l ▸ fb ▸ A.frlist m, ?_⟩) (fun u h1 h2 => ?_) om
  --> e : ℕ;  x✝ : e < b * 5 + 7
  --> ⊢ ul d (RU (SJ (FS f))) (B * 22) (x % st B 3) (e + 4) = gword B (x % st B 3) 2 e
  · rw [ul_eq, if_neg om, w0 _ om, ulword_eq]; /-> ⊢ (if dep B = 6 then llink B (x % st B 3) ((e + 4) / 4 + 1) ((e + 4) % 4) else if e + 4 = 0 then yword B 0 (x % st B 3) 0 3 0 else if e + 4 < 4 then lact B (x % st B 3) (e + 4 - 1) else if dep B = 0 then llink B (x % st B 3) 2 (e + 4 - 4) else gword B (x % st B 3) 2 (e + 4 - 4)) = gword B (x % st B 3) 2 e -/ simp [dp, hd.1, hd.2.ne]
  --> w : ℕ
  --> ⊢ … = (if b = 0 then w % 4294967296 else w % 4294967296 / 65536) % 65536 + (if b = 0 then w / 4294967296 else w / 4294967296 / 65536) % 65536 * 4294967296 ∧ (if b = 0 then w % 4294967296 else w % 4294967296 / 65536) % 65536 ≤ (if b = 0 then w else w / 65536) % 65536
  · clear * -; rw [both]; /-> ⊢ … + (if b = 0 then w else w / 65536) / 4294967296 % 65536 * 4294967296 = (if b = 0 then w % 4294967296 else w % 4294967296 / 65536) % 65536 + (if b = 0 then w / 4294967296 else w / 4294967296 / 65536) % 65536 * 4294967296 ∧ (if b = 0 then w % 4294967296 else w % 4294967296 / 65536) % 65536 ≤ (if b = 0 then w else w / 65536) % 65536 -/ split <;> omega
  --> m : ℕ;  l : m < 3  ⊢ t (arm f m) + 1 = age (li B m) (dig B (x % st B 3) m) + 2 + b
  · have := A.dims; rw [← A.ages m om, nage, nh, A.sh, if_pos om, dig_mod A.box x m 3]; /-> this : NH (FS f) + SZ (FS f) + d = 9 ∧ SZ (FS f) < 2 ∧ d < 7  ⊢ age (li B m) (dig B x m) + (b + 1) + 1 = age (li B m) (dig B x m) + 2 + b -/ omega
  --> u : ℕ → ℕ;  h1 : ∀ m < 3, On (li R) f u m ∧ hv (ix (li R) f u) m < rad R m
  --> h2 : ∀ m < 10, 3 ≤ m → u (arm f m) = t (arm f m)
  --> ⊢ Claim (fun x => x < 524288) (fun x => x * 32768) 1 (Gam F (arm f 9)) ((if b = 0 then lane (ix (li R) f u 0 % 2) (Row (SJ (FS f)) s (SZ (FS f)) (fld R 0 + x / st B 3 * st R 3 + lin (st R) (hv (ix (li R) f u)) 3)) else lane (ix (li R) f u 0 % 2) (Row (SJ (FS f)) s (SZ (FS f)) (fld R 0 + x / st B 3 * st R 3 + lin (st R) (hv (ix (li R) f u)) 3)) / 65536) % 65536) u
  obtain ⟨l, dg⟩ := dig_lin L (h1 · · |>.2)
  --> l : lin (st R) (hv (ix (li R) f u)) 3 < st R 3
  --> dg : ∀ m < 3, dig R (lin (st R) (hv (ix (li R) f u)) 3) m = hv (ix (li R) f u) m
  obtain ⟨w, e, ⟨_, _⟩, h⟩ := row_ok (b := b) G H (A.of fun m l _ => h2 m l om) K fb (P _ l) A.hs om
    (fun m l => by rw [dig_add L _ _ m 3, dg m l]; /-> m : ℕ;  l : m < 3  ⊢ On (li M) f u m ∧ hv (ix (li R) f u) m = hv (ix (li M) f u) m -/ simpa only [On, hv, ix, cl, E m l, and_true] using (h1 m l).1)
    fun m l' h => by simp only [h2 m om h, ← A.ages m l', nage, dig, nh, A.sh, K.row.sh, D _ l m h om, S m om h]
  --> w : ℕ
  --> e : rowlane (SZ (FS f)) (RW (SJ (FS f))) (FR (SJ (FS f))) s (R * 22) ((x / st B 3 * st R 3 + lin (st R) (hv (ix (li R) f u)) 3) / st R 3) ((x / st B 3 * st R 3 + lin (st R) (hv (ix (li R) f u)) 3) % st R 3) b = both (w / 8) 65536
  --> h : ↑((fun x => lane (ix (li M) f u 0 % 2) x * 4096) w) ≤ ↑1 * Gam F (arm f 9) (bv u)
  --> left✝ : w % 4294967296 < 524288;  right✝ : w / 4294967296 < 524288
  rw [add_assoc, K.row.get (has _ (A.slices A.hs).1).1 (P _ l).hx, rowword_eq]
  rw [ix, cl, ← E 0 om, ← cl, ← ix] at h
  --> h : ↑((fun x => lane (ix (li R) f u 0 % 2) x * 4096) w) ≤ ↑1 * Gam F (arm f 9) (bv u)  ⊢ (long)
  generalize hr : rowlane _ _ _ _ _ _ _ = r at e ⊢
  --> r : ℕ → ℕ
  --> hr : rowlane (SZ (FS f)) (RW (SJ (FS f))) (FR (SJ (FS f))) s (R * 22) ((x / st B 3 * st R 3 + lin (st R) (hv (ix (li R) f u)) 3) / st R 3) ((x / st B 3 * st R 3 + lin (st R) (hv (ix (li R) f u)) 3) % st R 3) = r
  --> e : r b = both (w / 8) 65536
  --> ⊢ Claim (fun x => x < 524288) (fun x => x * 32768) 1 (Gam F (arm f 9)) ((if b = 0 then lane (ix (li R) f u 0 % 2) (r 0 + r 1 * 65536) else lane (ix (li R) f u 0 % 2) (r 0 + r 1 * 65536) / 65536) % 65536) u
  have v (b) : ∃ x < 65536, ∃ y < 65536, r b = x + y * W := ⟨_, Nat.mod_lt _ om, _, Nat.mod_lt _ om, hr ▸ rowlane_eq ..⟩
  refine ⟨by dsimp only; omega, le_real h ?_⟩
  --> ⊢ (fun x => x * 32768) … ≤ (fun x => lane (ix (li R) f u 0 % 2) x * 4096) w
  obtain ⟨_, _, _, _, e0⟩ := v 0; obtain ⟨_, _, _, _, e1⟩ := v 1
  --> left✝³ : w✝³ < 65536;  left✝² : w✝² < 65536;  e0 : r 0 = w✝³ + w✝² * 4294967296;  left✝¹ : w✝¹ < 65536
  --> left✝ : w✝ < 65536;  e1 : r 1 = w✝¹ + w✝ * 4294967296
  generalize ix .. % 2 = c; clear h v hr l; rw [both] at e
  --> e : r b = w / 8 % 65536 + w / 8 / 4294967296 % 65536 * 4294967296;  c : ℕ
  --> ⊢ (fun x => x * 32768) ((if b = 0 then lane c (r 0 + r 1 * 65536) else lane c (r 0 + r 1 * 65536) / 65536) % 65536) ≤ (fun x => lane c x * 4096) w
  interval_cases b <;> by_cases c = 0 <;> simp only [lane, *, ↓reduceIte, one_ne_zero] <;> omega

theorem deep_ok (e : B / 16 = FS f) (H : CoreInv F) (hd : d = 6) :
    NodeOK F (arm f 9) b (deeplane (SZ (FS f)) (RU (SJ (FS f))) s (B * 22) (x / st B 3) (x % st B 3) b) t := fun τ => by
  --> ⊢ ↑(deeplane (SZ (FS f)) (RU (SJ (FS f))) s (B * 22) (x / st B 3) (x % st B 3) b + deeplane (SZ (FS f)) (RU (SJ (FS f))) s (B * 22) (x / st B 3) (x % st B 3) b % 16384 * xx (arm f 9) τ + 1) ≤ Qd F (arm f 9) (bel (arm f 9) (τ + b)) (bv t)
  subst d
  --> A : At 6 f B s x (b + 1) t
  have ha := (next_ok A.lt 9).arm_lt
  --> ha : arm f 9 < 10
  simp only [deeplane_eq, (A.consts A.2).2]
  generalize hu : nest _ _ _ _ _ _ = u
  --> u : ℕ
  --> ⊢ ↑((u / 8589934592 * 16384 + u % 4294967296 * kk (arm f 9) b / 34359738368) % 4294967296 + (u / 8589934592 * 16384 + u % 4294967296 * kk (arm f 9) b / 34359738368) % 4294967296 % 16384 * xx (arm f 9) τ + 1) ≤ …
  suffices CoreOK F (arm f 9) b τ u t from le_scaled this.2 (by
    --> this : CoreOK F (arm f 9) b τ u t
    --> ⊢ … * 34359738368 ≤ (fun w => w % 4294967296 * (1073741824 + xx (arm f 9) τ * kk (arm f 9) b) + w / 4294967296 * 281474976710656 + 34359738368) u
    linear_combination node_le (z := xx (arm f 9) τ) (c := u / P33) (y := u % W) (n := P35) (xx_ok ha τ hb).2.1 rfl + P48 * (om : u / P33 * 2 ≤ u / W))
  subst hu
  have tg := (A.group B).tg.2.resolve_left om
  --> tg : TG B = 1932560 + FS f  ⊢ (long)
  have := A.dims
  --> this : NH (FS f) + SZ (FS f) + 6 = 9 ∧ SZ (FS f) < 2 ∧ 6 < 7  ⊢ (long)
  have c (m) (l : m + 6 < 9) : tcell B s x (b + 1) m = cl (li (BC + FS f)) f t m := by rw [tcell_eq, A.ages m l, tg, cl]
  obtain ⟨l0, l1⟩ := A.lows A.1 om c
  --> l0 : llink B (x % st B 3) (b + 1) 0 % 4294967296 = lin (tst B) (ix (li (1932560 + FS f)) f t) (min 3 (NH (FS f)))
  --> l1 : ∀ m < min 3 (NH (FS f)), llink B (x % st B 3) (b + 1) (m + 1) = cl (li (1932560 + FS f)) f t m / 32
  --> ⊢ (long)
  obtain ⟨z0, z1⟩ := A.slice A.1 om fun _ => c _ om
  --> z0 : (lin (tst B) (ix (li (1932560 + FS f)) f t) (NH (FS f)) + if SZ (FS f) = 0 then 0 else zlink B s (b * 2) % 4294967296) = lin (tst B) (ix (li (1932560 + FS f)) f t) (9 - 6)
  --> z1 : SZ (FS f) ≠ 0 → zlink B s (b * 2 + 1) = cl (li (1932560 + FS f)) f t (NH (FS f)) / 32  ⊢ (long)
  obtain ⟨w0, w1, w2⟩ := A.words G hb e
  --> w0 : ∀ e < if 6 % 6 = 0 then 8 else 16, lo (RU (SJ (FS f))) (B * 22) (if 6 % 6 = 0 then 8 else 16) (x % st B 3) e = ulword B (x % st B 3) e
  --> w1 : ∀ e < 4, zs (RU (SJ (FS f))) (B * 22) s e = uzword B s e
  --> w2 : ∀ e < HW B, hi (RU (SJ (FS f))) (B * 22) (HW B) (x / st B 3) e = uhword B (x / st B 3 * st B 3) e
  --> ⊢ (long)
  rw [min_eq_right om] at l0 l1
  --> l0 : llink B (x % st B 3) (b + 1) 0 % 4294967296 = lin (tst B) (ix (li (1932560 + FS f)) f t) (NH (FS f))
  --> l1 : ∀ m < NH (FS f), llink B (x % st B 3) (b + 1) (m + 1) = cl (li (1932560 + FS f)) f t m / 32
  --> ⊢ (long)
  simp [ulword_eq, uzword_eq, uhword_eq, dep, A.sh, A.sd, (A.group B).box.hw, hlink_eq, link_eq, nh, show NH (FS f) - 3 = 0 from om, tg, A.2.hi.fr] at w0 w1 w2
  --> w0 : ∀ e < 8, lo (RU (SJ (FS f))) (B * 22) 8 (x % st B 3) e = llink B (x % st B 3) (e / 4 + 1) (e % 4)
  --> w1 : ∀ e < 4, zs (RU (SJ (FS f))) (B * 22) s e = zlink B s e
  --> w2 : hi (RU (SJ (FS f))) (B * 22) 1 (x / st B 3) 0 = CBASE f  ⊢ (long)
  refine nest_ok (G.core ha ..) A.lt (li (BC + FS f)) (tst B) 0 3 (· < 3) (fun m l => ⟨l, A.lst A.deep.ls m⟩) (fun m l _ => ?_) fun u q hq U => ?_
  --> m : ℕ;  l : m < 3
  --> x✝ : (if m + SZ (FS f) < 3 then lo (RU (SJ (FS f))) (B * 22) 8 (x % st B 3) (b * 4 + (m + 1)) else zs (RU (SJ (FS f))) (B * 22) s (b * 2 + 1)) ≠ 0
  --> ⊢ 0 + m < 3 ∧ (if m + SZ (FS f) < 3 then lo (RU (SJ (FS f))) (B * 22) 8 (x % st B 3) (b * 4 + (m + 1)) else zs (RU (SJ (FS f))) (B * 22) s (b * 2 + 1)) % 4294967296 = cl (li (1932560 + FS f)) f t (0 + m) / 32 % 4294967296 ∧ fp (B * 22) (m + 8) = tst B (0 + m)
  · rw [zero_add]; refine ⟨l, ?_, A.box.ok.links m om⟩; split
    --> h✝ : m + SZ (FS f) < 3  ⊢ … % 4294967296 = cl (li (1932560 + FS f)) f t m / 32 % 4294967296
    · rw [w0 _ om, pack_div om, pack_mod om, l1 m om]
    --> h✝ : ¬m + SZ (FS f) < 3
    --> ⊢ zs (RU (SJ (FS f))) (B * 22) s (b * 2 + 1) % 4294967296 = cl (li (1932560 + FS f)) f t m / 32 % 4294967296
    · rw [w1 _ om, z1 om, show m = NH (FS f) from om]
  --> u : ℕ → ℕ;  q : ℕ
  --> hq : q + lin (tst B) (ix (li (1932560 + FS f)) f t) 3 = (lo (RU (SJ (FS f))) (B * 22) 8 (x % st B 3) (b * 4) % 4294967296 + hi (RU (SJ (FS f))) (B * 22) 1 (x / st B 3) 0 % 4294967296 + if SZ (FS f) = 0 then 0 else zs (RU (SJ (FS f))) (B * 22) s (b * 2) % 4294967296) + lin (tst B) (ix (li (1932560 + FS f)) f u) 3
  --> U : Corner (li (1932560 + FS f)) f (fun x => x < 3) t u
  --> ⊢ CoreOK F (arm f 9) b τ (CORE q % 2251799813685248) u
  convert H (A.of fun m l _ => U.same m l om) U.pt b hb τ using 3
  --> ⊢ q = CBASE f + lin (cst (FS f)) (ix (li (1932560 + FS f)) f u) 3
  rw [w0 _ om, w1 _ om, w2, Nat.mul_div_cancel _ om, Nat.mul_mod_left] at hq
  --> hq : … = (llink B (x % st B 3) (b + 1) 0 % 4294967296 + CBASE f % 4294967296 + if SZ (FS f) = 0 then 0 else zlink B s (b * 2) % 4294967296) + …
  rw [show cst (FS f) = tst B from funext fun _ => by simp [tst_eq, tg, A.sh]]
  --> ⊢ q = CBASE f + lin (tst B) (ix (li (1932560 + FS f)) f u) 3
  have := Ok.bases f A.lt; simp only [Nat.reduceSub] at z0; /-> z0 : … = lin (tst B) (ix (li (1932560 + FS f)) f t) 3;  this : CBASE f < 1073741824 -/ omega

theorem either_ok {T} (e : T / 16 = FS f) (H : NodeInv F) (d0 : d ≠ 0) (hn : n < 5) (c : cand T n = B) (l : fld B 7 < P31) :
    NodeOK F (arm f 9) b (lane b (Eit (SJ (FS f)) s (SZ (FS f)) d (fld B 7 + x))) t := by
  have g := A.group T; have := A.hx; have := A.dims
  --> g : groupok T (FS f) d;  this✝ : x < st B 10
  --> this : NH (FS f) + SZ (FS f) + d = 9 ∧ SZ (FS f) < 2 ∧ d < 7
  rw [Eit, either_eq]
  --> ⊢ NodeOK F (arm f 9) b (lane b (if fld B 7 + x < span 0 (SJ (FS f) * 14 + (SZ (FS f) * 7 + d)) 1 * 64 - 1 then Tab (SJ (FS f)) s (SZ (FS f)) d (fld B 7 + x) else ETab (SJ (FS f)) s (SZ (FS f)) d ((fld B 7 + x) % 1073741824))) t
  obtain rfl | ne := eq_or_ne n 4
  --> hn : 4 < 5;  c : cand T 4 = B
  · obtain rfl : T = B := c
    --> ⊢ NodeOK F (arm f 9) b (lane b (if fld T 7 + x < … then Tab (SJ (FS f)) s (SZ (FS f)) d (fld T 7 + x) else ETab (SJ (FS f)) s (SZ (FS f)) d ((fld T 7 + x) % 1073741824))) t
    have := g.main; rw [stage, A.sd] at this
    --> this : 2147483648 ≤ fld T 7 ∨ fld T 7 = fld T 0 ∧ (d = 0 ∨ fld T 0 + st T 10 < span 0 (SJ (FS f) * 14 + (SZ (FS f) * 7 + d)) 1 * 64)
    rw [if_pos om, show fld T 7 = fld T 0 from om]; /-> ⊢ NodeOK F (arm f 9) b (lane b (Tab (SJ (FS f)) s (SZ (FS f)) d (fld T 0 + x))) t -/ exact H A e hb d0
  --> ne : n ≠ 4
  obtain ⟨K, ⟨tg, h6, e7⟩, z⟩ := (c ▸ g.more n om).resolve_left om
  --> K : kind B (FS f) 4 (NH (FS f) - 2) (CO 4 (stage (FS f))) (CO 5 (SJ (FS f) * 14))
  --> z : li B (NH (FS f)) = li T (NH (FS f));  tg : TG B = T;  h6 : SD (FS f) < 6
  --> e7 : fld B 7 = fld B 0 + 1073741824
  have := A.2.bound; have := g.tops.1; rw [stage, A.sd] at this K; rw [A.sd] at h6
  --> K : kind B (FS f) 4 (NH (FS f) - 2) (CO 4 (SJ (FS f) * 14 + (SZ (FS f) * 7 + d))) (CO 5 (SJ (FS f) * 14))
  --> h6 : d < 6;  this✝ : fld B 0 + x < 1073741824
  --> this : span 0 (SJ (FS f) * 14 + (SZ (FS f) * 7 + d)) 1 ≤ 16777216
  rw [if_neg om, show (fld B 7 + x) % P30 = fld B 0 + x from om, K.get (has_mid _ (A.slices A.hs).1 d).2 A.hx, expand_eq,
    show 9 - d - SZ (FS f) = NH (FS f) from om, node_iff]
  have w0 := K.get_lo (recs _).2.2.1 (Nat.mod_lt x (st_pos A.box 3)); have w1 := K.get_hi (recs _).2.2.1 A.hx
  --> w0 : ∀ e < 4, lo (RE (SJ (FS f))) (B * 22) 4 (x % st B 3) e = llink B (x % st B 3) 0 e
  --> w1 : ∀ e < NH (FS f) - 2, hi (RE (SJ (FS f))) (B * 22) (NH (FS f) - 2) (x / st B 3) e = hlink B (x / st B 3 * st B 3) 0 e
  --> ⊢ (long)
  rw [w0 0 om, w1 0 om]
  refine fun τ => At.near (k := 0) (k' := b + 1) (by rwa [zero_add]) ((G.qd _ (prob_bel (next_ok A.lt 9).arm_lt)).line ..) tg e (NH (FS f) - 4)
    om (by rw [z]; rfl) (fun m l => ⟨?_, rfl⟩) fun y u A => node_iff.1 (H A e hb d0) τ
  --> τ m : ℕ;  l : m < NH (FS f) - (NH (FS f) - 4)
  --> ⊢ weight (fun e => lo (RE (SJ (FS f))) (B * 22) 4 (x % st B 3) e) (fun e => hi (RE (SJ (FS f))) (B * 22) (NH (FS f) - 2) (x / st B 3) e) (NH (FS f) - 4 + m) = weight (llink B (x % st B 3) 0) (hlink B (x / st B 3 * st B 3) 0) (NH (FS f) - 4 + m)
  simp only [weight_eq]; split; /-> h✝ : NH (FS f) - 4 + m < 3  ⊢ lo (RE (SJ (FS f))) (B * 22) 4 (x % st B 3) (NH (FS f) - 4 + m + 1) = llink B (x % st B 3) 0 (NH (FS f) - 4 + m + 1) -/ exacts [w0 _ om, w1 _ om]

end At

end Numerics
end
end

section -- U.Node

/-! The Bellman step at a node. -/
noncomputable section
namespace Numerics
open Function Finset
variable {j d f B s x b m n e v : ℕ} {t : ℕ → ℕ} {F : Fn}

def Best (j z d B s x b : ℕ) : ℕ := best z d (RU j) (Eit j s z (d + 1)) (Eit j 0 0 (d + 1)) s (B * 22) (x / st B 3) (x % st B 3) b

def BestInv (F : Fn) : Prop := ∀ {d f B s x b t}, At d f B s x (b + 1) t → B / 16 = FS f → b < 2 → d < 6 →
  Best (SJ (FS f)) (SZ (FS f)) d B s x b ≤ F (bv t)

theorem least_le (g : ℕ → ℕ) (b v n) : lane b (least g b v n) ≤ lane b v ∧ ∀ m < n, lane b (least g b v n) ≤ lane b (g m) := by
  have l (u v) (h : u ≤ if b = 0 then v % W else v) : lane b u ≤ lane b v := by unfold lane; /-> ⊢ (if b = 0 then u % 4294967296 else u / 4294967296) ≤ if b = 0 then v % 4294967296 else v / 4294967296 -/ split_ifs at * <;> omega
  refine ⟨l _ _ ?_, fun m hm => l _ _ ?_⟩ <;> clear l <;> induction n <;> rw [least_eq] <;> grind

theorem lane_line (h : x < P17) : lane b (v + both v 16384 * x) ≤ lane b v + lane b v % 16384 * x + 1 := by
  have : v % 16384 * x < 16384 * P17 := Nat.mul_lt_mul'' om h
  rw [both, lane, lane, add_mul, mul_right_comm]; split
  --> h✝ : b = 0
  --> ⊢ (v + (v % 16384 * x + v / 4294967296 % 16384 * x * 4294967296)) % 4294967296 ≤ v % 4294967296 + v % 4294967296 % 16384 * x + 1
  · rw [show v % W % 16384 = v % 16384 from om]; /-> ⊢ … ≤ v % 4294967296 + v % 16384 * x + 1 -/ omega
  --> h✝ : ¬b = 0
  --> ⊢ (v + (v % 16384 * x + v / 4294967296 % 16384 * x * 4294967296)) / 4294967296 ≤ v / 4294967296 + v / 4294967296 % 16384 * x + 1
  · omega

theorem pick_ok (h : pick B x m e n < HUGE) : ∃ k ≤ n, pick B x m e n = place B x m e (cand (FS e * 16 + B % 16) k) ∧ pick B x m e n < P31 := by
  induction n <;> rw [pick_eq] at h ⊢ <;> grind only

variable [Ok]

theorem run_ok (hj : j < 10) : (∀ x < NRU, RU j x < HUGE) ∧ ∀ s < NZ j, piece j s = 1 := by
  have := Ok.runs (j / 5) om (j % 5) om
  --> this : NZ (j / 5 * 5 + j % 5) ≤ 16 ∧ run (j / 5 * 5 + j % 5) = 1
  simp only [Nat.div_add_mod', run_eq, found_eq, ite_one, and_true] at this
  --> this : NZ j ≤ 16 ∧ (∀ x < 71871808, RU j x < 18446744073709551615) ∧ ∀ a < 4, ∀ b < min 4 (NZ j - a * 4), piece j (a * 4 + b) = 1
  exact ⟨this.2.1, fun s l => Nat.div_add_mod' s 4 ▸ this.2.2 _ om _ om⟩

namespace At
variable (A : At d f B s x (b + 1) t) (hB : B / 16 = FS f) (hb : b < 2) (h6 : d < 6)
include A hB hb h6

theorem kid_ok (G : Good F) (H : NodeInv F) (hm : m + d < 9) {p} (hp : pick B (x / st B 3 * st B 3) m (nxt f m) 4 = p) (l : p < HUGE)
    (hv : v = p + if m < 3 then dig B x (skip m 0) + dig B x (skip m 1) * rad B (skip m 0) else x % st B 3) : v < W ∧
    NodeOK F (arm f m) b (lane b (if m + d + SZ (FS f) < 9 then Eit (SJ (FS f)) s (SZ (FS f)) (d + 1) v else Eit (SJ (FS f)) 0 0 (d + 1) v)) (aged f m t) := by
  obtain ⟨n, ln, ep, lp⟩ := pick_ok (hp ▸ l)
  --> n : ℕ;  ln : n ≤ 4
  --> ep : pick B (x / st B 3 * st B 3) m (nxt f m) 4 = place B (x / st B 3 * st B 3) m (nxt f m) (cand (FS (nxt f m) * 16 + B % 16) n)
  --> lp : pick B (x / st B 3 * st B 3) m (nxt f m) 4 < 2147483648
  have N := next_ok A.lt m
  --> N : nextok f (FS f) m (nxt f m)
  have E := A.fits hB |>.next m; rw [show min (9 - m) (min (d + 1) 6) = d + 1 from om] at E
  --> E : Fits (d + 1) (nxt f m) (aged f m t)
  have := A.dims; have := E.dims; have sd := A.sd
  --> this✝ : NH (FS f) + SZ (FS f) + d = 9 ∧ SZ (FS f) < 2 ∧ d < 7
  --> this : NH (FS (nxt f m)) + SZ (FS (nxt f m)) + (d + 1) = 9 ∧ SZ (FS (nxt f m)) < 2 ∧ d + 1 < 7
  --> sd : SD (FS f) = d
  obtain ⟨e1, e2, e3⟩ := (N.shape.resolve_left om).resolve_left om
  --> e1 : FS (nxt f m) = FS (nxt (FB (FS f)) m);  e2 : SJ (FS (nxt f m)) = SJ (FS f)
  --> e3 : SZ (FS (nxt f m)) = if m = 8 - SD (FS f) then 0 else SZ (FS f)
  have Cd := (A.group B).kids.resolve_left om m om n om; rw [← e1] at Cd
  --> Cd : 2147483648 ≤ fld (cand (FS (nxt f m) * 16 + B % 16) n) 7 ∨ candok B m (cand (FS (nxt f m) * 16 + B % 16) n)
  rw [hp] at ep lp; rw [place_eq] at ep; clear hp e1
  --> ep : p = fld … 7 + ((nxt f m - FB (FS (nxt f m))) * st (cand (FS (nxt f m) * 16 + B % 16) n) 9 + ∑ k ∈ range (nh (cand (FS (nxt f m) * 16 + B % 16) n) - nlo m), spot (cand (FS (nxt f m) * 16 + B % 16) n) (nlo m + k) (moved B (x / st B 3 * st B 3) (skip m (nlo m + k))))
  --> lp : p < 2147483648
  generalize nxt f m = e at *; generalize hC : cand _ n = C at *
  --> e : ℕ;  N : nextok f (FS f) m e;  E : Fits (d + 1) e (aged f m t)
  --> this : NH (FS e) + SZ (FS e) + (d + 1) = 9 ∧ SZ (FS e) < 2 ∧ d + 1 < 7;  e2 : SJ (FS e) = SJ (FS f)
  --> e3 : SZ (FS e) = if m = 8 - SD (FS f) then 0 else SZ (FS f);  C : ℕ
  --> hC : cand (FS e * 16 + B % 16) n = C
  --> ep : p = fld C 7 + ((e - FB (FS e)) * st C 9 + ∑ k ∈ range (nh C - nlo m), spot C (nlo m + k) …)
  --> Cd : 2147483648 ≤ fld C 7 ∨ candok B m C
  have l7 : fld C 7 < P31 := om
  replace Cd := Cd.resolve_left om
  --> Cd : candok B m C
  obtain ⟨_, _, _, _, K⟩ : ∃ l h o r, kind C (FS e) l h o r := by
    have g := E.group (FS e * 16 + B % 16)
    --> g : groupok (FS e * 16 + B % 16) (FS e) (d + 1)
    obtain rfl | ne := eq_or_ne n 4
    --> ln : 4 ≤ 4;  hC : cand (FS e * 16 + B % 16) 4 = C
    exacts [⟨_, _, _, _, (show FS e * 16 + B % 16 = C from hC) ▸ g.box⟩, ⟨_, _, _, _, ((hC ▸ g.more n om).resolve_left om).box⟩]
  have nl : nlo m ≤ NH (FS e) := by rw [nlo]; /-> ⊢ (if m < 3 then 2 else 3) ≤ NH (FS e) -/ split_ifs at e3 ⊢ <;> omega
  rw [nh, K.sh] at ep
  --> ep : p = fld C 7 + ((e - FB (FS e)) * st C 9 + ∑ k ∈ range (NH (FS e) - nlo m), …)
  have (k) (l : k < NH (FS e)) : ∃ c < rad C k, age (li C k) c = moved B x (skip m k) ∧
      (k < nlo m → c = dig B x (skip m k)) ∧ (nlo m ≤ k → spot C k (moved B (x / st B 3 * st B 3) (skip m k)) = c * st C k) := by
    have sk : skip m k < 10 ∧ (k < nlo m ∨ 3 ≤ skip m k) := by unfold skip nlo; /-> ⊢ (if k < m then k else k + 1) < 10 ∧ ((k < if m < 3 then 2 else 3) ∨ 3 ≤ if k < m then k else k + 1) -/ split_ifs <;> omega
    by_cases c : k < nlo m
    --> c : k < nlo m
    · simp only [Cd.low k c]
      --> ⊢ ∃ c < rad B (skip m k), age (li B (skip m k) + 1) c = moved B x (skip m k) ∧ …
      exact ⟨_, dig_lt A.box x _ sk.1, by rw [moved_eq, (shift (by have := A.box.ok.shifts _ sk.1; omega)).1], om⟩
    --> c : ¬k < nlo m
    have := single_le_sum_of_canonicallyOrdered (f := fun k => spot C (nlo m + k) (moved B (x / st B 3 * st B 3) (skip m (nlo m + k))))
      (mem_range.2 (om : k - nlo m < NH (FS e) - nlo m)) |>.trans_lt (c := P31) om
    --> this : spot C (nlo m + (k - nlo m)) (moved B (x / st B 3 * st B 3) (skip m (nlo m + (k - nlo m)))) < 2147483648
    rw [Nat.add_sub_cancel' om] at this
    --> this : spot C k (moved B (x / st B 3 * st B 3) (skip m k)) < 2147483648
    simp only [moved_eq, dig_hi A.box x 3 (skip m k), spot_eq] at this ⊢; split at this; swap; /-> h✝ : ¬(cell (li C k) (age (li B (skip m k)) (dig B x (skip m k)) + 1) % 32 < rad C k ∧ age (li C k) (cell (li C k) (age (li B (skip m k)) (dig B x (skip m k)) + 1) % 32) = age (li B (skip m k)) (dig B x (skip m k)) + 1);  this : 2147483648 < 2147483648  ⊢ (long) -/ omega
    --> h✝ : cell (li C k) (age (li B (skip m k)) (dig B x (skip m k)) + 1) % 32 < rad C k ∧ age (li C k) (cell (li C k) (age (li B (skip m k)) (dig B x (skip m k)) + 1) % 32) = age (li B (skip m k)) (dig B x (skip m k)) + 1
    --> this : cell (li C k) (age (li B (skip m k)) (dig B x (skip m k)) + 1) % 32 * st C k < 2147483648
    --> ⊢ (long)
    rename_i h; /-> h : cell (li C k) (age (li B (skip m k)) (dig B x (skip m k)) + 1) % 32 < rad C k ∧ age (li C k) (cell (li C k) (age (li B (skip m k)) (dig B x (skip m k)) + 1) % 32) = age (li B (skip m k)) (dig B x (skip m k)) + 1  ⊢ (long) -/ exact ⟨_, h.1, h.2, om, fun _ => if_pos h⟩
  choose! c c1 c2 c3 c4 using this
  --> this : NH (FS e) + SZ (FS e) + (d + 1) = 9 ∧ SZ (FS e) < 2 ∧ d + 1 < 7;  c : ℕ → ℕ
  --> c1 : ∀ k < NH (FS e), c k < rad C k;  c2 : ∀ k < NH (FS e), age (li C k) (c k) = moved B x (skip m k)
  --> c3 : ∀ k < NH (FS e), k < nlo m → c k = dig B x (skip m k)
  --> c4 : ∀ k < NH (FS e), nlo m ≤ k → spot C k (moved B (x / st B 3 * st B 3) (skip m k)) = c k * st C k
  obtain ⟨P, D⟩ := K.index E.lt c1 rfl
  --> P : Pt e C ((e - FB (FS e)) * st C 9 + lin (st C) c (NH (FS e)))
  --> D : ∀ m < NH (FS e), dig C ((e - FB (FS e)) * st C 9 + lin (st C) c (NH (FS e))) m = c m
  generalize hy : _ + lin .. = y at P D
  --> y : ℕ;  hy : (e - FB (FS e)) * st C 9 + lin (st C) c (NH (FS e)) = y;  P : Pt e C y
  --> D : ∀ m < NH (FS e), dig C y m = c m
  obtain rfl : v = fld C 7 + y := by
    rw [← Nat.add_sub_cancel' nl, lin, sum_range_add, ← lin, lin_congr fun k l => c3 k om l] at hy
    --> hy : (e - FB (FS e)) * st C 9 + (lin (st C) (fun k => dig B x (skip m k)) (nlo m) + ∑ x ∈ range (NH (FS e) - nlo m), c (nlo m + x) * st C (nlo m + x)) = y
    rw [sum_ext fun k l => c4 _ om om] at ep
    --> ep : p = fld C 7 + ((e - FB (FS e)) * st C 9 + ∑ m_1 ∈ range (NH (FS e) - nlo m), c (nlo m + m_1) * st C (nlo m + m_1))
    suffices v = p + lin (st C) (fun k => dig B x (skip m k)) (nlo m) by omega
    have r := Cd.low; rw [hv, ← lin_dig A.box x 3]; clear * - r K A; unfold nlo at *
    --> r : ∀ k < if m < 3 then 2 else 3, li C k = li B (skip m k) + 1 ∧ rad C k = rad B (skip m k)
    --> ⊢ (p + if m < 3 then dig B x (skip m 0) + dig B x (skip m 1) * rad B (skip m 0) else lin (st B) (dig B x) 3) = p + lin (st C) (fun k => dig B x (skip m k)) (if m < 3 then 2 else 3)
    split_ifs at * <;> simp [lin_succ, lin_zero, st_succ K.box 1, st_succ K.box 0, st_zero K.box, r]
    --> h✝ : ¬m < 3;  r : ∀ k < 3, li C k = li B (skip m k) + 1 ∧ rad C k = rad B (skip m k)
    --> ⊢ dig B x 0 * st B 0 + dig B x 1 * st B 1 + dig B x 2 * st B 2 = … + dig B x (skip m 2) * (rad B (skip m 0) * rad B (skip m 1))
    simp (disch := omega) [skip, if_pos, st_succ A.box 1, st_succ A.box 0, st_zero A.box]
  --> ⊢ fld C 7 + y < 4294967296 ∧ NodeOK F (arm f m) b (lane b (if m + d + SZ (FS f) < 9 then Eit (SJ (FS f)) s (SZ (FS f)) (d + 1) (fld C 7 + y) else Eit (SJ (FS f)) 0 0 (d + 1) (fld C 7 + y))) (aged f m t)
  refine ⟨by have := P.bound; omega, ?_⟩
  --> ⊢ NodeOK F (arm f m) b (lane b (if m + d + SZ (FS f) < 9 then Eit (SJ (FS f)) s (SZ (FS f)) (d + 1) (fld C 7 + y) else Eit (SJ (FS f)) 0 0 (d + 1) (fld C 7 + y))) (aged f m t)
  have S := (A.slices A.hs).1; rw [sd] at e3
  --> e3 : SZ (FS e) = if m = 8 - d then 0 else SZ (FS f);  S : SZ (FS f) = 0 ∧ s = 0 ∨ SZ (FS f) = 1
  clear ep hv hy c3 c4
  have A' : At (d + 1) e C (if m = 8 - d then 0 else s) y (b + 1) (aged f m t) := ⟨E.1, P, by
      --> ⊢ (if m = 8 - d then 0 else s) < slices (FS e)
      rw [slices, e2, e3]; split; exacts [om, A.hs], fun k l => by
    --> k : ℕ;  l : k + (d + 1) < 9
    --> ⊢ nage C (if m = 8 - d then 0 else s) y k + (b + 1) = aged f m t (arm e k)
    have sk : skip m k ≠ m ∧ skip m k + d < 9 ∧ (k < NH (FS e) ↔ skip m k < NH (FS f)) := by rw [skip]; /-> ⊢ (if k < m then k else k + 1) ≠ m ∧ (if k < m then k else k + 1) + d < 9 ∧ (k < NH (FS e) ↔ (if k < m then k else k + 1) < NH (FS f)) -/ split_ifs at e3 ⊢ <;> omega
    rw [(N.move k om).same.resolve_left om, aged, update_slot A.lt m (skip m k), if_neg sk.1, ← A.ages _ sk.2.1, nage, nage, nh, nh, A.sh, K.sh]
    --> ⊢ age (li C k) (if k < NH (FS e) then dig C y k else if m = 8 - d then 0 else s) + (b + 1) = age (li B (skip m k)) (if skip m k < NH (FS f) then dig B x (skip m k) else s) + (b + 1) + 1
    by_cases c : k < NH (FS e)
    --> c1 : ∀ k < NH (FS e), c✝ k < rad C k
    --> c2 : ∀ k < NH (FS e), age (li C k) (c✝ k) = moved B x (skip m k)
    --> D : ∀ m < NH (FS e), dig C y m = c✝ m;  c : k < NH (FS e)
    · rw [if_pos c, if_pos om, D k c, c2 k c, moved_eq]; /-> ⊢ age (li B (skip m k)) (dig B x (skip m k)) + 1 + (b + 1) = age (li B (skip m k)) (dig B x (skip m k)) + (b + 1) + 1 -/ omega
    --> c1 : ∀ k < NH (FS e), c✝ k < rad C k
    --> c2 : ∀ k < NH (FS e), age (li C k) (c✝ k) = moved B x (skip m k)
    --> D : ∀ m < NH (FS e), dig C y m = c✝ m;  c : ¬k < NH (FS e)
    have z := Cd.z; simp only [nh, K.sh, A.sh] at z
    --> z : SZ (FS e) = 0 ∨ li C (NH (FS e)) = li B (NH (FS f)) + 1
    rw [if_neg c, if_neg (by split at e3 <;> omega), if_neg om, show skip m k = NH (FS f) from om, show k = NH (FS e) from om, z.resolve_left om,
      (shift (by have := A.box.ok.shifts (NH (FS f)); omega)).1]; /-> ⊢ age (li B (NH (FS f))) s + 1 + (b + 1) = age (li B (NH (FS f))) s + (b + 1) + 1 -/ omega⟩
  have h := A'.either_ok G hb om H om om hC l7
  --> h : NodeOK F (arm e 9) b (lane b (Eit (SJ (FS e)) (if m = 8 - d then 0 else s) (SZ (FS e)) (d + 1) (fld C 7 + y))) (aged f m t)
  rw [N.last, e2, e3] at h; clear * - h S hm
  --> h : NodeOK F (arm f m) b (lane b (Eit (SJ (FS f)) (if m = 8 - d then 0 else s) (if m = 8 - d then 0 else SZ (FS f)) (d + 1) (fld C 7 + y))) (aged f m t)
  by_cases c : m = 8 - d <;> obtain S | S := S <;> simp (disch := omega) only [S, if_pos, if_neg] at h ⊢ <;> exact h

theorem recs (G : Good F) : let R := RU (SJ (FS f)); let c := x % st B 3; let h := x / st B 3 * st B 3
    (ul d R (B * 22) c 0 = yword B 0 c 0 3 0 ∧ uh d R (B * 22) (x / st B 3) 0 = yword B 0 h 3 (NH (FS f) - 3) (YF f * 128) ∧
    zs R (B * 22) s 0 = yword B s 0 (NH (FS f)) 1 0 ∧ zs R (B * 22) s 1 = txx B s 0 (NH (FS f))) ∧ (∀ m < 3, ul d R (B * 22) c (m + 1) = lact B c m) ∧
    ∀ m < 9 - d, uh d R (B * 22) (x / st B 3) (m + 1) = hact B h m ∧ uh d R (B * 22) (x / st B 3) (m + 1) < HUGE := by
  obtain ⟨w0, w1, w2⟩ := A.words G hb hB
  --> w0 : ∀ e < if d % 6 = 0 then 8 else 16, lo (RU (SJ (FS f))) (B * 22) (if d % 6 = 0 then 8 else 16) (x % st B 3) e = ulword B (x % st B 3) e
  --> w1 : ∀ e < 4, zs (RU (SJ (FS f))) (B * 22) s e = uzword B s e
  --> w2 : ∀ e < HW B, hi (RU (SJ (FS f))) (B * 22) (HW B) (x / st B 3) e = uhword B (x / st B 3 * st B 3) e
  have e := (A.group B).box.hw; rw [if_neg h6.ne] at e
  --> e : HW B = if d = 0 then 16 else 11 - d
  have : 11 - d ≤ HW B := by split at e <;> omega
  simp only [show d % 6 = 0 ↔ d = 0 from om] at w0
  --> w0 : ∀ e < if d = 0 then 8 else 16, lo (RU (SJ (FS f))) (B * 22) (if d = 0 then 8 else 16) (x % st B 3) e = ulword B (x % st B 3) e
  replace w0 (e) (l : e < 8) := w0 e (by split <;> omega)
  --> w0 : ∀ e < 8, lo (RU (SJ (FS f))) (B * 22) (if d = 0 then 8 else 16) (x % st B 3) e = ulword B (x % st B 3) e
  simp only [ul_eq, uh_eq, ← e]
  refine ⟨?_, fun m l => ?_, fun m l => ⟨?_, ?_⟩⟩
  on_goal 4 =>
    --> m : ℕ;  l : m < 9 - d
    --> ⊢ hi (RU (SJ (FS f))) (B * 22) (HW B) (x / st B 3) (m + 1) < 18446744073709551615
    rw [hi_eq, ← fld_eq]; refine (run_ok (A.slices A.hs).2.1).1 _ ?_
    --> ⊢ fld B 6 + x / st B 3 * HW B + (m + 1) < 71871808
    have := pack_lt (Nat.div_lt_div_of_lt_of_dvd (st_dvd A.box 3 10) A.hx) (om : m + 1 < HW B)
    --> this : x / st B 3 * HW B + (m + 1) < st B 10 / st B 3 * HW B
    have := (A.group B).tops; /-> this : span 0 (stage (FS f)) 1 ≤ 16777216 ∧ fld B 6 + st B 10 / st B 3 * HW B ≤ 71871808 -/ omega
  --> ⊢ lo (RU (SJ (FS f))) (B * 22) (if d = 0 then 8 else 16) (x % st B 3) 0 = yword B 0 (x % st B 3) 0 3 0 ∧ hi (RU (SJ (FS f))) (B * 22) (HW B) (x / st B 3) 0 = yword B 0 (x / st B 3 * st B 3) 3 (NH (FS f) - 3) (YF f * 128) ∧ zs (RU (SJ (FS f))) (B * 22) s 0 = yword B s 0 (NH (FS f)) 1 0 ∧ zs (RU (SJ (FS f))) (B * 22) s 1 = txx B s 0 (NH (FS f))
  all_goals simp (disch := omega) [w0, w1, w2, ulword_eq, uzword_eq, uhword_eq, dep, nh, A.sh, A.sd, if_neg, if_pos, A.2.hi.fr, -ite_eq_left_iff, -ite_eq_right_iff]

theorem best_ok (G : Good F) (H : NodeInv F) (Y : YInv F) (hm : m < 10) : Best (SJ (FS f)) (SZ (FS f)) d B s x b ≤ Act F f t m := by
  obtain ⟨w, w0, w1⟩ := A.recs hB hb h6 G
  --> w : ul d (RU (SJ (FS f))) (B * 22) (x % st B 3) 0 = yword B 0 (x % st B 3) 0 3 0 ∧ uh d (RU (SJ (FS f))) (B * 22) (x / st B 3) 0 = yword B 0 (x / st B 3 * st B 3) 3 (NH (FS f) - 3) (YF f * 128) ∧ zs (RU (SJ (FS f))) (B * 22) s 0 = yword B s 0 (NH (FS f)) 1 0 ∧ zs (RU (SJ (FS f))) (B * 22) s 1 = txx B s 0 (NH (FS f))
  --> w0 : ∀ m < 3, ul d (RU (SJ (FS f))) (B * 22) (x % st B 3) (m + 1) = lact B (x % st B 3) m
  --> w1 : ∀ m < 9 - d, uh d (RU (SJ (FS f))) (B * 22) (x / st B 3) (m + 1) = hact B (x / st B 3 * st B 3) m ∧ uh d (RU (SJ (FS f))) (B * 22) (x / st B 3) (m + 1) < 18446744073709551615
  have := A.dims
  --> this : NH (FS f) + SZ (FS f) + d = 9 ∧ SZ (FS f) < 2 ∧ d < 7
  rw [Best, best_eq]; refine le_real ?_ (Nat.mod_le ..)
  --> ⊢ ↑(lane b (least (fun m => act (SZ (FS f)) d (RU (SJ (FS f))) (Eit (SJ (FS f)) s (SZ (FS f)) (d + 1)) (Eit (SJ (FS f)) 0 0 (d + 1)) s (B * 22) (x / st B 3) (x % st B 3) m) b (ul d (RU (SJ (FS f))) (B * 22) (x % st B 3) 0 + uh d (RU (SJ (FS f))) (B * 22) (x / st B 3) 0 + if SZ (FS f) = 0 then 0 else zs (RU (SJ (FS f))) (B * 22) s 0) (9 - d))) ≤ Act F f t m
  by_cases l : m < 9 - d
  --> l : m < 9 - d
  · refine le_real ?_ ((least_le ..).2 m l)
    --> ⊢ ↑(lane b (act (SZ (FS f)) d (RU (SJ (FS f))) … (Eit (SJ (FS f)) 0 0 (d + 1)) s (B * 22) (x / st B 3) (x % st B 3) m)) ≤ Act F f t m
    obtain ⟨e, lt⟩ := w1 m l
    --> e : uh d (RU (SJ (FS f))) (B * 22) (x / st B 3) (m + 1) = hact B (x / st B 3 * st B 3) m
    --> lt : uh d (RU (SJ (FS f))) (B * 22) (x / st B 3) (m + 1) < 18446744073709551615
    rw [hact_eq, A.2.hi.fr, nh, A.sh] at e
    --> e : … = pick B (x / st B 3 * st B 3) m (nxt f m) 4 + if 2 < m ∧ m < NH (FS f) then txx B 0 (x / st B 3 * st B 3) m else 0
    obtain ⟨l1, h⟩ := A.kid_ok (m := m) hB hb h6 G H om rfl om rfl
    --> l1 : (pick B (x / st B 3 * st B 3) m (nxt f m) 4 + if m < 3 then dig B x (skip m 0) + dig B x (skip m 1) * rad B (skip m 0) else x % st B 3) < 4294967296
    --> h : NodeOK F (arm f m) b (lane b (if m + d + SZ (FS f) < 9 then Eit (SJ (FS f)) s (SZ (FS f)) (d + 1) (pick B (x / st B 3 * st B 3) m (nxt f m) 4 + if m < 3 then dig B x (skip m 0) + dig B x (skip m 1) * rad B (skip m 0) else x % st B 3) else Eit (SJ (FS f)) 0 0 (d + 1) (pick B (x / st B 3 * st B 3) m (nxt f m) 4 + if m < 3 then dig B x (skip m 0) + dig B x (skip m 1) * rad B (skip m 0) else x % st B 3))) (aged f m t)
    generalize hv : pick .. + ite (m < 3) .. = v at l1 h
    --> v : ℕ
    --> hv : (pick B (x / st B 3 * st B 3) m (nxt f m) 4 + if m < 3 then dig B x (skip m 0) + dig B x (skip m 1) * rad B (skip m 0) else x % st B 3) = v
    --> l1 : v < 4294967296
    --> h : NodeOK F (arm f m) b (lane b (if m + d + SZ (FS f) < 9 then Eit (SJ (FS f)) s (SZ (FS f)) (d + 1) v else Eit (SJ (FS f)) 0 0 (d + 1) v)) (aged f m t)
    simp only [act_eq]; generalize hu : uh .. + _ = u
    --> u : ℕ
    --> hu : (uh d (RU (SJ (FS f))) (B * 22) (x / st B 3) (m + 1) + if m < 3 then ul d (RU (SJ (FS f))) (B * 22) (x % st B 3) (m + 1) else if m + d + SZ (FS f) < 9 then x % st B 3 else x % st B 3 + zs (RU (SJ (FS f))) (B * 22) s 1) = u
    --> ⊢ ↑(lane b ((if m + d + SZ (FS f) < 9 then Eit (SJ (FS f)) s (SZ (FS f)) (d + 1) (u % 4294967296) else Eit (SJ (FS f)) 0 0 (d + 1) (u % 4294967296)) + both (if m + d + SZ (FS f) < 9 then Eit (SJ (FS f)) s (SZ (FS f)) (d + 1) (u % 4294967296) else Eit (SJ (FS f)) 0 0 (d + 1) (u % 4294967296)) 16384 * (u / 140737488355328))) ≤ Act F f t m
    obtain rfl : u = xx (arm f m) (nage B s x m + 2) * P47 + v := by
      rw [← hu, ← hv, e, ← A.sa m]; clear h hu hv e
      by_cases c : m < 3
      --> c : m < 3  ⊢ (long)
      · have (k) (l : k < 2) := dig_mod A.box x (skip m k) 3 (by rw [skip]; /-> k : ℕ;  l : k < 2  ⊢ (if k < m then k else k + 1) < 3 -/ split <;> omega)
        --> this : ∀ k < 2, dig B (x % st B 3) (skip m k) = dig B x (skip m k)  ⊢ (long)
        simp (disch := omega) only [if_pos, if_neg, w0, lact_eq, txx_eq, A.sh, A.nlo s m, this]; /-> ⊢ pick B (x / st B 3 * st B 3) m (nxt f m) 4 + 0 + (dig B x (skip m 0) + dig B x (skip m 1) * rad B (skip m 0) + xx (sarm (FS f) m) (nage B s x m + 2) * 140737488355328) = xx (sarm (FS f) m) (nage B s x m + 2) * 140737488355328 + (pick B (x / st B 3 * st B 3) m (nxt f m) 4 + (dig B x (skip m 0) + dig B x (skip m 1) * rad B (skip m 0))) -/ omega
      --> c : ¬m < 3  ⊢ (long)
      obtain c | rfl : m < NH (FS f) ∨ m = NH (FS f) := om
      · simp (disch := omega) only [if_pos, if_neg, txx_eq, A.sh, A.nhi s m]; /-> ⊢ pick B (x / st B 3 * st B 3) m (nxt f m) 4 + xx (sarm (FS f) m) (nage B s x m + 2) * 140737488355328 + x % st B 3 = xx (sarm (FS f) m) (nage B s x m + 2) * 140737488355328 + (pick B (x / st B 3 * st B 3) m (nxt f m) 4 + x % st B 3) -/ omega
      · simp (disch := omega) only [if_pos, if_neg, w, txx_eq, A.sh, A.nz]; /-> ⊢ pick B (x / st B 3 * st B 3) (NH (FS f)) (nxt f (NH (FS f))) 4 + 0 + (x % st B 3 + xx (sarm (FS f) (NH (FS f))) (age (li B (NH (FS f))) s + 2) * 140737488355328) = xx (sarm (FS f) (NH (FS f))) (age (li B (NH (FS f))) s + 2) * 140737488355328 + (pick B (x / st B 3 * st B 3) (NH (FS f)) (nxt f (NH (FS f))) 4 + x % st B 3) -/ omega
    rw [pack_div om, show (xx (arm f m) (nage B s x m + 2) * P47 + v) % W = v from om, Act,
      show t (arm f m) + 1 = nage B s x m + 2 + b by have := A.ages m; /-> this : m + d < 9 → nage B s x m + (b + 1) = t (arm f m) -/ omega]
    --> ⊢ ↑(lane b ((if m + d + SZ (FS f) < 9 then Eit (SJ (FS f)) s (SZ (FS f)) (d + 1) v else Eit (SJ (FS f)) 0 0 (d + 1) v) + both (if m + d + SZ (FS f) < 9 then Eit (SJ (FS f)) s (SZ (FS f)) (d + 1) v else Eit (SJ (FS f)) 0 0 (d + 1) v) 16384 * xx (arm f m) (nage B s x m + 2))) ≤ Qd F (arm f m) (bel (arm f m) (nage B s x m + 2 + b)) (bv (aged f m t))
    exact le_real (h _) (lane_line (xx_ok (next_ok A.lt m).arm_lt _ hb).1)
  --> l : ¬m < 9 - d
  refine le_real ((A.fits hB).again Y hm om om) ((least_le ..).1.trans ?_)
  --> ⊢ lane b … ≤ (YF f + 1 + SIG d * ∑ k ∈ range (9 - d), yy (arm f k) (t (arm f k) + 1)) * 128
  have e : ∑ k ∈ range (9 - d), ypair B s x k b = (SIG d * ∑ k ∈ range (9 - d), yy (arm f k) (t (arm f k) + 1)) * 128 := by
    rw [mul_sum, sum_mul]; /-> ⊢ ∑ k ∈ range (9 - d), ypair B s x k b = ∑ i ∈ range (9 - d), SIG d * yy (arm f i) (t (arm f i) + 1) * 128 -/ exact sum_ext fun k l => by rw [ypair_eq, dep, A.sh, A.sd, A.sa k, ← A.ages k om, add_assoc]
  conv_lhs at e => rw [show 9 - d = 3 + (NH (FS f) - 3) + SZ (FS f) from om, sum_range_add, sum_range_add, Nat.add_sub_cancel' om]
  --> e : ∑ x_1 ∈ range 3, ypair B s x x_1 b + ∑ x_1 ∈ range (NH (FS f) - 3), ypair B s x (3 + x_1) b + ∑ x_1 ∈ range (SZ (FS f)), ypair B s x (NH (FS f) + x_1) b = …
  have e0 (b) : ∑ k ∈ range 3, ypair B 0 (x % st B 3) k b = ∑ k ∈ range 3, ypair B s x k b := sum_ext fun k l => by simp only [ypair_eq, A.nlo s k]
  have e1 (b) : ∑ k ∈ range (NH (FS f) - 3), ypair B 0 (x / st B 3 * st B 3) (3 + k) b = ∑ k ∈ range (NH (FS f) - 3), ypair B s x (3 + k) b :=
    sum_ext fun k l => by simp only [ypair_eq, A.nhi s (3 + k)]
  have e2 (b) : ypair B s 0 (NH (FS f)) b = ypair B s x (NH (FS f)) b := by simp only [ypair_eq, A.nz]
  simp only [w, yword_eq, zero_add, add_zero, e0, e1, e2, sum_range_one, lane]; clear * - e hb this
  obtain z | z : SZ (FS f) = 0 ∨ SZ (FS f) = 1 := om
  all_goals interval_cases b <;> simp only [z, ↓reduceIte, one_ne_zero, sum_range_one, sum_range_zero, add_zero] at e ⊢ <;> omega

end At

theorem node_step (M : MInv F) (S : SrcInv F) (C : CoreInv F) (H : BestInv F) : NodeInv F := by
  intro d f B s x b t A hB hb d0
  --> d f B s x b : ℕ;  t : ℕ → ℕ;  A : At d f B s x (b + 1) t;  hB : B / 16 = FS f;  hb : b < 2
  --> d0 : d ≠ 0  ⊢ NodeOK F (arm f 9) b (lane b (Tab (SJ (FS f)) s (SZ (FS f)) d (fld B 0 + x))) t
  have K := (A.group B).box; rw [if_neg d0, if_neg d0, stage, A.sd] at K
  --> K : kind B (FS f) (if d % 6 = 0 then 8 else 16) (if d = 6 then 1 else 11 - d) (CO 0 (SJ (FS f) * 14 + (SZ (FS f) * 7 + d))) (CO 1 (SJ (FS f) * 14))
  obtain rfl | h6 : d = 6 ∨ d < 6 := by have := A.dims; /-> this : NH (FS f) + SZ (FS f) + d = 9 ∧ SZ (FS f) < 2 ∧ d < 7 -/ omega
  --> ⊢ NodeOK F (arm f 9) b (lane b (Tab (SJ (FS f)) s (SZ (FS f)) 6 (fld B 0 + x))) t
  · rw [K.get (has _ (A.slices A.hs).1).2 A.hx, deepword_eq, lane_pack _ (by simp only [deeplane_eq]; exact low_lt) hb]
    --> ⊢ NodeOK F (arm f 9) b (deeplane (SZ (FS f)) (RU (SJ (FS f))) s (B * 22) (x / st B 3) (x % st B 3) b) t
    exact A.deep_ok M.good hb hB C rfl
  rw [K.get (has_mid _ (A.slices A.hs).1 d).1 A.hx, bell_eq, lane_pack _ (by simp only [belllane_eq]; exact low_lt) hb]
  --> ⊢ NodeOK F (arm f 9) b (belllane (SZ (FS f)) d (RU (SJ (FS f))) (Row (SJ (FS f)) s (SZ (FS f))) (Eit (SJ (FS f)) s (SZ (FS f)) (d + 1)) (Eit (SJ (FS f)) 0 0 (d + 1)) s (B * 22) (x / st B 3) (x % st B 3) b) t
  simp only [belllane_eq, A.consts A.2]
  exact fin_ok M (next_ok A.lt 9).arm_lt (A.new 9 om om) (H A hB hb h6) (A.gam_ok M.good hb hB S om) hb

end Numerics
end
end

section -- U.Root

/-! The run of days on which an arm is good, and the check that closes the cycle. -/
noncomputable section
namespace Numerics
open Function Finset
variable {j p k s x v w : ℕ} {t : ℕ → ℕ} {F : Fn} {I : Fn → Prop}

def RT (j s p : ℕ) : ℕ → ℕ := [R0, R1, R2, R3, R4, R5, R6, R7, R8, R9, R10, R11, R12, R13].getD p R14 j s

def Bk (j v : ℕ) := back v (RK (j * 4) % W) (RK (j * 4 + 1) % W) (RK (j * 4 + 2)) (RK (j * 4 + 3) % W)

def In (j s p x : ℕ) : ℕ :=
  let g := root j + p; let w := rootwt (RU j) (g * 22) (x / st g 3) (x % st g 3); let u n := rootin n (RU j) (RT j s (p + 1)) (g * 22) (x / st g 3) (x % st g 3)
  if p = 14 then close j s x else if p < 4 ∧ w 5 + w 6 + w 7 = 0 then u 5 else u 8

/-- The bound for word `x` of box `p`, `k` days before it is interpolated from the next box. -/
def Rv (j s p x : ℕ) : ℕ → ℕ
  | 0 => In j s p x
  | k + 1 => Bk j (Best j 1 0 (root j + p) s x (1 - k)) (Rv j s p x k)

def RInv (F : Fn) (k : ℕ) : Prop := ∀ {j p s x t}, At 0 (FB (S0 j)) (root j + p) s x (2 - k) t → j < 10 → p < 15 → Rv j s p x k ≤ Gam F j (bv t)

variable [Ok]

theorem rt_eq {f} (P : Pt f (root j + p) x) (l : p < 15 ∧ j < 10) : RT j s p x = Rv j s p x 2 := by
  have := grid_ok P.box P.hx; clear P; obtain ⟨l, hj⟩ := l; rw [(Ok.roots j hj).base p om, zero_add] at this
  --> this : ∀ (φ : ℕ → ℕ → ℕ → ℕ), grid (gw (root j + p) 0) (gw (root j + p) 1) x φ = φ ((root j + p) * 22) (x / st (root j + p) 3) (x % st (root j + p) 3)
  --> l : p < 15;  hj : j < 10
  interval_cases p <;> (try rw [add_zero] at this) <;> locals [RT, Rv, In, Bk, Best, Eit, Tab, ETab, this, steps_eq, back2_eq, quickin_eq]

theorem piece_ok (hj : j < 10) (hs : s < slices (FS (FB (S0 j)))) : (∀ x < st (root j) 10, holds j s x = 1) ∧
    (s ≠ 0 ∨ BT j ≤ top j s 0) ∧ ∀ t < 1972, ycheck j s ((j * 1972 + t) * 16 + 15) = 1 := by
  simpa only [piece_eq, ite_one, and_true] using (run_ok hj).2 s ((Ok.roots j hj).sizes.2.1 ▸ hs)

theorem back_ok (hj : j < 10) (S : Step I F) (M : MInv F)
    (H : ∀ G, I G → MInv G ∧ v ≤ G (bv (update (t · + 1) j 0)) ∧ w ≤ Gam G j (bv (update (t · + 1) j 0))) : Bk j v w ≤ Gam F j (bv t) := by
  obtain ⟨k0, k1, k2, k3⟩ := (Ok.arms j hj).run
  --> k0 : RK (j * 4) * 100 ≤ (84 + j) * 1073741824;  k1 : RK (j * 4 + 1) * 100 ≤ (16 - j) * 1073741824
  --> k2 : 100 * (1700000000 - 1134556200) ≤ 100 * RK (j * 4 + 2) + (16 - j) * DE j
  --> k3 : RK (j * 4 + 3) < 2147483648
  generalize hu : Bk .. = u
  --> u : ℕ;  hu : Bk j v w = u  ⊢ ↑u ≤ Gam F j (bv t)
  obtain rfl | u0 := eq_or_ne u 0
  --> hu : Bk j v w = 0  ⊢ ↑0 ≤ Gam F j (bv t)
  · simpa using M.gam hj t
  --> u0 : u ≠ 0
  rw [Bk, back_eq, Nat.mod_eq_of_lt om, Nat.mod_eq_of_lt om, Nat.mod_eq_of_lt om] at hu
  --> hu : min (RK (j * 4 + 3)) ((RK (j * 4) * w + RK (j * 4 + 1) * v) / 1073741824 - RK (j * 4 + 2)) = u
  have l : u ≤ RK (j * 4 + 3) := om
  have l' : (u + RK (j * 4 + 2)) * 100 * P30 ≤ ((84 + j) * w + (16 - j) * v) * P30 := by
    linear_combination 100 * (om : (u + RK (j * 4 + 2)) * P30 ≤ RK (j * 4) * w + RK (j * 4 + 1) * v) + w * k0 + v * k1
  simp only [Nat.reduceSub] at k2
  --> k2 : 100 * 565443800 ≤ 100 * RK (j * 4 + 2) + (16 - j) * DE j
  rify [show j ≤ 16 from om] at l l' k2 k3
  --> l : ↑u ≤ ↑(RK (j * 4 + 3))
  --> l' : (↑u + ↑(RK (j * 4 + 2))) * 100 * 1073741824 ≤ ((84 + ↑j) * ↑w + (16 - ↑j) * ↑v) * 1073741824
  --> k2 : 100 * 565443800 ≤ 100 * ↑(RK (j * 4 + 2)) + (16 - ↑j) * ↑(DE j)
  --> k3 : ↑(RK (j * 4 + 3)) < 2147483648
  have ps : stay j = up j + lam j * 1 := by rw [lam_eq]; /-> ⊢ stay j = up j + (stay j - up j) * 1 -/ ring
  have hz := (cube_bv (update (t · + 1) j 0)).set j (ps ▸ prob_nx hj prob1)
  --> hz : Cube (update (bv (update (fun x => t x + 1) j 0)) j (stay j))
  suffices (u - DE j + ONE : ℝ) ≤ F (update (bv t) j 1) by rw [Gam]; /-> this : ↑u - ↑(DE j) + 1700000000 ≤ F (update (bv t) j 1)  ⊢ ↑u ≤ F (update (bv t) j 1) + (↑(DE j) - 1700000000) -/ linarith only [this]
  refine S ((cube_bv t).set j prob1) hz (fun i hi => ?_) (by linarith only [l, k3, (DE j).cast_nonneg (α := ℝ)]) fun G hG a ha => ?_
  --> i : ℕ;  hi : i < 10
  --> ⊢ nx (update (bv t) j 1) i ≤ update (bv (update (fun x => t x + 1) j 0)) j (stay j) i
  · by_cases e : i = j <;> simp [nx, e, ps, bv, bel_inc hi]
  --> G : Fn;  hG : I G;  a : ℕ;  ha : a < 10
  --> ⊢ ↑u - ↑(DE j) + 1700000000 ≤ Qd G a (update (bv (update (fun x => t x + 1) j 0)) j (stay j) a) (update (bv (update (fun x => t x + 1) j 0)) j (stay j))
  obtain ⟨M, h0, h1⟩ := H G hG
  --> M : MInv G;  h0 : ↑v ≤ G (bv (update (fun x => t x + 1) j 0))
  --> h1 : ↑w ≤ Gam G j (bv (update (fun x => t x + 1) j 0))
  refine M.stays hj ha hz (by simp) (by simp +contextual [bv, bel_le]) (by linarith only [l]) ?_
  --> ⊢ ↑u - ↑(DE j) + 1700000000 ≤ Qd G j (update … j (stay j) j) …
  simp only [Qd, update_idem, update_self]
  --> ⊢ ↑u - ↑(DE j) + 1700000000 ≤ (1 - stay j) * G (update … j 0) + stay j * G (update … j 1) + (1134556200 - stay j * 1700000000)
  rw [update_eq_self_iff.2 (by simp [bv, bel_zero]), stay_eq]; rw [Gam] at h1; rify at hj
  --> h1 : ↑w ≤ G (update (bv (update (fun x => t x + 1) j 0)) j 1) + (↑(DE j) - 1700000000);  hj : ↑j < 10
  --> ⊢ ↑u - ↑(DE j) + 1700000000 ≤ (1 - (84 + ↑j) / 100) * G … + (84 + ↑j) / 100 * … + (1134556200 - (84 + ↑j) / 100 * 1700000000)
  nlinarith only [h0, h1, l', k2, hj, j.cast_nonneg (α := ℝ)]

theorem root_step (S : Step I F) (M : MInv F) (hk : k < 2) (hI : ∀ G, I G → MInv G ∧ BestInv G ∧ RInv G k) : RInv F (k + 1) := by
  intro j p s x t A hj hp
  --> j p s x : ℕ;  t : ℕ → ℕ;  A : At 0 (FB (S0 j)) (root j + p) s x (2 - (k + 1)) t;  hj : j < 10
  --> hp : p < 15  ⊢ ↑(Rv j s p x (k + 1)) ≤ Gam F j (bv t)
  have R := Ok.roots j hj
  --> R : rootok j (FB (S0 j))
  have A' : At 0 (FB (S0 j)) (root j + p) s x (1 - k + 1) (aged (FB (S0 j)) 9 t) := ⟨root_front hj (by simp [aged, R.last]), A.2, A.hs,
    fun m l => by rw [aged, update_slot R.lt 9 m, if_neg om, ← A.ages m l]; /-> m : ℕ;  l : m + 0 < 9  ⊢ nage (root j + p) s x m + (1 - k + 1) = nage (root j + p) s x m + (2 - (k + 1)) + 1 -/ omega⟩
  rw [aged, R.last] at A'; rw [Rv]
  --> A' : At 0 (FB (S0 j)) (root j + p) s x (1 - k + 1) (update (fun i => t i + 1) j 0)
  --> ⊢ ↑(Bk j (Best j 1 0 (root j + p) s x (1 - k)) (Rv j s p x k)) ≤ Gam F j (bv t)
  refine back_ok hj S M fun G hG => ?_
  --> G : Fn;  hG : I G
  --> ⊢ MInv G ∧ ↑… ≤ G (bv (update (fun x => t x + 1) j 0)) ∧ ↑(Rv j s p x k) ≤ Gam G j (bv (update (fun x => t x + 1) j 0))
  obtain ⟨M, B, H⟩ := hI G hG
  --> M : MInv G;  B : BestInv G;  H : RInv G k
  exact ⟨M, by simpa only [R.sj, R.z] using B A' (root_div hj p) om om, H ((om : 1 - k + 1 = 2 - k) ▸ A') hj hp⟩

theorem root_at (hj : j < 10) (p) (hp : p < 16) (hk : k < 3) (e : t j = 0) (o : ∀ m < 9, On (li (root j + p) · + k) (FB (S0 j)) t m) :
    let c := ix (li (root j + p) · + k) (FB (S0 j)) t; At 0 (FB (S0 j)) (root j + p) (c 8) (lin (st (root j + p)) c 8) k t := by
  have R := Ok.roots j hj
  --> R : rootok j (FB (S0 j))
  have A := (root_front hj e).at' (root_div hj p) hk o
  --> A : At 0 (FB (S0 j)) (root j + p) (SZ (FS (FB (S0 j))) * ix (fun x => li (root j + p) x + k) (FB (S0 j)) t (NH (FS (FB (S0 j))))) ((FB (S0 j) - FB (FS (FB (S0 j)))) * st (root j + p) 9 + lin (st (root j + p)) (ix (fun x => li (root j + p) x + k) (FB (S0 j)) t) (NH (FS (FB (S0 j))))) k t
  rwa [R.z, R.sizes.1, R.fs, Nat.sub_self, zero_mul, zero_add, one_mul] at A

theorem src_step (H : RInv F 2) : SrcInv F := by
  intro j hj t o e
  --> j : ℕ;  hj : j < 10;  t : ℕ → ℕ;  o : ∀ m < 9, On (li (root j)) (FB (S0 j)) t m;  e : t j = 0
  --> ⊢ ↑(src (SB j + lin (sst j) (ix (li (root j)) (FB (S0 j)) t) 10) * 4096) ≤ Gam F j (bv t)
  have A := root_at (k := 0) hj 0 om om e o
  --> A : have c := ix (fun x => li (root j + 0) x + 0) (FB (S0 j)) t; At 0 (FB (S0 j)) (root j + 0) (c 8) (lin (st (root j + 0)) c 8) 0 t
  refine le_real (rt_eq A.2 om ▸ H A hj om) ?_
  --> ⊢ … * 4096 ≤ RT j (ix (fun x => li (root j + 0) x + 0) (FB (S0 j)) t 8) 0 (lin (st (root j + 0)) (ix (fun x => li (root j + 0) x + 0) (FB (S0 j)) t) 8)
  have p := (piece_ok hj A.hs).1 _ A.hx
  --> p : holds j (ix (fun x => li (root j + 0) x + 0) (FB (S0 j)) t 8) (lin (st (root j + 0)) (ix (fun x => li (root j + 0) x + 0) (FB (S0 j)) t) 8) = 1
  simp only [holds_eq, base_eq, ite_one, add_zero] at p ⊢
  --> p : src (SB j + ix (fun x => li (root j) x) (FB (S0 j)) t 8 * st (root j) 8 + lin (st (root j)) (ix (fun x => li (root j) x) (FB (S0 j)) t) 8) * 4096 ≤ R0 j (ix (fun x => li (root j) x) (FB (S0 j)) t 8) (lin (st (root j)) (ix (fun x => li (root j) x) (FB (S0 j)) t) 8) ∧ True
  --> ⊢ … ≤ RT j (ix (fun x => li (root j) x) (FB (S0 j)) t 8) 0 (lin (st (root j)) (ix (fun x => li (root j) x) (FB (S0 j)) t) 8)
  rw [lin_succ, lin_succ, lin, sum_ext fun m l => by rw [sst_eq, if_neg om], ← lin]
  --> ⊢ src (SB j + (lin (st (root j)) (ix (li (root j)) (FB (S0 j)) t) 8 + ix (li (root j)) (FB (S0 j)) t 8 * sst j 8 + ix (li (root j)) (FB (S0 j)) t 9 * sst j 9)) * 4096 ≤ …
  refine .trans (le_of_eq (congrArg (src · * 4096) ?_)) p.1; simp [sst_eq]; eta_reduce; /-> ⊢ SB j + (… + ix (li (root j)) (FB (S0 j)) t 8 * st (root j) 8) = SB j + ix (li (root j)) (FB (S0 j)) t 8 * st (root j) 8 + lin (st (root j)) (ix (li (root j)) (FB (S0 j)) t) 8 -/ omega

theorem close_step (G : Good F) (H : RInv F 2) : RInv F 0 := by
  intro j p s x t A hj hp
  --> j p s x : ℕ;  t : ℕ → ℕ;  A : At 0 (FB (S0 j)) (root j + p) s x (2 - 0) t;  hj : j < 10;  hp : p < 15
  --> ⊢ ↑(Rv j s p x 0) ≤ Gam F j (bv t)
  have R := Ok.roots j hj
  --> R : rootok j (FB (S0 j))
  suffices Val (Gam F j) (In j s p x) t by simpa [Claim, Rv] using this
  simp only [In]; split
  --> h✝ : p = 14  ⊢ Val (Gam F j) (close j s x) t
  · subst p
    --> A : At 0 (FB (S0 j)) (root j + 14) s x (2 - 0) t;  hp : 14 < 15
    have e (m) (l : m < 9) : cell (li (root j) m) (nage (root j + 14) s x m + 2) = cl (li (root j)) (FB (S0 j)) t m := congrArg _ (A.ages m l)
    simp only [close_eq]
    --> ⊢ Val (Gam F j) (nest lerp1 (fun y => src y * 4096) (fun m => cell (li (root j) m) (nage (root j + 14) s x m + 2) / 32) (fun m => sst j m) 9 (SB j + ∑ x_1 ∈ range 10, cell (li (root j) x_1) (nage (root j + 14) s x x_1 + 2) % 32 * sst j x_1)) t
    refine nest_ok (G.gam _).val R.lt (li (root j)) (sst j) 0 10 (· < 9) (fun m l => ⟨om, root_list hj l⟩) (fun m l => by simp [e m l, l])
      fun u q hq U => ⟨trivial, le_real ((src_step H j hj u U.pt ?_).trans (by simp)) (le_of_eq (congrArg (src · * 4096) ?_))⟩
    --> u : ℕ → ℕ;  q : ℕ
    --> hq : q + lin (sst j) (ix (li (root j)) (FB (S0 j)) t) 10 = SB j + ∑ x_1 ∈ range 10, cell (li (root j) x_1) (nage (root j + 14) s x x_1 + 2) % 32 * sst j x_1 + lin (sst j) (ix (li (root j)) (FB (S0 j)) u) 10
    --> U : Corner (li (root j)) (FB (S0 j)) (fun x => x < 9) t u  ⊢ u j = 0
    · simpa [R.last] using (U.same 9 om om).trans (A.new 9 om om)
    --> u : ℕ → ℕ;  q : ℕ
    --> hq : q + lin (sst j) (ix (li (root j)) (FB (S0 j)) t) 10 = SB j + ∑ x_1 ∈ range 10, cell (li (root j) x_1) (nage (root j + 14) s x x_1 + 2) % 32 * sst j x_1 + lin (sst j) (ix (li (root j)) (FB (S0 j)) u) 10
    --> U : Corner (li (root j)) (FB (S0 j)) (fun x => x < 9) t u
    --> ⊢ q = SB j + lin (sst j) (ix (li (root j)) (FB (S0 j)) u) 10
    rw [lin_succ, sum_range_succ, sum_ext fun m l => by rw [e m l, ← ix], ← lin, sst_eq, if_pos rfl] at hq; /-> hq : q + (lin (sst j) (ix (li (root j)) (FB (S0 j)) t) 9 + ix (li (root j)) (FB (S0 j)) t 9 * 0) = SB j + (lin (sst j) (ix (li (root j)) (FB (S0 j)) t) 9 + cell (li (root j) 9) (nage (root j + 14) s x 9 + 2) % 32 * 0) + … -/ omega
  --> h✝ : ¬p = 14  ⊢ (long)
  suffices ∀ n < 9, Val (Gam F j) (rootin n (RU j) (RT j s (p + 1)) ((root j + p) * 22) (x / st (root j + p) 3) (x % st (root j + p) 3)) t by
    --> this : ∀ n < 9, Val (Gam F j) (rootin n (RU j) (RT j s (p + 1)) ((root j + p) * 22) (x / st (root j + p) 3) (x % st (root j + p) 3)) t
    --> ⊢ (long)
    split <;> exact this _ om
  have g := A.group _ (root_div hj p)
  --> g : groupok (root j + p) (FS (FB (S0 j))) 0
  obtain ⟨w0, -, w1⟩ := A.words (b := 1) G om (root_div hj p)
  --> w0 : ∀ e < if 0 % 6 = 0 then 8 else 16, lo (RU (SJ (FS (FB (S0 j))))) ((root j + p) * 22) (if 0 % 6 = 0 then 8 else 16) (x % st (root j + p) 3) e = ulword (root j + p) (x % st (root j + p) 3) e
  --> w1 : ∀ e < HW (root j + p), hi (RU (SJ (FS (FB (S0 j))))) ((root j + p) * 22) (HW (root j + p)) (x / st (root j + p) 3) e = uhword (root j + p) (x / st (root j + p) 3 * st (root j + p) 3) e
  simp [g.box.hw, R.sj, ulword_eq, uhword_eq, dep, A.sh, A.sd] at w0 w1
  --> w0 : ∀ e < 8, lo (RU j) ((root j + p) * 22) 8 (x % st (root j + p) 3) e = if e = 0 then yword (root j + p) 0 (x % st (root j + p) 3) 0 3 0 else if e < 4 then lact (root j + p) (x % st (root j + p) 3) (e - 1) else llink (root j + p) (x % st (root j + p) 3) 2 (e - 4)
  replace w0 (e) (l : e < 4) := w0 (e + 4) om; replace w1 (e) (l : e < 6) := w1 (e + 10) om
  --> w0 : ∀ e < 4, lo (RU j) ((root j + p) * 22) 8 (x % st (root j + p) 3) (e + 4) = if e + 4 = 0 then … else if e + 4 < 4 then lact (root j + p) (x % st (root j + p) 3) (e + 4 - 1) else llink (root j + p) (x % st (root j + p) 3) 2 (e + 4 - 4)
  simp at w0 w1
  --> w0 : ∀ e < 4, … = llink (root j + p) (x % st (root j + p) 3) 2 e
  --> w1 : ∀ e < 6, hi (RU j) ((root j + p) * 22) 16 (x / st (root j + p) 3) (e + 10) = hlink (root j + p) … 2 e
  have := R.sizes
  --> this : NH (FS (FB (S0 j))) = 8 ∧ slices (FS (FB (S0 j))) = NZ j ∧ NO 0 = 1
  intro n l; simp only [rootin_eq, rootwt_eq, ul_eq, uh_eq, if_true, w0 0 om, w1 0 om]
  --> n : ℕ;  l : n < 9  ⊢ (long)
  refine A.near (k := 2) (k' := 0) (G.gam _).val ((g.tg.1.resolve_left om).trans (add_assoc ..)) (root_div hj (p + 1)) 0 om ?_ (fun m l => ?_) fun y u A => ?_
  --> ⊢ age (li (root j + (p + 1)) (NH (FS (FB (S0 j))))) s = age (li (root j + p) (NH (FS (FB (S0 j))))) s + 2
  · rw [this.1, R.lanes p om, (shift (by have := A.box.ok.shifts 8; omega)).1]
  --> m : ℕ;  l : m < n
  --> ⊢ weight (fun e => lo (RU j) ((root j + p) * 22) 8 (x % st (root j + p) 3) (e + 4)) (fun e => hi (RU j) ((root j + p) * 22) 16 (x / st (root j + p) 3) (e + 10)) m = weight (llink (root j + p) (x % st (root j + p) 3) 2) (hlink (root j + p) (x / st (root j + p) 3 * st (root j + p) 3) 2) (0 + m) ∧ fp ((root j + p) * 22) (m + 8) = fp ((root j + p) * 22) (0 + m + 8)
  · simp only [weight_eq, zero_add, and_true]; split; /-> h✝ : m < 3  ⊢ lo (RU j) ((root j + p) * 22) 8 (x % st (root j + p) 3) (m + 1 + 4) = llink (root j + p) (x % st (root j + p) 3) 2 (m + 1) -/ exacts [w0 _ om, w1 _ om]
  --> y : ℕ;  u : ℕ → ℕ;  A : At 0 (FB (S0 j)) (root j + (p + 1)) s y 0 u
  --> ⊢ Val (Gam F j) (RT j s (p + 1) (fld (root j + (p + 1)) 0 + y) % 4294967296) u
  · simpa [Claim, R.base (p + 1) om, rt_eq A.2 om] using le_real (H A hj om) (Nat.mod_le _ W)

end Numerics
end
end

section -- U.Again

/-! The additive bounds are checked on a coarse lattice, and so hold everywhere. -/
noncomputable section
namespace Numerics
open Function Finset
variable {j d f n s x b : ℕ} {t : ℕ → ℕ} {F : Fn} [Ok]

theorem top_best (P : Pt f (root j + 15) x) (hj : j < 10) : top j s x = Best j 1 0 (root j + 15) s x 0 := by
  have := grid_ok P.box P.hx; rw [(Ok.roots j hj).base 15 om, zero_add] at this
  --> this : ∀ (φ : ℕ → ℕ → ℕ → ℕ), grid (gw (root j + 15) 0) (gw (root j + 15) 1) x φ = φ ((root j + 15) * 22) (x / st (root j + 15) 3) (x % st (root j + 15) 3)
  locals [this, Best, Eit, Tab, ETab]

theorem At.top (A : At 0 (FB (S0 j)) (root j + 15) s x 1 t) (B : BestInv F) (hj : j < 10) : top j s x ≤ F (bv t) := by
  have R := Ok.roots j hj
  --> R : rootok j (FB (S0 j))
  simpa only [top_best A.2 hj, R.sj, R.z] using B (b := 0) A (root_div hj 15) om om

theorem bt_step (G : Good F) (B : BestInv F) (j) (hj : j < 10) : BT j ≤ F (bv (update (fun _ => 255) j 0)) := by
  have R := Ok.roots j hj
  --> R : rootok j (FB (S0 j))
  obtain ⟨t, e, U⟩ : ∃ t : ℕ → ℕ, t j = 0 ∧ ∀ m < 9, nage (root j + 15) 0 0 m + 1 = t (arm (FB (S0 j)) m) :=
    ⟨aged (FB (S0 j)) 9 fun i => nage (root j + 15) 0 0 (slot (FB (S0 j)) i), by simp [aged, R.last], fun m l => by
      --> m : ℕ;  l : m < 9
      --> ⊢ nage (root j + 15) 0 0 m + 1 = aged (FB (S0 j)) 9 (fun i => nage (root j + 15) 0 0 (slot (FB (S0 j)) i)) (arm (FB (S0 j)) m)
      rw [aged, update_slot R.lt 9 m, if_neg om, (next_ok R.lt m).slot_arm]⟩
  have h := root_front hj e; have g := h.group _ (root_div hj 15)
  --> h : Front 0 (FB (S0 j)) t;  g : groupok (root j + 15) (FS (FB (S0 j))) 0
  have A : At 0 _ _ 0 0 1 t := ⟨h, (g.box.index (c := 0) (n := 0) R.lt nofun (by simp [R.fs, lin_zero])).1, Nat.succ_pos _, U⟩
  --> A : At 0 (FB (S0 j)) (root j + 15) 0 0 1 t
  refine le_real ((A.top B hj).trans (G.older fun i l => ?_)) ((piece_ok hj A.hs).2.1.resolve_left om)
  --> i : ℕ;  l : i < 10  ⊢ bel i (update (fun x => 255) j 0 i) ≤ bel i (t i)
  rw [update_apply]; refine bel_mono l ?_; split; /-> h✝ : i = j  ⊢ 0 ≤ t i -/ omega
  --> h✝ : ¬i = j  ⊢ 255 ≤ t i
  have N := next_ok R.lt i
  --> N : nextok (FB (S0 j)) (FS (FB (S0 j))) i (nxt (FB (S0 j)) i)
  have l : slot (FB (S0 j)) i < 9 := by have := N.slot_lt; have := N.arm_slot; have := R.last; clear U; /-> this✝¹ : slot (FB (S0 j)) i < 10;  this✝ : arm (FB (S0 j)) (slot (FB (S0 j)) i) = i;  this : arm (FB (S0 j)) 9 = j -/ grind only
  have c := (cell_ok (h.lst g.ls (slot (FB (S0 j)) i)) 999).old.resolve_left om
  --> c : 255 ≤ AGE (li (root j + 15) (slot (FB (S0 j)) i) / 64 * 32 + cell (li (root j + 15) (slot (FB (S0 j)) i)) 999 % 32) ∧ cell (li (root j + 15) (slot (FB (S0 j)) i)) 999 = 0 ∧ twin (li (root j + 15) (slot (FB (S0 j)) i)) 999 = 0
  have := U _ l; rw [c.2.1] at c; simp [nage, dig, age, N.arm_slot] at c this; /-> c : 255 ≤ AGE (… * 32) ∧ …;  this : AGE (li (root j + 15) (slot (FB (S0 j)) i) / 64 * 32) + li (root j + 15) (slot (FB (S0 j)) i) % 64 + 1 = t i -/ omega

theorem At.checked (A : At d f (FS f * 16 + 15) s x 1 t) (h6 : d < 6) (M : MInv F) (B : BestInv F) (N : NodeInv F) :
    ∃ w, NodeOK F (arm f 9) 0 w t ∧ ylane (FS f * 16 + 15) s x w := by
  obtain ⟨z, hj, hs⟩ := A.slices A.hs
  --> z : SZ (FS f) = 0 ∧ s = 0 ∨ SZ (FS f) = 1;  hj : SJ (FS f) < 10;  hs : s < NZ (SJ (FS f))
  have R := Ok.roots _ hj
  --> R : rootok (SJ (FS f)) (FB (S0 (SJ (FS f))))
  have p := (piece_ok hj (R.sizes.2.1 ▸ hs)).2.2 (FS f % 1972) om
  --> p : ycheck (SJ (FS f)) s ((SJ (FS f) * 1972 + FS f % 1972) * 16 + 15) = 1
  rw [show SJ (FS f) * 1972 + FS f % 1972 = FS f by have := A.shape.j; omega, ycheck_eq, ite_one, dep, A.sh, A.sd] at p
  --> p : (d = 6 ∨ slices (FS f) ≤ s ∨ ∀ x < st (FS f * 16 + 15) 10, ylane_ (FS f * 16 + 15) s x (node (SJ (FS f)) s (SZ (FS f)) d (fld (FS f * 16 + 15) 0 + x) % 4294967296) = 1) ∧ 1 = 1
  refine ⟨_, ?_, (ylane_eq ..).1 ((p.1.resolve_left om).resolve_left A.hs.not_ge x A.hx)⟩
  --> ⊢ NodeOK F (arm f 9) 0 (node (SJ (FS f)) s (SZ (FS f)) d (fld (FS f * 16 + 15) 0 + x) % 4294967296) t
  rw [node_eq]; split
  --> h✝ : d = 0
  --> ⊢ NodeOK F (arm f 9) 0 (fin (Numerics.top (SJ (FS f)) s (fld (FS f * 16 + 15) 0 + x)) (drop ((root (SJ (FS f)) + 15) * 22) (Numerics.top (SJ (FS f)) s (fld (FS f * 16 + 15) 0 + x)) 0) 1073741824 % 4294967296) t
  · subst d
    --> A : At 0 f (FS f * 16 + 15) s x 1 t;  h6 : 0 < 6
    --> p : (0 = 6 ∨ slices (FS f) ≤ s ∨ ∀ x < st (FS f * 16 + 15) 10, ylane_ (FS f * 16 + 15) s x (node (SJ (FS f)) s (SZ (FS f)) 0 (fld (FS f * 16 + 15) 0 + x) % 4294967296) = 1) ∧ 1 = 1
    have e := A.shape.root.resolve_left om
    --> e : FS f = S0 (SJ (FS f))
    have h := B (b := 0) A om om om
    --> h : ↑(Best (SJ (FS f)) (SZ (FS f)) 0 (FS f * 16 + 15) s x 0) ≤ F (bv t)
    rw [show SZ (FS f) = 1 by rw [e, ← R.fs, R.z]] at h
    --> h : ↑(Best (SJ (FS f)) 1 0 (FS f * 16 + 15) s x 0) ≤ F (bv t)
    rw [show fld (FS f * 16 + 15) 0 = 0 by rw [e]; exact R.base 15 om, zero_add, top_best (f := f) (by rw [root, ← e]; exact A.2) hj, root, ← e, (A.consts A.2).1]
    --> ⊢ NodeOK F (arm f 9) 0 (fin (Best (SJ (FS f)) 1 0 (FS f * 16 + 15) s x 0) (dr (arm f 9) (Best (SJ (FS f)) 1 0 (FS f * 16 + 15) s x 0) 0) 1073741824 % 4294967296) t
    have ha := (next_ok A.lt 9).arm_lt
    --> ha : arm f 9 < 10
    exact fin_ok M ha (A.new 9 om om) h (by simpa using M.gam ha t) two_pos
  --> h✝ : ¬d = 0  ⊢ (long)
  · convert N (b := 0) A om om om using 1
    obtain e | e := z <;> simp only [e] <;> interval_cases d <;> first | contradiction | simp [Tab, lane]

theorem y_step (M : MInv F) (B : BestInv F) (N : NodeInv F) : YInv F := by
  intro d f t h h6 n hn
  --> d f : ℕ;  t : ℕ → ℕ;  h : Fits d f t;  h6 : d < 6;  n : ℕ;  hn : n < 7
  --> ⊢ ↑((YC (f * 7 + n) * 8192 + SIG n * ∑ m ∈ range (9 - d), yy (arm f m) (t (arm f m))) * 128) ≤ Qd F (arm f 9) (bel (arm f 9) (d + 1)) (bv t) + 2147483648
  have g := h.group (FS f * 16 + 15); have sd := h.sd
  --> g : groupok (FS f * 16 + 15) (FS f) d;  sd : SD (FS f) = d
  have hf := h.lt
  --> hf : f < 792100
  suffices ∀ k ≤ 9 - d, ∀ t, Front d f t → (∀ m < 9 - d, if m < k then d + 2 ≤ t (arm f m) else On (li (FS f * 16 + 15) · + 1) f t m) →
      ((YC (f * 7 + n) * 8192 + SIG n * ∑ m ∈ range (9 - d), (if m < k then yy else ye (SJ (FS f)) d) (arm f m) (t (arm f m))) * 128 : ℕ) ≤
      Qd F (arm f 9) (bel (arm f 9) (d + 1)) (bv t) + P31 by
    --> this : ∀ k ≤ 9 - d, ∀ (t : ℕ → ℕ), Front d f t → (∀ m < 9 - d, if m < k then d + 2 ≤ t (arm f m) else On (fun x => li (FS f * 16 + 15) x + 1) f t m) → ↑((YC (f * 7 + n) * 8192 + SIG n * ∑ m ∈ range (9 - d), (if m < k then yy else ye (SJ (FS f)) d) (arm f m) (t (arm f m))) * 128) ≤ Qd F (arm f 9) (bel (arm f 9) (d + 1)) (bv t) + 2147483648
    have := this _ le_rfl t h.toFront fun m hm => by rw [if_pos hm]; have := h.old m; /-> m : ℕ;  hm : m < 9 - d;  this : m + d < 9 → min (d + 2) 7 ≤ t (arm f m)  ⊢ d + 2 ≤ t (arm f m) -/ omega
    --> this : ↑((YC (f * 7 + n) * 8192 + SIG n * ∑ m ∈ range (9 - d), (if m < 9 - d then yy else ye (SJ (FS f)) d) (arm f m) (t (arm f m))) * 128) ≤ …
    rwa [sum_ext fun m hm => by rw [if_pos hm]] at this
  clear! t
  intro k hk t h o
  --> k : ℕ;  hk : k ≤ 9 - d;  h : Front d f t
  --> o : ∀ m < 9 - d, if m < k then d + 2 ≤ t (arm f m) else On (fun x => li (FS f * 16 + 15) x + 1) f t m
  induction k generalizing t with
  | zero =>
    --> hk : 0 ≤ 9 - d
    --> o : ∀ m < 9 - d, if m < 0 then d + 2 ≤ t (arm f m) else On (fun x => li (FS f * 16 + 15) x + 1) f t m
    --> ⊢ ↑((YC (f * 7 + n) * 8192 + SIG n * ∑ m ∈ range (9 - d), (if m < 0 then yy else ye (SJ (FS f)) d) (arm f m) (t (arm f m))) * 128) ≤ …
    have A := h.at' (B := FS f * 16 + 15) (k := 1) om om o
    --> A : At d f (FS f * 16 + 15) (SZ (FS f) * ix (fun x => li (FS f * 16 + 15) x + 1) f t (NH (FS f))) ((f - FB (FS f)) * st (FS f * 16 + 15) 9 + lin (st (FS f * 16 + 15)) (ix (fun x => li (FS f * 16 + 15) x + 1) f t) (NH (FS f))) 1 t
    obtain ⟨w, h1, ⟨h2⟩⟩ := A.checked h6 M B N
    --> w : ℕ;  h1 : NodeOK F (arm f 9) 0 w t
    rw [dep, A.sh, sd, sum_ext fun m hm => by rw [yext_eq, A.ages m om, dep, A.sh, sd, A.sa m], A.sa 9, A.fr] at h2
    --> h2 : most (fun d_1 => YC (f * 7 + d_1) * 8192 + SIG d_1 * ∑ m ∈ range (9 - d), ye (SJ (FS f)) d (arm f m) (t (arm f m))) 6 * 128 + 1 ≤ w + w % 16384 * xx (arm f 9) (d + 1) + 2147483648
    have le (f : ℕ → ℕ) (k) (h : n ≤ k) : f n ≤ most f k := by clear * - h; induction k <;> rw [most_eq] <;> grind
    refine le_real ?_ (((Nat.mul_le_mul_right _ (le (fun n => YC (f * 7 + n) * 8192 + SIG n * _) 6 om)).trans (Nat.le_succ _)).trans h2)
    --> ⊢ ↑(w + w % 16384 * xx (arm f 9) (d + 1) + 2147483648) ≤ …
    have := h1 (d + 1); push_cast at this ⊢; /-> this : ↑w + ↑(w % 16384) * ↑(xx (arm f 9) (d + 1)) + 1 ≤ Qd F (arm f 9) (bel (arm f 9) (d + 1 + 0)) (bv t)  ⊢ ↑w + ↑(w % 16384) * ↑(xx (arm f 9) (d + 1)) + 2147483648 ≤ … -/ linarith only [this]
  | succ k ih =>
    --> ih : k ≤ 9 - d → ∀ (t : ℕ → ℕ), Front d f t → (∀ m < 9 - d, if m < k then d + 2 ≤ t (arm f m) else On (fun x => li (FS f * 16 + 15) x + 1) f t m) → ↑((YC (f * 7 + n) * 8192 + SIG n * ∑ m ∈ range (9 - d), (if m < k then yy else ye (SJ (FS f)) d) (arm f m) (t (arm f m))) * 128) ≤ Qd F (arm f 9) (bel (arm f 9) (d + 1)) (bv t) + 2147483648
    --> hk : k + 1 ≤ 9 - d
    --> o : ∀ m < 9 - d, if m < k + 1 then d + 2 ≤ t (arm f m) else On (fun x => li (FS f * 16 + 15) x + 1) f t m
    --> ⊢ ↑((YC (f * 7 + n) * 8192 + SIG n * ∑ m ∈ range (9 - d), (if m < k + 1 then yy else ye (SJ (FS f)) d) (arm f m) (t (arm f m))) * 128) ≤ …
    have sh := g.box.box.ok.shifts k om
    --> sh : li (FS f * 16 + 15) k % 64 < 60
    have L := ((shift (n := 1) om).2.2.2 _).2 (h.lst g.ls k)
    --> L : listok (li (FS f * 16 + 15) k + 1) (arm f k)
    have ok := o k hk; rw [if_pos om] at ok
    --> ok : d + 2 ≤ t (arm f k)
    have y := ((Ok.yexts _ (Ok.fronts f hf).lt).resolve_left om k om (min (t (arm f k)) 191) om).resolve_left om
    --> y : yover (SJ (FS f)) (SD (FS f)) (sarm (FS f) k) (min (t (arm f k)) 191) (li (FS f * 16 + 15) k + 1)
    have e (V t) : cell V (min t 191) = cell V t := by unfold cell; congr 2; /-> ⊢ min (min t 191 - V % 64) 127 = min (t - V % 64) 127 -/ omega
    rw [yover_eq, e, yy, min_assoc, show min 191 127 = 127 from rfl, ← yy, sd, h.sa k] at y
    --> y : 8192 * yy (arm f k) (t (arm f k)) ≤ (8192 - cell (li (FS f * 16 + 15) k + 1) (t (arm f k)) / 32) * ye (SJ (FS f)) d (arm f k) (age (li (FS f * 16 + 15) k + 1) (cell (li (FS f * 16 + 15) k + 1) (t (arm f k)) % 32)) + cell (li (FS f * 16 + 15) k + 1) (t (arm f k)) / 32 * ye (SJ (FS f)) d (arm f k) (age (li (FS f * 16 + 15) k + 1) (cell (li (FS f * 16 + 15) k + 1) (t (arm f k)) % 32 + 1))
    have c := (cell_mixes L (t (arm f k))).1
    --> c : Mixes (arm f k) (t (arm f k)) (age (li (FS f * 16 + 15) k + 1) (cell (li (FS f * 16 + 15) k + 1) (t (arm f k)) % 32)) (age (li (FS f * 16 + 15) k + 1) (cell (li (FS f * 16 + 15) k + 1) (t (arm f k)) % 32 + 1)) (cell (li (FS f * 16 + 15) k + 1) (t (arm f k)) / 32)
    have m := (M.good.qd (arm f 9) (prob_bel (t := d + 1) (next_ok hf 9).arm_lt)).mixes c
    rw [← sum_erase_add _ _ (mem_range.2 hk), if_pos om]
    --> ⊢ ↑((YC (f * 7 + n) * 8192 + SIG n * (∑ x ∈ (range (9 - d)).erase k, (if x < k + 1 then yy else ye (SJ (FS f)) d) (arm f x) (t (arm f x)) + yy (arm f k) (t (arm f k)))) * 128) ≤ …
    generalize hz : (∑ m ∈ (range _).erase k, _ : ℕ) = z
    --> z : ℕ
    --> hz : ∑ m ∈ (range (9 - d)).erase k, (if m < k + 1 then yy else ye (SJ (FS f)) d) (arm f m) (t (arm f m)) = z
    --> ⊢ ↑((YC (f * 7 + n) * 8192 + SIG n * (z + yy (arm f k) (t (arm f k)))) * 128) ≤ …
    have key (c a) (l : c < nn (li (FS f * 16 + 15) k + 1) ∧ c < 99) (e : a = age (li (FS f * 16 + 15) k + 1) c) : ((YC (f * 7 + n) * 8192 + SIG n * (z + ye (SJ (FS f)) d (arm f k) a)) * 128 : ℕ) ≤
        Qd F (arm f 9) (bel (arm f 9) (d + 1)) (bv (update t (arm f k) a)) + P31 := by
      have U (m hm) := update_slot (t := t) (a := a) hf k m om hm
      --> U : ∀ m < 10, update t (arm f k) a (arm f m) = if m = k then a else t (arm f m)
      refine le_real (ih om _ ⟨hf, h.sd, fun m l l' => by rw [U m l, if_neg om, h.new m l l']⟩ fun m hm => ?_) (le_of_eq ?_)
      --> m : ℕ;  hm : m < 9 - d
      --> ⊢ if m < k then d + 2 ≤ update t (arm f k) a (arm f m) else On (fun x => li (FS f * 16 + 15) x + 1) f (update t (arm f k) a) m
      · have := o m hm; have c := e ▸ cell_age L l.1 l.2; simp only [On, ix, cl, U m om] at this ⊢; clear * - this c e; grind only
      --> ⊢ … * 128 = (YC (f * 7 + n) * 8192 + SIG n * ∑ m ∈ range (9 - d), (if m < k then yy else ye (SJ (FS f)) d) (arm f m) (update t (arm f k) a (arm f m))) * 128
      rw [← sum_erase_add _ _ (mem_range.2 hk), if_neg om, update_self, ← hz]; congr 4
      --> ⊢ ∑ m ∈ (range (9 - d)).erase k, (if m < k + 1 then yy else ye (SJ (FS f)) d) (arm f m) (t (arm f m)) = ∑ x ∈ (range (9 - d)).erase k, (if x < k then yy else ye (SJ (FS f)) d) (arm f x) (update t (arm f k) a (arm f x))
      refine sum_congr rfl fun m hm => ?_
      --> m : ℕ;  hm : m ∈ (range (9 - d)).erase k
      --> ⊢ … = (if m < k then yy else ye (SJ (FS f)) d) (arm f m) (update t (arm f k) a (arm f m))
      rw [mem_erase, mem_range] at hm; /-> hm : m ≠ k ∧ m < 9 - d -/ simp only [U m om, if_neg hm.1, show m < k + 1 ↔ m < k from om]
    have lt := c.2.1.le; have le := (cell_ok L (t (arm f k))).le; rw [reach, ← nn] at le
    --> lt : cell (li (FS f * 16 + 15) k + 1) (t (arm f k)) / 32 ≤ 8192
    --> le : cell (li (FS f * 16 + 15) k + 1) (t (arm f k)) % 32 + min (cell (li (FS f * 16 + 15) k + 1) (t (arm f k)) / 32) 1 + 1 ≤ nn (li (FS f * 16 + 15) k + 1)
    generalize hi : cell _ (t _) % 32 = i at *
    --> i : ℕ;  hi : cell (li (FS f * 16 + 15) k + 1) (t (arm f k)) % 32 = i
    --> y : 8192 * yy (arm f k) (t (arm f k)) ≤ … * ye (SJ (FS f)) d (arm f k) (age (li (FS f * 16 + 15) k + 1) i) + … * ye (SJ (FS f)) d (arm f k) (age (li (FS f * 16 + 15) k + 1) (i + 1))
    --> c : Mixes (arm f k) (t (arm f k)) (age (li (FS f * 16 + 15) k + 1) i) (age (li (FS f * 16 + 15) k + 1) (i + 1)) …
    --> m : (8192 - ↑(cell (li (FS f * 16 + 15) k + 1) (t (arm f k)) / 32)) * Qd F (arm f 9) (bel (arm f 9) (d + 1)) (bv (update t (arm f k) (age (li (FS f * 16 + 15) k + 1) i))) + ↑(cell (li (FS f * 16 + 15) k + 1) (t (arm f k)) / 32) * Qd F (arm f 9) (bel (arm f 9) (d + 1)) (bv (update t (arm f k) (age (li (FS f * 16 + 15) k + 1) (i + 1)))) ≤ 8192 * Qd F (arm f 9) (bel (arm f 9) (d + 1)) (bv t)
    --> le : i + min (cell (li (FS f * 16 + 15) k + 1) (t (arm f k)) / 32) 1 + 1 ≤ nn (li (FS f * 16 + 15) k + 1)
    have k0 := key i _ om rfl
    --> k0 : ↑((YC (f * 7 + n) * 8192 + SIG n * (z + ye (SJ (FS f)) d (arm f k) (age (li (FS f * 16 + 15) k + 1) i))) * 128) ≤ Qd F (arm f 9) (bel (arm f 9) (d + 1)) (bv (update t (arm f k) (age (li (FS f * 16 + 15) k + 1) i))) + 2147483648
    generalize cell _ (t _) / 32 = w at *
    --> w : ℕ;  lt : w ≤ 8192;  y : 8192 * yy (arm f k) (t (arm f k)) ≤ (8192 - w) * … + w * …
    --> c : Mixes (arm f k) (t (arm f k)) (age (li (FS f * 16 + 15) k + 1) i) (age (li (FS f * 16 + 15) k + 1) (i + 1)) w
    --> m : (8192 - ↑w) * … + ↑w * … ≤ …;  le : i + min w 1 + 1 ≤ nn (li (FS f * 16 + 15) k + 1)
    obtain rfl | w0 := eq_or_ne w 0
    --> lt : 0 ≤ 8192;  y : 8192 * yy (arm f k) (t (arm f k)) ≤ (8192 - 0) * … + 0 * …
    --> c : Mixes (arm f k) (t (arm f k)) (age (li (FS f * 16 + 15) k + 1) i) (age (li (FS f * 16 + 15) k + 1) (i + 1)) 0
    --> m : (8192 - ↑0) * … + ↑0 * … ≤ …;  le : i + min 0 1 + 1 ≤ nn (li (FS f * 16 + 15) k + 1)
    · simp only [Nat.sub_zero] at y; rify at y k0 m ⊢; /-> y : 8192 * ↑(yy (arm f k) (t (arm f k))) ≤ 8192 * ↑(ye (SJ (FS f)) d (arm f k) (age (li (FS f * 16 + 15) k + 1) i)) + 0 * ↑(ye (SJ (FS f)) d (arm f k) …);  k0 : (↑(YC (f * 7 + n)) * 8192 + ↑(SIG n) * (↑z + ↑(ye (SJ (FS f)) d (arm f k) (age (li (FS f * 16 + 15) k + 1) i)))) * 128 ≤ …;  m : (8192 - 0) * … + 0 * … ≤ …  ⊢ (↑(YC (f * 7 + n)) * 8192 + ↑(SIG n) * (↑z + ↑(yy (arm f k) (t (arm f k))))) * 128 ≤ … -/ nlinarith only [y, k0, m, (SIG n).cast_nonneg (α := ℝ)]
    --> w0 : w ≠ 0
    have k1 := key (i + 1) _ om rfl
    --> k1 : ↑((YC (f * 7 + n) * 8192 + SIG n * (z + ye (SJ (FS f)) d (arm f k) (age (li (FS f * 16 + 15) k + 1) (i + 1)))) * 128) ≤ Qd F (arm f 9) (bel (arm f 9) (d + 1)) (bv (update t (arm f k) (age (li (FS f * 16 + 15) k + 1) (i + 1)))) + 2147483648
    rify [lt] at y k0 k1 ⊢; rify at lt
    --> y : 8192 * ↑(yy (arm f k) (t (arm f k))) ≤ (8192 - ↑w) * ↑(ye (SJ (FS f)) d (arm f k) (age (li (FS f * 16 + 15) k + 1) i)) + ↑w * ↑(ye (SJ (FS f)) d (arm f k) …)
    --> k0 : (↑(YC (f * 7 + n)) * 8192 + ↑(SIG n) * (↑z + ↑(ye (SJ (FS f)) d (arm f k) (age (li (FS f * 16 + 15) k + 1) i)))) * 128 ≤ …
    --> k1 : (↑(YC (f * 7 + n)) * 8192 + ↑(SIG n) * (↑z + ↑(ye (SJ (FS f)) d (arm f k) …))) * 128 ≤ …
    --> lt : ↑w ≤ 8192
    --> ⊢ (↑(YC (f * 7 + n)) * 8192 + ↑(SIG n) * (↑z + ↑(yy (arm f k) (t (arm f k))))) * 128 ≤ …
    nlinarith only [y, k0, k1, m, lt, (SIG n).cast_nonneg (α := ℝ), w.cast_nonneg (α := ℝ)]

structure AllInv (F : Fn) : Prop where
  m : MInv F
  b : BestInv F
  r0 : RInv F 0
  r1 : RInv F 1
  c : CoreInv F
  n : NodeInv F
  y : YInv F

theorem all_step (F) (good : Good F) (S : Step AllInv F) : AllInv F := by
  have B : BestInv F := fun A e hb h6 => (A.fits e).step S (by rw [Best, best_eq]; exact low_lt.le) fun G h m => A.best_ok e hb h6 h.m.good h.n h.y
  have M : MInv F := ⟨good, mm_step S fun _ h => h.m, bt_step good B⟩
  have R : RInv F 2 := root_step (k := 1) S M om fun _ h => ⟨h.m, h.b, h.r1⟩
  have C : CoreInv F := core_step S (fun _ h => ⟨h.m.good, h.c, h.y⟩) M (src_step R)
  have N : NodeInv F := node_step M (src_step R) C B
  exact ⟨M, B, close_step good R, root_step (k := 0) S M om fun _ h => ⟨h.m, h.b, h.r0⟩, C, N, y_step M B N⟩

theorem value_le : value ≤ GG / ONE := upper_of_step AllInv all_step fun F h => by
  --> ⊢ 0 ≤ F 0
  have := le_real (a := 0) (h.m.bt_le (a := 0) (t := 0) om rfl)
  --> this : ↑0 ≤ F (bv 0)
  rwa [show bv 0 = 0 from funext fun _ => bel_zero, Nat.cast_zero] at this

end Numerics
end
end

section -- U.Main

theorem main : Facts → Upper (0.66738600) := fun h =>
  have := Numerics.facts_eq.1 h
  by unfold Upper; /-> ⊢ value ≤ 0.66738600 -/ linarith [Numerics.value_le]

end
```
